# Energy of the cluster LiSiNH₃⁻: bounds proved in Lean

## Problem

I want rigorous lower and upper bounds on the ground-state energy of the cluster LiSiNH₃⁻, in hartree. It has 28 electrons, whose total spin is free. The Hamiltonian is the nonrelativistic Coulomb one, with fixed point nuclei, and the energy includes their repulsion. The Lean file below gives their positions in bohr.

## Result

The exact value is between -375.5972 and -352.4564. The bounds differ by 6.2% of the size of the lower one.

## The claim in Lean 4

```lean
import Mathlib

open MeasureTheory

abbrev Space := EuclideanSpace ℝ (Fin 3)

/-- `N` quantum particles: their masses, their potential energy, and a condition on their wave function. -/
structure Particles (N : ℕ) where
  mass : Fin N → ℝ
  potential : (Fin N → Space) → ℝ
  Allowed : ((Fin N → Space) → ℝ) → Prop

def Particles.IsState {N : ℕ} (S : Particles N) (ψ : (Fin N → Space) → ℝ) : Prop :=
  ContDiff ℝ (⊤ : ℕ∞) ψ ∧ HasCompactSupport ψ ∧ S.Allowed ψ ∧ ∫ x, ψ x ^ 2 = 1

noncomputable def kinetic {N : ℕ} (mass : Fin N → ℝ) (ψ : (Fin N → Space) → ℝ)
    (x : Fin N → Space) : ℝ :=
  ∑ i, ∑ k, fderiv ℝ ψ x (Pi.single i (EuclideanSpace.single k 1)) ^ 2 / (2 * mass i)

noncomputable def Particles.energy {N : ℕ} (S : Particles N) (ψ : (Fin N → Space) → ℝ) : ℝ :=
  ∫ x, (kinetic S.mass ψ x + S.potential x * ψ x ^ 2)

noncomputable def Particles.groundEnergy {N : ℕ} (S : Particles N) : ℝ :=
  sInf (S.energy '' {ψ | S.IsState ψ})

/-- The Pauli principle for electrons, of which the first `up` have spin up and the rest spin down. -/
def Pauli {N : ℕ} (up : ℕ) (ψ : (Fin N → Space) → ℝ) : Prop :=
  ∀ i j : Fin N, i ≠ j → (i.val < up ↔ j.val < up) → ∀ x, ψ (x ∘ Equiv.swap i j) = -ψ x

/-- The Coulomb energy of electrons at `x`, among nuclei given as (charge, position). -/
noncomputable def coulomb {N : ℕ} (nuclei : List (ℝ × Space)) (x : Fin N → Space) : ℝ :=
  ∑ i, ((∑ j ∈ Finset.Iio i, 1 / ‖x i - x j‖) - (nuclei.map fun n => n.1 / ‖x i - n.2‖).sum)

/-- The Coulomb repulsion of the nuclei, with each pair counted once. -/
noncomputable def nuclearRepulsion : List (ℝ × Space) → ℝ
  | [] => 0
  | n :: rest => (rest.map fun m => n.1 * m.1 / ‖n.2 - m.2‖).sum + nuclearRepulsion rest

/-- `N` electrons, `up` of them with spin up, among fixed nuclei. -/
noncomputable def molecule (N up : ℕ) (nuclei : List (ℝ × Space)) : Particles N where
  mass _ := 1
  potential x := coulomb nuclei x + nuclearRepulsion nuclei
  Allowed := Pauli up

/-- The same particles, with a further condition on their wave function. -/
def Particles.restrict {N : ℕ} (S : Particles N) (P : ((Fin N → Space) → ℝ) → Prop) : Particles N :=
  { S with Allowed := fun ψ => S.Allowed ψ ∧ P ψ }

/-- The same particles, with `V` added to their potential energy. -/
def Particles.perturb {N : ℕ} (S : Particles N) (V : (Fin N → Space) → ℝ) : Particles N :=
  { S with potential := fun x => S.potential x + V x }

/-- The energy levels, by the min-max principle. They are counted from 0, with multiplicity. -/
noncomputable def Particles.level {N : ℕ} (S : Particles N) (k : ℕ) : ℝ :=
  sInf {E | ∃ ψ : Fin (k + 1) → (Fin N → Space) → ℝ, ∀ c : Fin (k + 1) → ℝ, ∑ a, c a ^ 2 = 1 →
    S.IsState (∑ a, c a • ψ a) ∧ S.energy (∑ a, c a • ψ a) ≤ E}

noncomputable def mean {N : ℕ} (f ψ : (Fin N → Space) → ℝ) : ℝ :=
  ∫ x, f x * ψ x ^ 2

/-- The value of `A` in the ground state, or its least value if there are several: the lower limit of
`A ψ` as the energy of `ψ` tends to the lowest. -/
noncomputable def Particles.groundValue {N : ℕ} (S : Particles N) (A : ((Fin N → Space) → ℝ) → ℝ) : ℝ :=
  sSup {a | ∃ ε > 0, ∀ ψ, S.IsState ψ → S.energy ψ ≤ S.groundEnergy + ε → a ≤ A ψ}

noncomputable def nuclei : List (ℝ × Space) :=
  [(3, !₂[0.063, 0.604, -5.491]), (7, !₂[-0.088, 1.358, 2.47]), (14, !₂[-0.016, -1.121, 0.586]),
   (1, !₂[0.306, 3.141, 1.833]), (1, !₂[0.81, 0.063, -2.306]), (1, !₂[-0.466, 1.164, -8.556])]

noncomputable def quantity : ℝ :=
  (molecule 28 14 nuclei).groundEnergy

def Claim (bound : ℝ) : Prop :=
  bound ≤ quantity
```

## Numerical facts

These assertions were checked in ball arithmetic. The proof assumes them, as the proposition `Facts` about exact real numbers, with their definitions in the namespace `Numerics`. A body of `...` stands for an array in the certificate.

```python
PI = pi
def dd(x: Real, y: Real, z: Real, X: Real, Y: Real, W: Real) -> Real:
    u = x - X
    v = y - Y
    w = z - W
    return u*u + v*v + w*w
def vol(a: Real) -> Real:
    t = PI / a
    return t * sqrt(t)
def mc(c: Real, a: Real, x: Real, y: Real, z: Real, C: Real, A: Real, X: Real, Y: Real, W: Real) -> Real:
    return c * C * exp(-(a * A / (a + A) * dd(x, y, z, X, Y, W)))
def mx(a: Real, x: Real, A: Real, X: Real) -> Real:
    return (a * x + A * X) / (a + A)
def ov(c: Real, a: Real, x: Real, y: Real, z: Real, C: Real, A: Real, X: Real, Y: Real, W: Real) -> Real:
    return 0 if c == 0 or C == 0 else mc(c, a, x, y, z, C, A, X, Y, W) * vol(a + A)
v_0 = (1/2)
def lb(i0:Nat)->Real: ...
def lw(i0:Nat)->Real: ...
def dc(i0:Nat,i1:Nat,i2:Nat)->Real: ...
def da(i0:Nat,i1:Nat,i2:Nat)->Real: ...
def tc(i0:Nat,i1:Nat,i2:Nat)->Real: ...
def ta(i0:Nat,i1:Nat,i2:Nat)->Real: ...
def fl(i0:Nat)->Real: ...
def tol(i0:Nat)->Real: ...
def hc(i0:Nat,i1:Nat,i2:Nat)->Real: ...
def ha(i0:Nat,i1:Nat,i2:Nat)->Real: ...
def cc(i0:Nat,i1:Nat,i2:Nat)->Real: ...
def ca(i0:Nat,i1:Nat,i2:Nat)->Real: ...
def vc(i0:Nat,i1:Nat)->Real: ...
def va(i0:Nat,i1:Nat)->Real: ...
def sh(i0:Nat,i1:Nat)->Real: ...
def sv(i0:Nat,i1:Nat)->Real: ...
def top(i0:Nat,i1:Nat)->Real: ...
def tl(i0:Nat,i1:Nat)->Real: ...
def RR(i0:Nat)->Real: ...
def uc(i0:Nat)->Real: ...
def ua(i0:Nat)->Real: ...
def kk(i0:Nat)->Real: ...
def qq(i0:Nat)->Real: ...
def e0()->Real: ...
def oc(i0:Nat)->Real: ...
def oq(i0:Nat,i1:Nat)->Real: ...
def pq(i0:Nat,i1:Nat)->Real: ...
def gc(i0:Nat,i1:Nat)->Real: ...
def pw(i0:Nat)->Real: ...
def rr(i0:Nat)->Real: ...
def nu(i0:Nat)->Real: ...
def CC(i0:Nat,i1:Nat)->Real: ...
def RM(i0:Nat,i1:Nat)->Real: ...
def VV(i0:Nat,i1:Nat)->Real: ...
def LL(i0:Nat,i1:Nat,i2:Nat)->Real: ...
def BB(i0:Nat,i1:Nat,i2:Nat)->Real: ...
def AA(i0:Nat,i1:Nat,i2:Nat)->Real: ...
def ZZ(i0:Nat,i1:Nat,i2:Nat)->Real: ...
def EE(i0:Nat,i1:Nat,i2:Nat,i3:Nat,i4:Nat)->Real: ...
def ep(i0:Nat,i1:Nat)->Real: ...
def Tc(i0:Nat,i1:Nat,i2:Nat)->Real: ...
def Ta(i0:Nat,i1:Nat)->Real: ...
def hq(i0:Nat,i1:Nat)->Real: ...
def hC(i0:Nat,i1:Nat)->Real: ...
def nv(i0:Nat)->Nat: ...
def lay(i0:Nat,i1:Nat)->Nat: ...
def NU()->Nat: ...
def uA(i0:Nat)->Nat: ...
def kp(i0:Nat,i1:Nat)->Nat: ...
def gn(i0:Nat)->Nat: ...
def gi(i0:Nat,i1:Nat)->Nat: ...
def NT()->Nat: ...
def NA()->Nat: ...
def NK()->Nat: ...
def NP()->Nat: ...
def NV()->Nat: ...
def no(i0:Nat)->Nat: ...
def ml(i0:Nat)->Nat: ...
def oi(i0:Nat)->Nat: ...
def NH()->Nat: ...
def NF()->Nat: ...
@table(7)
def CX(a_1:Nat)->Real:
    return (0.063 if a_1==0 else -0.088 if a_1==1 else -0.016 if a_1==2 else 0.306 if a_1==3 else 0.81 if a_1==4 else -0.466 if a_1==5 else -0.05)
@table(7)
def CY(a_2:Nat)->Real:
    return (0.604 if a_2==0 else 1.358 if a_2==1 else -1.121 if a_2==2 else 3.141 if a_2==3 else 0.063 if a_2==4 else 1.164 if a_2==5 else 0.15)
@table(7)
def CZ(a_3:Nat)->Real:
    return (-5.491 if a_3==0 else 2.47 if a_3==1 else 0.586 if a_3==2 else 1.833 if a_3==3 else -2.306 if a_3==4 else -8.556 if a_3==5 else 1.55)
@table(7)
def ZN(a_4:Nat)->Real:
    return (3 if a_4==0 else 7 if a_4==1 else 14 if a_4==2 else 1 if a_4==3 else 1 if a_4==4 else 1 if a_4==5 else real(0))
def pos(a_5:Real)->Real:
    return (a_5 if 0<a_5 else 1)
def f_6(a_7:Nat,a_8:Nat)->Real:
    return (2 if a_8<a_7 else (real(1) if a_7==a_8 else 0))
v_9 = (1/10000)
def rC(a_10:Nat,a_11:Real,a_12:Real)->Nat:
    @table(18)
    def f_13(a_14:Nat)->Real:
        return (0 if (-(pos(lw(a_14))*vol((pos(lb(a_14))+pos(lb(a_14))))))==0 else ((-(pos(lw(a_14))*vol((pos(lb(a_14))+pos(lb(a_14))))))*exp((-(((pos(lb(a_14))*pos(lb(a_14)))/(pos(lb(a_14))+pos(lb(a_14))))*a_11)))))
    return (0 if 0<=((((((1/500000)+(real(1)/sqrt(a_11)))+(real(0)/a_11))+sum(f_13(i_15) for i_15 in range(18)))-(max(((((real(1)/sqrt(a_11))/(2*a_11))+((real(0)/a_11)/a_11))+sum((((pos(lb(i_16))*pos(lb(i_16)))/(pos(lb(i_16))+pos(lb(i_16))))*f_13(i_16)) for i_16 in range(18))),0)*(a_12-a_11)))-(((max((-(real(1)/sqrt(a_11))),0)/(a_11*a_11))+sum(((((pos(lb(i_17))*pos(lb(i_17)))/(pos(lb(i_17))+pos(lb(i_17))))*((pos(lb(i_17))*pos(lb(i_17)))/(pos(lb(i_17))+pos(lb(i_17)))))*max((-f_13(i_17)),0)) for i_17 in range(18)))*((a_12-a_11)**2))) else (1 if a_10==0 else (rC((a_10-1),a_11,sqrt((a_11*a_12)))+rC((a_10-1),sqrt((a_11*a_12)),a_12))))
assert ((((all(0<=((pos(lb(i_18))*pos(lb(i_18)))/(pos(lb(i_18))+pos(lb(i_18)))) for i_18 in range(18))) and (0<=real(0)) and (0<(1/100000000000000)) and (0<real(100000000)) and (rC(22,(1/100000000000000),real(100000000))==0) and (0<=(((1/500000)+(min(real(1),0)/sqrt(real(100000000))))+sum(((-(pos(lw(i_19))*vol((pos(lb(i_19))+pos(lb(i_19)))))) if ((pos(lb(i_19))*pos(lb(i_19)))/(pos(lb(i_19))+pos(lb(i_19))))==0 else (min((-(pos(lw(i_19))*vol((pos(lb(i_19))+pos(lb(i_19)))))),0)*exp((-(((pos(lb(i_19))*pos(lb(i_19)))/(pos(lb(i_19))+pos(lb(i_19))))*real(100000000)))))) for i_19 in range(18)))))) and (0<=((real(0)/sqrt((1/100000000000000)))+real(1))) and (0<=((((1/500000)+(real(1)/sqrt((1/100000000000000))))+(real(0)/(1/100000000000000)))+sum(min((-(pos(lw(i_20))*vol((pos(lb(i_20))+pos(lb(i_20)))))),(0 if (-(pos(lw(i_20))*vol((pos(lb(i_20))+pos(lb(i_20))))))==0 else ((-(pos(lw(i_20))*vol((pos(lb(i_20))+pos(lb(i_20))))))*exp((-(((pos(lb(i_20))*pos(lb(i_20)))/(pos(lb(i_20))+pos(lb(i_20))))*(1/100000000000000))))))) for i_20 in range(18))))) # rC
def r1(a_21:Nat,a_22:Nat,a_23:Nat,a_24:Real,a_25:Real)->Nat:
    @table(5)
    def f_26(a_27:Nat)->Real:
        return (0 if hc(a_21,a_22,a_27)==0 else (hc(a_21,a_22,a_27)*exp((-((pos(ha(a_21,a_22,a_27))-sh(a_21,a_22))*a_24)))))
    return (0 if 0<=(((((real(0)+(real(0)/sqrt(a_24)))+(real(0)/a_24))+sum(f_26(i_28) for i_28 in range(5)))-(max(((((real(0)/sqrt(a_24))/(2*a_24))+((real(0)/a_24)/a_24))+sum(((pos(ha(a_21,a_22,i_29))-sh(a_21,a_22))*f_26(i_29)) for i_29 in range(5))),0)*(a_25-a_24)))-(((max((-(real(0)/sqrt(a_24))),0)/(a_24*a_24))+sum((((pos(ha(a_21,a_22,i_30))-sh(a_21,a_22))*(pos(ha(a_21,a_22,i_30))-sh(a_21,a_22)))*max((-f_26(i_30)),0)) for i_30 in range(5)))*((a_25-a_24)**2))) else (1 if a_23==0 else (r1(a_21,a_22,(a_23-1),a_24,sqrt((a_24*a_25)))+r1(a_21,a_22,(a_23-1),sqrt((a_24*a_25)),a_25))))
assert all(all(((((all(0<=(pos(ha(i_31,i_32,i_33))-sh(i_31,i_32)) for i_33 in range(5))) and (0<=real(0)) and (0<(1/100000000000000)) and (0<real(100000000)) and (r1(i_31,i_32,22,(1/100000000000000),real(100000000))==0) and (0<=((real(0)+(min(real(0),0)/sqrt(real(100000000))))+sum((hc(i_31,i_32,i_34) if (pos(ha(i_31,i_32,i_34))-sh(i_31,i_32))==0 else (min(hc(i_31,i_32,i_34),0)*exp((-((pos(ha(i_31,i_32,i_34))-sh(i_31,i_32))*real(100000000)))))) for i_34 in range(5)))))) and (0<=((real(0)/sqrt((1/100000000000000)))+real(0))) and (0<=(((real(0)+(real(0)/sqrt((1/100000000000000))))+(real(0)/(1/100000000000000)))+sum(min(hc(i_31,i_32,i_35),(0 if hc(i_31,i_32,i_35)==0 else (hc(i_31,i_32,i_35)*exp((-((pos(ha(i_31,i_32,i_35))-sh(i_31,i_32))*(1/100000000000000))))))) for i_35 in range(5))))) for i_32 in range(6)) for i_31 in range(3)) # r1
def r2(a_36:Nat,a_37:Nat,a_38:Nat,a_39:Real,a_40:Real)->Nat:
    @table(nv(a_36))
    def f_41(a_42:Nat)->Real:
        return (0 if (vc(a_36,a_42) if lay(a_36,a_42)==a_37 else 0)==0 else ((vc(a_36,a_42) if lay(a_36,a_42)==a_37 else 0)*exp((-(((pos(va(a_36,a_42)) if lay(a_36,a_42)==a_37 else 1000)-sv(a_36,a_37))*a_39)))))
    return (0 if 0<=(((((real(0)+(real(0)/sqrt(a_39)))+(real(0)/a_39))+sum(f_41(i_43) for i_43 in range(nv(a_36))))-(max(((((real(0)/sqrt(a_39))/(2*a_39))+((real(0)/a_39)/a_39))+sum((((pos(va(a_36,i_44)) if lay(a_36,i_44)==a_37 else 1000)-sv(a_36,a_37))*f_41(i_44)) for i_44 in range(nv(a_36)))),0)*(a_40-a_39)))-(((max((-(real(0)/sqrt(a_39))),0)/(a_39*a_39))+sum(((((pos(va(a_36,i_45)) if lay(a_36,i_45)==a_37 else 1000)-sv(a_36,a_37))*((pos(va(a_36,i_45)) if lay(a_36,i_45)==a_37 else 1000)-sv(a_36,a_37)))*max((-f_41(i_45)),0)) for i_45 in range(nv(a_36))))*((a_40-a_39)**2))) else (1 if a_38==0 else (r2(a_36,a_37,(a_38-1),a_39,sqrt((a_39*a_40)))+r2(a_36,a_37,(a_38-1),sqrt((a_39*a_40)),a_40))))
assert all(all(((((all(0<=((pos(va(i_46,i_48)) if lay(i_46,i_48)==i_47 else 1000)-sv(i_46,i_47)) for i_48 in range(nv(i_46)))) and (0<=real(0)) and (0<(1/100000000000000)) and (0<real(100000000)) and (r2(i_46,i_47,22,(1/100000000000000),real(100000000))==0) and (0<=((real(0)+(min(real(0),0)/sqrt(real(100000000))))+sum(((vc(i_46,i_49) if lay(i_46,i_49)==i_47 else 0) if ((pos(va(i_46,i_49)) if lay(i_46,i_49)==i_47 else 1000)-sv(i_46,i_47))==0 else (min((vc(i_46,i_49) if lay(i_46,i_49)==i_47 else 0),0)*exp((-(((pos(va(i_46,i_49)) if lay(i_46,i_49)==i_47 else 1000)-sv(i_46,i_47))*real(100000000)))))) for i_49 in range(nv(i_46))))))) and (0<=((real(0)/sqrt((1/100000000000000)))+real(0))) and (0<=(((real(0)+(real(0)/sqrt((1/100000000000000))))+(real(0)/(1/100000000000000)))+sum(min((vc(i_46,i_50) if lay(i_46,i_50)==i_47 else 0),(0 if (vc(i_46,i_50) if lay(i_46,i_50)==i_47 else 0)==0 else ((vc(i_46,i_50) if lay(i_46,i_50)==i_47 else 0)*exp((-(((pos(va(i_46,i_50)) if lay(i_46,i_50)==i_47 else 1000)-sv(i_46,i_47))*(1/100000000000000))))))) for i_50 in range(nv(i_46)))))) for i_47 in range(6)) for i_46 in range(3)) # r2
def r3(a_51:Nat,a_52:Nat,a_53:Nat,a_54:Real,a_55:Real)->Nat:
    @table((5+nv(a_51)))
    def f_56(a_57:Nat)->Real:
        return (0 if (-1*(hc(a_51,a_52,a_57) if a_57<5 else (vc(a_51,(a_57-5)) if lay(a_51,(a_57-5))==a_52 else 0)))==0 else ((-1*(hc(a_51,a_52,a_57) if a_57<5 else (vc(a_51,(a_57-5)) if lay(a_51,(a_57-5))==a_52 else 0)))*exp((-((pos(ha(a_51,a_52,a_57)) if a_57<5 else (pos(va(a_51,(a_57-5))) if lay(a_51,(a_57-5))==a_52 else 1000))*a_54)))))
    return (0 if 0<=(((((top(a_51,a_52)+(real(0)/sqrt(a_54)))+(real(0)/a_54))+sum(f_56(i_58) for i_58 in range((5+nv(a_51)))))-(max(((((real(0)/sqrt(a_54))/(2*a_54))+((real(0)/a_54)/a_54))+sum(((pos(ha(a_51,a_52,i_59)) if i_59<5 else (pos(va(a_51,(i_59-5))) if lay(a_51,(i_59-5))==a_52 else 1000))*f_56(i_59)) for i_59 in range((5+nv(a_51))))),0)*(a_55-a_54)))-(((max((-(real(0)/sqrt(a_54))),0)/(a_54*a_54))+sum((((pos(ha(a_51,a_52,i_60)) if i_60<5 else (pos(va(a_51,(i_60-5))) if lay(a_51,(i_60-5))==a_52 else 1000))*(pos(ha(a_51,a_52,i_60)) if i_60<5 else (pos(va(a_51,(i_60-5))) if lay(a_51,(i_60-5))==a_52 else 1000)))*max((-f_56(i_60)),0)) for i_60 in range((5+nv(a_51)))))*((a_55-a_54)**2))) else (1 if a_53==0 else (r3(a_51,a_52,(a_53-1),a_54,sqrt((a_54*a_55)))+r3(a_51,a_52,(a_53-1),sqrt((a_54*a_55)),a_55))))
assert all(all(((((all(0<=(pos(ha(i_61,i_62,i_63)) if i_63<5 else (pos(va(i_61,(i_63-5))) if lay(i_61,(i_63-5))==i_62 else 1000)) for i_63 in range((5+nv(i_61))))) and (0<=real(0)) and (0<(1/100000000000000)) and (0<real(100000000)) and (r3(i_61,i_62,22,(1/100000000000000),real(100000000))==0) and (0<=((top(i_61,i_62)+(min(real(0),0)/sqrt(real(100000000))))+sum(((-1*(hc(i_61,i_62,i_64) if i_64<5 else (vc(i_61,(i_64-5)) if lay(i_61,(i_64-5))==i_62 else 0))) if (pos(ha(i_61,i_62,i_64)) if i_64<5 else (pos(va(i_61,(i_64-5))) if lay(i_61,(i_64-5))==i_62 else 1000))==0 else (min((-1*(hc(i_61,i_62,i_64) if i_64<5 else (vc(i_61,(i_64-5)) if lay(i_61,(i_64-5))==i_62 else 0))),0)*exp((-((pos(ha(i_61,i_62,i_64)) if i_64<5 else (pos(va(i_61,(i_64-5))) if lay(i_61,(i_64-5))==i_62 else 1000))*real(100000000)))))) for i_64 in range((5+nv(i_61)))))))) and (0<=((real(0)/sqrt((1/100000000000000)))+real(0))) and (0<=(((top(i_61,i_62)+(real(0)/sqrt((1/100000000000000))))+(real(0)/(1/100000000000000)))+sum(min((-1*(hc(i_61,i_62,i_65) if i_65<5 else (vc(i_61,(i_65-5)) if lay(i_61,(i_65-5))==i_62 else 0))),(0 if (-1*(hc(i_61,i_62,i_65) if i_65<5 else (vc(i_61,(i_65-5)) if lay(i_61,(i_65-5))==i_62 else 0)))==0 else ((-1*(hc(i_61,i_62,i_65) if i_65<5 else (vc(i_61,(i_65-5)) if lay(i_61,(i_65-5))==i_62 else 0)))*exp((-((pos(ha(i_61,i_62,i_65)) if i_65<5 else (pos(va(i_61,(i_65-5))) if lay(i_61,(i_65-5))==i_62 else 1000))*(1/100000000000000))))))) for i_65 in range((5+nv(i_61))))))) for i_62 in range(6)) for i_61 in range(3)) # r3
# Left out here: 6 repetitive lines, which define r4.

assert all(((0<=RR(i_80)) and (all((i_80==i_81 or (RR(i_80)+RR(i_81))<=sqrt(dd(CX(i_80),CY(i_80),CZ(i_80),CX(i_81),CY(i_81),CZ(i_81)))) for i_81 in range(3))) and (all(sum((top(i_83,i_82) if i_80==i_83 else tl(i_83,i_82)) for i_83 in range(3))<=1 for i_82 in range(6))) and (all(lay(i_80,i_84)<6 for i_84 in range(nv(i_80))))) for i_80 in range(3)) # env
@table(7,(312+NU()))
def f_85(a_86:Nat,a_87:Nat)->Real:
    return (((pos(lw((a_87//11)))*((dc((a_87//11),a_86,(a_87%11))*vol((pos(da((a_87//11),a_86,(a_87%11)))+pos(lb((a_87//11)))))) if (a_87%11)<6 else ((-v_0)*(tc((a_87//11),a_86,((a_87%11)-6))*vol((pos(ta((a_87//11),a_86,((a_87%11)-6)))+(pos(lb((a_87//11)))+pos(lb((a_87//11)))))))))) if a_87<(12*11) else ((real(1) if a_86<3 else 0)*(pos(lw((12+((a_87-(12*11))//30))))*((mc(hc(a_86,((a_87-(12*11))//30),(((a_87-(12*11))%30)//5)),pos(ha(a_86,((a_87-(12*11))//30),(((a_87-(12*11))%30)//5))),CX(a_86),CY(a_86),CZ(a_86),cc(a_86,((a_87-(12*11))//30),(((a_87-(12*11))%30)%5)),pos(ca(a_86,((a_87-(12*11))//30),(((a_87-(12*11))%30)%5))),CX(a_86),CY(a_86),CZ(a_86))*vol(((pos(ha(a_86,((a_87-(12*11))//30),(((a_87-(12*11))%30)//5)))+pos(ca(a_86,((a_87-(12*11))//30),(((a_87-(12*11))%30)%5))))+pos(lb((12+((a_87-(12*11))//30))))))) if ((a_87-(12*11))%30)<(5*5) else ((-v_0)*(hc(a_86,((a_87-(12*11))//30),(((a_87-(12*11))%30)-(5*5)))*vol((pos(ha(a_86,((a_87-(12*11))//30),(((a_87-(12*11))%30)-(5*5))))+(pos(lb((12+((a_87-(12*11))//30))))+pos(lb((12+((a_87-(12*11))//30))))))))))))) if a_87<((12*11)+(6*30)) else (uc((a_87-((12*11)+(6*30)))) if uA((a_87-((12*11)+(6*30))))==a_86 else 0))
@table(7,(312+NU()))
def f_88(a_89:Nat,a_90:Nat)->Real:
    return (((((pos(da((a_90//11),a_89,(a_90%11)))*pos(lb((a_90//11))))/(pos(da((a_90//11),a_89,(a_90%11)))+pos(lb((a_90//11))))) if (a_90%11)<6 else ((pos(ta((a_90//11),a_89,((a_90%11)-6)))*(pos(lb((a_90//11)))+pos(lb((a_90//11)))))/(pos(ta((a_90//11),a_89,((a_90%11)-6)))+(pos(lb((a_90//11)))+pos(lb((a_90//11))))))) if a_90<(12*11) else ((((pos(ha(a_89,((a_90-(12*11))//30),(((a_90-(12*11))%30)//5)))+pos(ca(a_89,((a_90-(12*11))//30),(((a_90-(12*11))%30)%5))))*pos(lb((12+((a_90-(12*11))//30)))))/((pos(ha(a_89,((a_90-(12*11))//30),(((a_90-(12*11))%30)//5)))+pos(ca(a_89,((a_90-(12*11))//30),(((a_90-(12*11))%30)%5))))+pos(lb((12+((a_90-(12*11))//30)))))) if ((a_90-(12*11))%30)<(5*5) else ((pos(ha(a_89,((a_90-(12*11))//30),(((a_90-(12*11))%30)-(5*5))))*(pos(lb((12+((a_90-(12*11))//30))))+pos(lb((12+((a_90-(12*11))//30))))))/(pos(ha(a_89,((a_90-(12*11))//30),(((a_90-(12*11))%30)-(5*5))))+(pos(lb((12+((a_90-(12*11))//30))))+pos(lb((12+((a_90-(12*11))//30))))))))) if a_90<((12*11)+(6*30)) else pos(ua((a_90-((12*11)+(6*30))))))
@table(7,(312+NU()))
def f_91(a_92:Nat,a_93:Nat)->Real:
    return (((CX(a_92) if (a_93%11)<6 else CX(a_92)) if a_93<(12*11) else (mx(pos(ha(a_92,((a_93-(12*11))//30),(((a_93-(12*11))%30)//5))),CX(a_92),pos(ca(a_92,((a_93-(12*11))//30),(((a_93-(12*11))%30)%5))),CX(a_92)) if ((a_93-(12*11))%30)<(5*5) else CX(a_92))) if a_93<((12*11)+(6*30)) else CX(a_92))
@table(7,(312+NU()))
def f_94(a_95:Nat,a_96:Nat)->Real:
    return (((CY(a_95) if (a_96%11)<6 else CY(a_95)) if a_96<(12*11) else (mx(pos(ha(a_95,((a_96-(12*11))//30),(((a_96-(12*11))%30)//5))),CY(a_95),pos(ca(a_95,((a_96-(12*11))//30),(((a_96-(12*11))%30)%5))),CY(a_95)) if ((a_96-(12*11))%30)<(5*5) else CY(a_95))) if a_96<((12*11)+(6*30)) else CY(a_95))
@table(7,(312+NU()))
def f_97(a_98:Nat,a_99:Nat)->Real:
    return (((CZ(a_98) if (a_99%11)<6 else CZ(a_98)) if a_99<(12*11) else (mx(pos(ha(a_98,((a_99-(12*11))//30),(((a_99-(12*11))%30)//5))),CZ(a_98),pos(ca(a_98,((a_99-(12*11))//30),(((a_99-(12*11))%30)%5))),CZ(a_98)) if ((a_99-(12*11))%30)<(5*5) else CZ(a_98))) if a_99<((12*11)+(6*30)) else CZ(a_98))
def rV(a_100:Nat,a_101:Nat,a_102:Real,a_103:Real)->Nat:
    @table((((12*11)+(6*30))+NU()))
    def f_104(a_105:Nat)->Real:
        return (0 if f_85(a_100,a_105)==0 else (f_85(a_100,a_105)*exp((-(f_88(a_100,a_105)*a_102)))))
    return (0 if 0<=(((((kk(a_100)+((-ZN(a_100))/sqrt(a_102)))+(qq(a_100)/a_102))+sum(f_104(i_106) for i_106 in range((((12*11)+(6*30))+NU()))))-(max((((((-ZN(a_100))/sqrt(a_102))/(2*a_102))+((qq(a_100)/a_102)/a_102))+sum((f_88(a_100,i_107)*f_104(i_107)) for i_107 in range((((12*11)+(6*30))+NU())))),0)*(a_103-a_102)))-(((max((-((-ZN(a_100))/sqrt(a_102))),0)/(a_102*a_102))+sum(((f_88(a_100,i_108)*f_88(a_100,i_108))*max((-f_104(i_108)),0)) for i_108 in range((((12*11)+(6*30))+NU()))))*((a_103-a_102)**2))) else (1 if a_101==0 else (rV(a_100,(a_101-1),a_102,sqrt((a_102*a_103)))+rV(a_100,(a_101-1),sqrt((a_102*a_103)),a_103))))
assert all(((((all(0<=f_88(i_109,i_110) for i_110 in range((((12*11)+(6*30))+NU())))) and (0<=qq(i_109)) and (0<(1/100000000000000)) and (0<real(100000000)) and (rV(i_109,22,(1/100000000000000),real(100000000))==0) and (0<=((kk(i_109)+(min((-ZN(i_109)),0)/sqrt(real(100000000))))+sum((f_85(i_109,i_111) if f_88(i_109,i_111)==0 else (min(f_85(i_109,i_111),0)*exp((-(f_88(i_109,i_111)*real(100000000)))))) for i_111 in range((((12*11)+(6*30))+NU()))))))) and (0<=((qq(i_109)/sqrt((1/100000000000000)))+(-ZN(i_109)))) and (0<=(((kk(i_109)+((-ZN(i_109))/sqrt((1/100000000000000))))+(qq(i_109)/(1/100000000000000)))+sum(min(f_85(i_109,i_112),(0 if f_85(i_109,i_112)==0 else (f_85(i_109,i_112)*exp((-(f_88(i_109,i_112)*(1/100000000000000))))))) for i_112 in range((((12*11)+(6*30))+NU())))))) for i_109 in range(7)) # rV
assert all(uA(i_113)<7 for i_113 in range(NU())) # uA
def f_114(a_115:Real)->Real:
    return (exp(a_115)-a_115)
def o1(a_116:Nat,a_117:Real,a_118:Real,a_119:Real,a_120:Real,a_121:Real,a_122:Real,a_123:Real,a_124:Real,a_125:Nat,a_126:Real,a_127:Real,a_128:Real,a_129:Real)->Real:
    v_130 = (fl(a_116)+((((a_121+(a_122*a_126))+(a_123*a_127))+(a_124*a_128))-(a_129*((abs(a_122)+abs(a_123))+abs(a_124)))))
    v_131 = ((((max(((-((((a_117+(a_118*a_126))+(a_119*a_127))+(a_120*a_128))-(a_129*((abs(a_118)+abs(a_119))+abs(a_120)))))-v_9),0)**2)*max(((1/v_130)-1),0))*(8*(a_129**3))) if 0<v_130 else 1000000)
    return (v_131 if v_131<=(tol(a_116)/100) else (v_131 if a_125==0 else (sum(sum(o1(a_116,a_117,a_118,a_119,a_120,a_121,a_122,a_123,a_124,(a_125-1),(a_126+((real((((4*i_132)+i_133)%2))-v_0)*a_129)),(a_127+((real(((((4*i_132)+i_133)//2)%2))-v_0)*a_129)),(a_128+((real((((4*i_132)+i_133)//4))-v_0)*a_129)),(a_129/2)) for i_133 in range(4)) for i_132 in range(2)) if v_0<a_129 else sum(o1(a_116,a_117,a_118,a_119,a_120,a_121,a_122,a_123,a_124,(a_125-1),(a_126+((real((i_134%2))-v_0)*a_129)),(a_127+((real(((i_134//2)%2))-v_0)*a_129)),(a_128+((real((i_134//4))-v_0)*a_129)),(a_129/2)) for i_134 in range(8)))))
@table(12,42)
def f_135(a_136:Nat,a_137:Nat)->Real:
    return dc(a_136,(a_137//6),(a_137%6))
@table(12,42)
def f_138(a_139:Nat,a_140:Nat)->Real:
    return pos(da(a_139,(a_140//6),(a_140%6)))
@table(12,42)
def f_141(a_142:Nat,a_143:Nat)->Real:
    return CX((a_143//6))
@table(12,42)
def f_144(a_145:Nat,a_146:Nat)->Real:
    return CY((a_146//6))
@table(12,42)
def f_147(a_148:Nat,a_149:Nat)->Real:
    return CZ((a_149//6))
@table(12,42)
def f_150(a_151:Nat,a_152:Nat)->Real:
    return (-1*f_135(a_151,a_152))
@table(12,42)
def f_153(a_154:Nat,a_155:Nat)->Real:
    return f_138(a_154,a_155)
@table(12,42)
def f_156(a_157:Nat,a_158:Nat)->Real:
    return f_141(a_157,a_158)
@table(12,42)
def f_159(a_160:Nat,a_161:Nat)->Real:
    return f_144(a_160,a_161)
@table(12,42)
def f_162(a_163:Nat,a_164:Nat)->Real:
    return f_147(a_163,a_164)
@table(12,35)
def f_165(a_166:Nat,a_167:Nat)->Real:
    return tc(a_166,(a_167//5),(a_167%5))
@table(12,35)
def f_168(a_169:Nat,a_170:Nat)->Real:
    return pos(ta(a_169,(a_170//5),(a_170%5)))
@table(12,35)
def f_171(a_172:Nat,a_173:Nat)->Real:
    return CX((a_173//5))
@table(12,35)
def f_174(a_175:Nat,a_176:Nat)->Real:
    return CY((a_176//5))
@table(12,35)
def f_177(a_178:Nat,a_179:Nat)->Real:
    return CZ((a_179//5))
v_180 = real(1)
v_181 = 2/9
def f_182(a_183:Real)->Real:
    return (((a_183*a_183)*a_183) if a_183<v_180 else (9*exp(a_183)))
@table(12,7,6)
def f_184(a_185:Nat,a_186:Nat,a_187:Nat)->Real:
    return (-1*dc(a_185,a_186,a_187))
@table(12,7,6)
def f_188(a_189:Nat,a_190:Nat,a_191:Nat)->Real:
    return pos(da(a_189,a_190,a_191))
@table(12,7,6)
def f_192(a_193:Nat,a_194:Nat,a_195:Nat)->Real:
    return CX(a_194)
@table(12,7,6)
def f_196(a_197:Nat,a_198:Nat,a_199:Nat)->Real:
    return CY(a_198)
@table(12,7,6)
def f_200(a_201:Nat,a_202:Nat,a_203:Nat)->Real:
    return CZ(a_202)
@table(12,7,5)
def f_204(a_205:Nat,a_206:Nat,a_207:Nat)->Real:
    return tc(a_205,a_206,a_207)
@table(12,7,5)
def f_208(a_209:Nat,a_210:Nat,a_211:Nat)->Real:
    return pos(ta(a_209,a_210,a_211))
@table(12,7,5)
def f_212(a_213:Nat,a_214:Nat,a_215:Nat)->Real:
    return CX(a_214)
@table(12,7,5)
def f_216(a_217:Nat,a_218:Nat,a_219:Nat)->Real:
    return CY(a_218)
@table(12,7,5)
def f_220(a_221:Nat,a_222:Nat,a_223:Nat)->Real:
    return CZ(a_222)
def o2(a_224:Nat,a_225:Nat,a_226:Real,a_227:Real,a_228:Real,a_229:Real)->Real:
    v_230 = ((3*a_229)*a_229)
    v_231 = (2*a_229)
    @table(7)
    def f_232(a_233:Nat)->Real:
        return dd(a_226,a_227,a_228,CX(a_233),CY(a_233),CZ(a_233))
    @table(7,6)
    def f_234(a_235:Nat,a_236:Nat)->Real:
        return (0 if f_184(a_224,a_235,a_236)==0 else (f_184(a_224,a_235,a_236)*exp((-(f_188(a_224,a_235,a_236)*f_232(a_235))))))
    @table(7,6)
    def f_237(a_238:Nat,a_239:Nat)->Real:
        return (f_188(a_224,a_238,a_239)*f_234(a_238,a_239))
    @table(7)
    def f_240(a_241:Nat)->Real:
        return sum(f_237(a_241,i_242) for i_242 in range(6))
    @table(7)
    def f_243(a_244:Nat)->Real:
        return ((v_231*((abs((CX(a_244)-a_226))+abs((CY(a_244)-a_227)))+abs((CZ(a_244)-a_228))))+v_230)
    v_246 = (2*sum((f_240(i_245)*(CX(i_245)-a_226)) for i_245 in range(7)))
    v_248 = (2*sum((f_240(i_247)*(CY(i_247)-a_227)) for i_247 in range(7)))
    v_250 = (2*sum((f_240(i_249)*(CZ(i_249)-a_228)) for i_249 in range(7)))
    v_255 = (((sum((((sum(f_234(i_251,i_252) for i_252 in range(6))-(max(f_240(i_251),0)*v_230))+(min(sum((f_188(a_224,i_251,i_253)*f_237(i_251,i_253)) for i_253 in range(6)),0)*((f_243(i_251)*f_243(i_251))/2)))-(v_181*sum((abs(f_234(i_251,i_254))*f_182((f_188(a_224,i_251,i_254)*f_243(i_251)))) for i_254 in range(6)))) for i_251 in range(7))-(v_246*a_226))-(v_248*a_227))-(v_250*a_228))
    v_256 = ((3*a_229)*a_229)
    v_257 = (2*a_229)
    @table(7)
    def f_258(a_259:Nat)->Real:
        return dd(a_226,a_227,a_228,CX(a_259),CY(a_259),CZ(a_259))
    @table(7,5)
    def f_260(a_261:Nat,a_262:Nat)->Real:
        return (0 if f_204(a_224,a_261,a_262)==0 else (f_204(a_224,a_261,a_262)*exp((-(f_208(a_224,a_261,a_262)*f_258(a_261))))))
    @table(7,5)
    def f_263(a_264:Nat,a_265:Nat)->Real:
        return (f_208(a_224,a_264,a_265)*f_260(a_264,a_265))
    @table(7)
    def f_266(a_267:Nat)->Real:
        return sum(f_263(a_267,i_268) for i_268 in range(5))
    @table(7)
    def f_269(a_270:Nat)->Real:
        return ((v_257*((abs((CX(a_270)-a_226))+abs((CY(a_270)-a_227)))+abs((CZ(a_270)-a_228))))+v_256)
    v_272 = (2*sum((f_266(i_271)*(CX(i_271)-a_226)) for i_271 in range(7)))
    v_274 = (2*sum((f_266(i_273)*(CY(i_273)-a_227)) for i_273 in range(7)))
    v_276 = (2*sum((f_266(i_275)*(CZ(i_275)-a_228)) for i_275 in range(7)))
    v_281 = (((sum((((sum(f_260(i_277,i_278) for i_278 in range(5))-(max(f_266(i_277),0)*v_256))+(min(sum((f_208(a_224,i_277,i_279)*f_263(i_277,i_279)) for i_279 in range(5)),0)*((f_269(i_277)*f_269(i_277))/2)))-(v_181*sum((abs(f_260(i_277,i_280))*f_182((f_208(a_224,i_277,i_280)*f_269(i_277)))) for i_280 in range(5)))) for i_277 in range(7))-(v_272*a_226))-(v_274*a_227))-(v_276*a_228))
    v_282 = o1(a_224,v_255,v_246,v_248,v_250,v_281,v_272,v_274,v_276,2,a_226,a_227,a_228,a_229)
    return (v_282 if v_282<=tol(a_224) else (v_282 if a_225==0 else (sum(sum(o2(a_224,(a_225-1),(a_226+((real((((4*i_283)+i_284)%2))-v_0)*a_229)),(a_227+((real(((((4*i_283)+i_284)//2)%2))-v_0)*a_229)),(a_228+((real((((4*i_283)+i_284)//4))-v_0)*a_229)),(a_229/2)) for i_284 in range(4)) for i_283 in range(2)) if v_0<a_229 else sum(o2(a_224,(a_225-1),(a_226+((real((i_285%2))-v_0)*a_229)),(a_227+((real(((i_285//2)%2))-v_0)*a_229)),(a_228+((real((i_285//4))-v_0)*a_229)),(a_229/2)) for i_285 in range(8)))))
@table(12)
def f_286(a_287:Nat)->Real:
    return o2(a_287,22,0,0,0,real(10000))
assert all(((0<=real(10000)) and ((f_286(i_288) if i_288<6 else f_286(((i_288-6)+6)))<1000000) and (0<(fl(i_288)+sum((f_165(i_288,i_289) if f_168(i_288,i_289)==0 else (min(f_165(i_288,i_289),0)*exp((-(f_168(i_288,i_289)*(((real(10000)*real(10000))/2)-dd(0,0,0,f_171(i_288,i_289),f_174(i_288,i_289),f_177(i_288,i_289)))))))) for i_289 in range((7*5))))) and (0<=(v_9+sum((f_150(i_288,i_290) if f_153(i_288,i_290)==0 else (min(f_150(i_288,i_290),0)*exp((-(f_153(i_288,i_290)*(((real(10000)*real(10000))/2)-dd(0,0,0,f_156(i_288,i_290),f_159(i_288,i_290),f_162(i_288,i_290)))))))) for i_290 in range((7*6)))))) for i_288 in range(12)) # low
v_298 = show(((sum((pos(lw(i_291))*(((sum((ov(f_135(i_291,i_292),f_138(i_291,i_292),f_141(i_291,i_292),f_144(i_291,i_292),f_147(i_291,i_292),f_135(i_291,i_292),f_138(i_291,i_292),f_141(i_291,i_292),f_144(i_291,i_292),f_147(i_291,i_292))+(2*sum(ov(f_135(i_291,i_292),f_138(i_291,i_292),f_141(i_291,i_292),f_144(i_291,i_292),f_147(i_291,i_292),f_135(i_291,i_293),f_138(i_291,i_293),f_141(i_291,i_293),f_144(i_291,i_293),f_147(i_291,i_293)) for i_293 in range(i_292)))) for i_292 in range((7*6)))+(f_286(i_291) if i_291<6 else f_286(((i_291-6)+6))))/2)+(28*((v_9*vol(pos(lb(i_291))))+((fl(i_291)/2)*vol((pos(lb(i_291))+pos(lb(i_291))))))))) for i_291 in range(12))+sum(sum((pos(lw((12+i_295)))*(v_0*sum(sum(ov(mc(hc(i_294,i_295,(i_296//5)),pos(ha(i_294,i_295,(i_296//5))),CX(i_294),CY(i_294),CZ(i_294),cc(i_294,i_295,(i_296%5)),pos(ca(i_294,i_295,(i_296%5))),CX(i_294),CY(i_294),CZ(i_294)),(pos(ha(i_294,i_295,(i_296//5)))+pos(ca(i_294,i_295,(i_296%5)))),mx(pos(ha(i_294,i_295,(i_296//5))),CX(i_294),pos(ca(i_294,i_295,(i_296%5))),CX(i_294)),mx(pos(ha(i_294,i_295,(i_296//5))),CY(i_294),pos(ca(i_294,i_295,(i_296%5))),CY(i_294)),mx(pos(ha(i_294,i_295,(i_296//5))),CZ(i_294),pos(ca(i_294,i_295,(i_296%5))),CZ(i_294)),cc(i_294,i_295,i_297),pos(ca(i_294,i_295,i_297)),CX(i_294),CY(i_294),CZ(i_294)) for i_297 in range(5)) for i_296 in range((5*5))))) for i_295 in range(6)) for i_294 in range(3)))+(378*(1/500000))))
@table(NA())
def f_299(a_300:Nat)->Real:
    return real(1)
@table(NA())
def f_301(a_302:Nat)->Real:
    return (pos(ua((a_302-NT()))) if NT()<=a_302 and a_302<(NT()+NU()) else pos(pq(a_302,0)))
@table(NA())
def f_303(a_304:Nat)->Real:
    return (CX(uA((a_304-NT()))) if NT()<=a_304 and a_304<(NT()+NU()) else pq(a_304,1))
@table(NA())
def f_305(a_306:Nat)->Real:
    return (CY(uA((a_306-NT()))) if NT()<=a_306 and a_306<(NT()+NU()) else pq(a_306,2))
@table(NA())
def f_307(a_308:Nat)->Real:
    return (CZ(uA((a_308-NT()))) if NT()<=a_308 and a_308<(NT()+NU()) else pq(a_308,3))
@table(nv(0))
def f_309(a_310:Nat)->Real:
    return ((pos(lw((12+lay(0,a_310))))*vc(0,a_310))*vol(((pos(va(0,a_310))+pos(lb((12+lay(0,a_310)))))+pos(lb((12+lay(0,a_310)))))))
@table(nv(0))
def f_311(a_312:Nat)->Real:
    return real(1)
@table(nv(0))
def f_313(a_314:Nat)->Real:
    return ((pos(va(0,a_314))*pos(lb((12+lay(0,a_314)))))/((pos(va(0,a_314))+pos(lb((12+lay(0,a_314)))))+pos(lb((12+lay(0,a_314))))))
@table(nv(0))
def f_315(a_316:Nat)->Real:
    return CX(0)
@table(nv(0))
def f_317(a_318:Nat)->Real:
    return CY(0)
@table(nv(0))
def f_319(a_320:Nat)->Real:
    return CZ(0)
@table(nv(0))
def f_321(a_322:Nat)->Real:
    return ((pos(lb((12+lay(0,a_322))))*pos(lb((12+lay(0,a_322)))))/((pos(va(0,a_322))+pos(lb((12+lay(0,a_322)))))+pos(lb((12+lay(0,a_322))))))
@table((nv(0)*nv(0)))
def f_323(a_324:Nat)->Real:
    return ((f_6((a_324//nv(0)),(a_324%nv(0)))*f_309((a_324//nv(0))))*f_309((a_324%nv(0))))
@table((nv(0)*nv(0)))
def f_325(a_326:Nat)->Real:
    return mc(f_311((a_326//nv(0))),f_313((a_326//nv(0))),f_315((a_326//nv(0))),f_317((a_326//nv(0))),f_319((a_326//nv(0))),f_311((a_326%nv(0))),f_313((a_326%nv(0))),f_315((a_326%nv(0))),f_317((a_326%nv(0))),f_319((a_326%nv(0))))
@table((nv(0)*nv(0)))
def f_327(a_328:Nat)->Real:
    return (f_313((a_328//nv(0)))+f_313((a_328%nv(0))))
@table((nv(0)*nv(0)))
def f_329(a_330:Nat)->Real:
    return mx(f_313((a_330//nv(0))),f_315((a_330//nv(0))),f_313((a_330%nv(0))),f_315((a_330%nv(0))))
@table((nv(0)*nv(0)))
def f_331(a_332:Nat)->Real:
    return mx(f_313((a_332//nv(0))),f_317((a_332//nv(0))),f_313((a_332%nv(0))),f_317((a_332%nv(0))))
@table((nv(0)*nv(0)))
def f_333(a_334:Nat)->Real:
    return mx(f_313((a_334//nv(0))),f_319((a_334//nv(0))),f_313((a_334%nv(0))),f_319((a_334%nv(0))))
@table((nv(0)*nv(0)))
def f_335(a_336:Nat)->Real:
    return (f_321((a_336//nv(0)))+f_321((a_336%nv(0))))
@table(no(0),ml(0))
def f_337(a_338:Nat,a_339:Nat)->Real:
    return (gc((oi(0)+a_338),a_339)*f_299(gi((oi(0)+a_338),a_339)))
@table(no(0),ml(0))
def f_340(a_341:Nat,a_342:Nat)->Real:
    return f_301(gi((oi(0)+a_341),a_342))
@table(no(0),ml(0))
def f_343(a_344:Nat,a_345:Nat)->Real:
    return f_303(gi((oi(0)+a_344),a_345))
@table(no(0),ml(0))
def f_346(a_347:Nat,a_348:Nat)->Real:
    return f_305(gi((oi(0)+a_347),a_348))
@table(no(0),ml(0))
def f_349(a_350:Nat,a_351:Nat)->Real:
    return f_307(gi((oi(0)+a_350),a_351))
@table(no(0),no(0),(ml(0)*ml(0)))
def f_352(a_353:Nat,a_354:Nat,a_355:Nat)->Real:
    return mc(f_337(a_353,(a_355//ml(0))),f_340(a_353,(a_355//ml(0))),f_343(a_353,(a_355//ml(0))),f_346(a_353,(a_355//ml(0))),f_349(a_353,(a_355//ml(0))),f_337(a_354,(a_355%ml(0))),f_340(a_354,(a_355%ml(0))),f_343(a_354,(a_355%ml(0))),f_346(a_354,(a_355%ml(0))),f_349(a_354,(a_355%ml(0))))
@table(no(0),no(0),(ml(0)*ml(0)))
def f_356(a_357:Nat,a_358:Nat,a_359:Nat)->Real:
    return (f_340(a_357,(a_359//ml(0)))+f_340(a_358,(a_359%ml(0))))
@table(no(0),no(0),(ml(0)*ml(0)))
def f_360(a_361:Nat,a_362:Nat,a_363:Nat)->Real:
    return mx(f_340(a_361,(a_363//ml(0))),f_343(a_361,(a_363//ml(0))),f_340(a_362,(a_363%ml(0))),f_343(a_362,(a_363%ml(0))))
@table(no(0),no(0),(ml(0)*ml(0)))
def f_364(a_365:Nat,a_366:Nat,a_367:Nat)->Real:
    return mx(f_340(a_365,(a_367//ml(0))),f_346(a_365,(a_367//ml(0))),f_340(a_366,(a_367%ml(0))),f_346(a_366,(a_367%ml(0))))
@table(no(0),no(0),(ml(0)*ml(0)))
def f_368(a_369:Nat,a_370:Nat,a_371:Nat)->Real:
    return mx(f_340(a_369,(a_371//ml(0))),f_349(a_369,(a_371//ml(0))),f_340(a_370,(a_371%ml(0))),f_349(a_370,(a_371%ml(0))))
@table(no(0),no(0),nv(0),(ml(0)*ml(0)))
def f_372(a_373:Nat,a_374:Nat,a_375:Nat,a_376:Nat)->Real:
    return (mc(f_352(a_373,a_374,a_376),f_356(a_373,a_374,a_376),f_360(a_373,a_374,a_376),f_364(a_373,a_374,a_376),f_368(a_373,a_374,a_376),f_311(a_375),f_313(a_375),f_315(a_375),f_317(a_375),f_319(a_375))*vol(((f_356(a_373,a_374,a_376)+f_313(a_375))+f_321(a_375))))
@table(no(0),no(0),nv(0),(ml(0)*ml(0)))
def f_377(a_378:Nat,a_379:Nat,a_380:Nat,a_381:Nat)->Real:
    return (((f_356(a_378,a_379,a_381)+f_313(a_380))*f_321(a_380))/((f_356(a_378,a_379,a_381)+f_313(a_380))+f_321(a_380)))
@table(no(0),no(0),nv(0),(ml(0)*ml(0)))
def f_382(a_383:Nat,a_384:Nat,a_385:Nat,a_386:Nat)->Real:
    return mx(f_356(a_383,a_384,a_386),f_360(a_383,a_384,a_386),f_313(a_385),f_315(a_385))
@table(no(0),no(0),nv(0),(ml(0)*ml(0)))
def f_387(a_388:Nat,a_389:Nat,a_390:Nat,a_391:Nat)->Real:
    return mx(f_356(a_388,a_389,a_391),f_364(a_388,a_389,a_391),f_313(a_390),f_317(a_390))
@table(no(0),no(0),nv(0),(ml(0)*ml(0)))
def f_392(a_393:Nat,a_394:Nat,a_395:Nat,a_396:Nat)->Real:
    return mx(f_356(a_393,a_394,a_396),f_368(a_393,a_394,a_396),f_313(a_395),f_319(a_395))
@table(no(0),no(0),nv(0),(ml(0)*ml(0)))
def f_397(a_398:Nat,a_399:Nat,a_400:Nat,a_401:Nat)->Real:
    return (f_309(a_400)*mc(f_372(a_398,a_399,a_400,a_401),f_377(a_398,a_399,a_400,a_401),f_382(a_398,a_399,a_400,a_401),f_387(a_398,a_399,a_400,a_401),f_392(a_398,a_399,a_400,a_401),f_311(a_400),f_313(a_400),f_315(a_400),f_317(a_400),f_319(a_400)))
@table(no(0),no(0),nv(0),(ml(0)*ml(0)))
def f_402(a_403:Nat,a_404:Nat,a_405:Nat,a_406:Nat)->Real:
    return (f_377(a_403,a_404,a_405,a_406)+f_313(a_405))
@table(no(0),no(0),nv(0),(ml(0)*ml(0)))
def f_407(a_408:Nat,a_409:Nat,a_410:Nat,a_411:Nat)->Real:
    return mx(f_377(a_408,a_409,a_410,a_411),f_382(a_408,a_409,a_410,a_411),f_313(a_410),f_315(a_410))
@table(no(0),no(0),nv(0),(ml(0)*ml(0)))
def f_412(a_413:Nat,a_414:Nat,a_415:Nat,a_416:Nat)->Real:
    return mx(f_377(a_413,a_414,a_415,a_416),f_387(a_413,a_414,a_415,a_416),f_313(a_415),f_317(a_415))
@table(no(0),no(0),nv(0),(ml(0)*ml(0)))
def f_417(a_418:Nat,a_419:Nat,a_420:Nat,a_421:Nat)->Real:
    return mx(f_377(a_418,a_419,a_420,a_421),f_392(a_418,a_419,a_420,a_421),f_313(a_420),f_319(a_420))
def f_422(a_423:Nat,a_424:Nat,a_425:Nat,a_426:Nat)->Real:
    return sum(sum(ov(f_352(a_423,a_424,i_427),f_356(a_423,a_424,i_427),f_360(a_423,a_424,i_427),f_364(a_423,a_424,i_427),f_368(a_423,a_424,i_427),f_397(a_425,a_426,(i_428//(ml(0)*ml(0))),(i_428%(ml(0)*ml(0)))),f_402(a_425,a_426,(i_428//(ml(0)*ml(0))),(i_428%(ml(0)*ml(0)))),f_407(a_425,a_426,(i_428//(ml(0)*ml(0))),(i_428%(ml(0)*ml(0)))),f_412(a_425,a_426,(i_428//(ml(0)*ml(0))),(i_428%(ml(0)*ml(0)))),f_417(a_425,a_426,(i_428//(ml(0)*ml(0))),(i_428%(ml(0)*ml(0))))) for i_428 in range((nv(0)*(ml(0)*ml(0))))) for i_427 in range((ml(0)*ml(0))))
@table(no(0),no(0),no(0),no(0))
def f_429(a_430:Nat,a_431:Nat,a_432:Nat,a_433:Nat)->Real:
    return (f_422(a_430,a_431,a_432,a_433) if a_431<=a_430 and a_433<=a_432 else 0)
@table(no(0),no(0),(nv(0)*nv(0)),(ml(0)*ml(0)))
def f_434(a_435:Nat,a_436:Nat,a_437:Nat,a_438:Nat)->Real:
    return (mc(f_352(a_435,a_436,a_438),f_356(a_435,a_436,a_438),f_360(a_435,a_436,a_438),f_364(a_435,a_436,a_438),f_368(a_435,a_436,a_438),f_325(a_437),f_327(a_437),f_329(a_437),f_331(a_437),f_333(a_437))*vol(((f_356(a_435,a_436,a_438)+f_327(a_437))+f_335(a_437))))
# Left out here: 27 repetitive lines, which define f_439, f_444, f_449, f_454, f_459, f_464, f_469, f_474, f_479.

def f_484(a_485:Nat,a_486:Nat,a_487:Nat,a_488:Nat)->Real:
    return sum(sum(ov(f_352(a_485,a_486,i_489),f_356(a_485,a_486,i_489),f_360(a_485,a_486,i_489),f_364(a_485,a_486,i_489),f_368(a_485,a_486,i_489),f_459(a_487,a_488,(i_490//(ml(0)*ml(0))),(i_490%(ml(0)*ml(0)))),f_464(a_487,a_488,(i_490//(ml(0)*ml(0))),(i_490%(ml(0)*ml(0)))),f_469(a_487,a_488,(i_490//(ml(0)*ml(0))),(i_490%(ml(0)*ml(0)))),f_474(a_487,a_488,(i_490//(ml(0)*ml(0))),(i_490%(ml(0)*ml(0)))),f_479(a_487,a_488,(i_490//(ml(0)*ml(0))),(i_490%(ml(0)*ml(0))))) for i_490 in range(((nv(0)*nv(0))*(ml(0)*ml(0))))) for i_489 in range((ml(0)*ml(0))))
@table(no(0),no(0),no(0),no(0))
def f_491(a_492:Nat,a_493:Nat,a_494:Nat,a_495:Nat)->Real:
    return (f_484(a_492,a_493,a_494,a_495) if a_493<=a_492 and a_495<=a_494 else 0)
@table(no(0),no(0))
def f_496(a_497:Nat,a_498:Nat)->Real:
    return sum(sum(ov(f_337(a_497,i_499),f_340(a_497,i_499),f_343(a_497,i_499),f_346(a_497,i_499),f_349(a_497,i_499),f_337(a_498,i_500),f_340(a_498,i_500),f_343(a_498,i_500),f_346(a_498,i_500),f_349(a_498,i_500)) for i_500 in range(ml(0))) for i_499 in range(ml(0)))
@table(no(0),nv(0),(ml(0)*ml(0)))
def f_501(a_502:Nat,a_503:Nat,a_504:Nat)->Real:
    return (mc((f_6((a_504//ml(0)),(a_504%ml(0)))*mc(f_337(a_502,(a_504//ml(0))),f_340(a_502,(a_504//ml(0))),f_343(a_502,(a_504//ml(0))),f_346(a_502,(a_504//ml(0))),f_349(a_502,(a_504//ml(0))),f_337(a_502,(a_504%ml(0))),f_340(a_502,(a_504%ml(0))),f_343(a_502,(a_504%ml(0))),f_346(a_502,(a_504%ml(0))),f_349(a_502,(a_504%ml(0))))),(f_340(a_502,(a_504//ml(0)))+f_340(a_502,(a_504%ml(0)))),mx(f_340(a_502,(a_504//ml(0))),f_343(a_502,(a_504//ml(0))),f_340(a_502,(a_504%ml(0))),f_343(a_502,(a_504%ml(0)))),mx(f_340(a_502,(a_504//ml(0))),f_346(a_502,(a_504//ml(0))),f_340(a_502,(a_504%ml(0))),f_346(a_502,(a_504%ml(0)))),mx(f_340(a_502,(a_504//ml(0))),f_349(a_502,(a_504//ml(0))),f_340(a_502,(a_504%ml(0))),f_349(a_502,(a_504%ml(0)))),f_311(a_503),f_313(a_503),f_315(a_503),f_317(a_503),f_319(a_503))*vol((((f_340(a_502,(a_504//ml(0)))+f_340(a_502,(a_504%ml(0))))+f_313(a_503))+f_321(a_503))))
@table(no(0),nv(0),(ml(0)*ml(0)))
def f_505(a_506:Nat,a_507:Nat,a_508:Nat)->Real:
    return ((((f_340(a_506,(a_508//ml(0)))+f_340(a_506,(a_508%ml(0))))+f_313(a_507))*f_321(a_507))/(((f_340(a_506,(a_508//ml(0)))+f_340(a_506,(a_508%ml(0))))+f_313(a_507))+f_321(a_507)))
@table(no(0),nv(0),(ml(0)*ml(0)))
def f_509(a_510:Nat,a_511:Nat,a_512:Nat)->Real:
    return mx((f_340(a_510,(a_512//ml(0)))+f_340(a_510,(a_512%ml(0)))),mx(f_340(a_510,(a_512//ml(0))),f_343(a_510,(a_512//ml(0))),f_340(a_510,(a_512%ml(0))),f_343(a_510,(a_512%ml(0)))),f_313(a_511),f_315(a_511))
@table(no(0),nv(0),(ml(0)*ml(0)))
def f_513(a_514:Nat,a_515:Nat,a_516:Nat)->Real:
    return mx((f_340(a_514,(a_516//ml(0)))+f_340(a_514,(a_516%ml(0)))),mx(f_340(a_514,(a_516//ml(0))),f_346(a_514,(a_516//ml(0))),f_340(a_514,(a_516%ml(0))),f_346(a_514,(a_516%ml(0)))),f_313(a_515),f_317(a_515))
@table(no(0),nv(0),(ml(0)*ml(0)))
def f_517(a_518:Nat,a_519:Nat,a_520:Nat)->Real:
    return mx((f_340(a_518,(a_520//ml(0)))+f_340(a_518,(a_520%ml(0)))),mx(f_340(a_518,(a_520//ml(0))),f_349(a_518,(a_520//ml(0))),f_340(a_518,(a_520%ml(0))),f_349(a_518,(a_520%ml(0)))),f_313(a_519),f_319(a_519))
def f_521(a_522:Nat)->Real:
    @table(((no(0)*(nv(0)*(ml(0)*ml(0))))+NF()))
    def f_526(a_527:Nat)->Real:
        return (((LL(0,a_522,(a_527//(nv(0)*(ml(0)*ml(0)))))+LL(0,(a_527//(nv(0)*(ml(0)*ml(0)))),a_522))*(f_309(((a_527%(nv(0)*(ml(0)*ml(0))))//(ml(0)*ml(0))))*mc(f_501((a_527//(nv(0)*(ml(0)*ml(0)))),((a_527%(nv(0)*(ml(0)*ml(0))))//(ml(0)*ml(0))),((a_527%(nv(0)*(ml(0)*ml(0))))%(ml(0)*ml(0)))),f_505((a_527//(nv(0)*(ml(0)*ml(0)))),((a_527%(nv(0)*(ml(0)*ml(0))))//(ml(0)*ml(0))),((a_527%(nv(0)*(ml(0)*ml(0))))%(ml(0)*ml(0)))),f_509((a_527//(nv(0)*(ml(0)*ml(0)))),((a_527%(nv(0)*(ml(0)*ml(0))))//(ml(0)*ml(0))),((a_527%(nv(0)*(ml(0)*ml(0))))%(ml(0)*ml(0)))),f_513((a_527//(nv(0)*(ml(0)*ml(0)))),((a_527%(nv(0)*(ml(0)*ml(0))))//(ml(0)*ml(0))),((a_527%(nv(0)*(ml(0)*ml(0))))%(ml(0)*ml(0)))),f_517((a_527//(nv(0)*(ml(0)*ml(0)))),((a_527%(nv(0)*(ml(0)*ml(0))))//(ml(0)*ml(0))),((a_527%(nv(0)*(ml(0)*ml(0))))%(ml(0)*ml(0)))),f_311(((a_527%(nv(0)*(ml(0)*ml(0))))//(ml(0)*ml(0)))),f_313(((a_527%(nv(0)*(ml(0)*ml(0))))//(ml(0)*ml(0)))),f_315(((a_527%(nv(0)*(ml(0)*ml(0))))//(ml(0)*ml(0)))),f_317(((a_527%(nv(0)*(ml(0)*ml(0))))//(ml(0)*ml(0)))),f_319(((a_527%(nv(0)*(ml(0)*ml(0))))//(ml(0)*ml(0))))))) if a_527<(no(0)*(nv(0)*(ml(0)*ml(0)))) else (-1*Tc(0,a_522,(a_527-(no(0)*(nv(0)*(ml(0)*ml(0))))))))
    @table(((no(0)*(nv(0)*(ml(0)*ml(0))))+NF()))
    def f_528(a_529:Nat)->Real:
        return ((f_505((a_529//(nv(0)*(ml(0)*ml(0)))),((a_529%(nv(0)*(ml(0)*ml(0))))//(ml(0)*ml(0))),((a_529%(nv(0)*(ml(0)*ml(0))))%(ml(0)*ml(0))))+f_313(((a_529%(nv(0)*(ml(0)*ml(0))))//(ml(0)*ml(0))))) if a_529<(no(0)*(nv(0)*(ml(0)*ml(0)))) else pos(Ta(0,(a_529-(no(0)*(nv(0)*(ml(0)*ml(0))))))))
    @table(((no(0)*(nv(0)*(ml(0)*ml(0))))+NF()))
    def f_530(a_531:Nat)->Real:
        return (mx(f_505((a_531//(nv(0)*(ml(0)*ml(0)))),((a_531%(nv(0)*(ml(0)*ml(0))))//(ml(0)*ml(0))),((a_531%(nv(0)*(ml(0)*ml(0))))%(ml(0)*ml(0)))),f_509((a_531//(nv(0)*(ml(0)*ml(0)))),((a_531%(nv(0)*(ml(0)*ml(0))))//(ml(0)*ml(0))),((a_531%(nv(0)*(ml(0)*ml(0))))%(ml(0)*ml(0)))),f_313(((a_531%(nv(0)*(ml(0)*ml(0))))//(ml(0)*ml(0)))),f_315(((a_531%(nv(0)*(ml(0)*ml(0))))//(ml(0)*ml(0))))) if a_531<(no(0)*(nv(0)*(ml(0)*ml(0)))) else CX(0))
    @table(((no(0)*(nv(0)*(ml(0)*ml(0))))+NF()))
    def f_532(a_533:Nat)->Real:
        return (mx(f_505((a_533//(nv(0)*(ml(0)*ml(0)))),((a_533%(nv(0)*(ml(0)*ml(0))))//(ml(0)*ml(0))),((a_533%(nv(0)*(ml(0)*ml(0))))%(ml(0)*ml(0)))),f_513((a_533//(nv(0)*(ml(0)*ml(0)))),((a_533%(nv(0)*(ml(0)*ml(0))))//(ml(0)*ml(0))),((a_533%(nv(0)*(ml(0)*ml(0))))%(ml(0)*ml(0)))),f_313(((a_533%(nv(0)*(ml(0)*ml(0))))//(ml(0)*ml(0)))),f_317(((a_533%(nv(0)*(ml(0)*ml(0))))//(ml(0)*ml(0))))) if a_533<(no(0)*(nv(0)*(ml(0)*ml(0)))) else CY(0))
    @table(((no(0)*(nv(0)*(ml(0)*ml(0))))+NF()))
    def f_534(a_535:Nat)->Real:
        return (mx(f_505((a_535//(nv(0)*(ml(0)*ml(0)))),((a_535%(nv(0)*(ml(0)*ml(0))))//(ml(0)*ml(0))),((a_535%(nv(0)*(ml(0)*ml(0))))%(ml(0)*ml(0)))),f_517((a_535//(nv(0)*(ml(0)*ml(0)))),((a_535%(nv(0)*(ml(0)*ml(0))))//(ml(0)*ml(0))),((a_535%(nv(0)*(ml(0)*ml(0))))%(ml(0)*ml(0)))),f_313(((a_535%(nv(0)*(ml(0)*ml(0))))//(ml(0)*ml(0)))),f_319(((a_535%(nv(0)*(ml(0)*ml(0))))//(ml(0)*ml(0))))) if a_535<(no(0)*(nv(0)*(ml(0)*ml(0)))) else CZ(0))
    @table(((ml(0)*NF())+gn(((oi(0)+no(0))+a_522))))
    def f_538(a_539:Nat)->Real:
        return (mc(f_337(a_522,(a_539//NF())),f_340(a_522,(a_539//NF())),f_343(a_522,(a_539//NF())),f_346(a_522,(a_539//NF())),f_349(a_522,(a_539//NF())),Tc(0,a_522,(a_539%NF())),pos(Ta(0,(a_539%NF()))),CX(0),CY(0),CZ(0)) if a_539<(ml(0)*NF()) else (-1*(gc(((oi(0)+no(0))+a_522),(a_539-(ml(0)*NF())))*f_299(gi(((oi(0)+no(0))+a_522),(a_539-(ml(0)*NF())))))))
    @table(((ml(0)*NF())+gn(((oi(0)+no(0))+a_522))))
    def f_540(a_541:Nat)->Real:
        return ((f_340(a_522,(a_541//NF()))+pos(Ta(0,(a_541%NF())))) if a_541<(ml(0)*NF()) else f_301(gi(((oi(0)+no(0))+a_522),(a_541-(ml(0)*NF())))))
    @table(((ml(0)*NF())+gn(((oi(0)+no(0))+a_522))))
    def f_542(a_543:Nat)->Real:
        return (mx(f_340(a_522,(a_543//NF())),f_343(a_522,(a_543//NF())),pos(Ta(0,(a_543%NF()))),CX(0)) if a_543<(ml(0)*NF()) else f_303(gi(((oi(0)+no(0))+a_522),(a_543-(ml(0)*NF())))))
    @table(((ml(0)*NF())+gn(((oi(0)+no(0))+a_522))))
    def f_544(a_545:Nat)->Real:
        return (mx(f_340(a_522,(a_545//NF())),f_346(a_522,(a_545//NF())),pos(Ta(0,(a_545%NF()))),CY(0)) if a_545<(ml(0)*NF()) else f_305(gi(((oi(0)+no(0))+a_522),(a_545-(ml(0)*NF())))))
    @table(((ml(0)*NF())+gn(((oi(0)+no(0))+a_522))))
    def f_546(a_547:Nat)->Real:
        return (mx(f_340(a_522,(a_547//NF())),f_349(a_522,(a_547//NF())),pos(Ta(0,(a_547%NF()))),CZ(0)) if a_547<(ml(0)*NF()) else f_307(gi(((oi(0)+no(0))+a_522),(a_547-(ml(0)*NF())))))
    return show((sum((ov(f_337(a_522,i_523),f_340(a_522,i_523),f_343(a_522,i_523),f_346(a_522,i_523),f_349(a_522,i_523),f_337(a_522,i_523),f_340(a_522,i_523),f_343(a_522,i_523),f_346(a_522,i_523),f_349(a_522,i_523))+(2*sum(ov(f_337(a_522,i_523),f_340(a_522,i_523),f_343(a_522,i_523),f_346(a_522,i_523),f_349(a_522,i_523),f_337(a_522,i_524),f_340(a_522,i_524),f_343(a_522,i_524),f_346(a_522,i_524),f_349(a_522,i_524)) for i_524 in range(i_523)))) for i_523 in range(ml(0)))*(2*(((sum(abs(f_337(a_522,i_525)) for i_525 in range(ml(0)))**2)*sum((ov(f_526(i_536),f_528(i_536),f_530(i_536),f_532(i_536),f_534(i_536),f_526(i_536),f_528(i_536),f_530(i_536),f_532(i_536),f_534(i_536))+(2*sum(ov(f_526(i_536),f_528(i_536),f_530(i_536),f_532(i_536),f_534(i_536),f_526(i_537),f_528(i_537),f_530(i_537),f_532(i_537),f_534(i_537)) for i_537 in range(i_536)))) for i_536 in range(((no(0)*(nv(0)*(ml(0)*ml(0))))+NF()))))+sum((ov(f_538(i_548),f_540(i_548),f_542(i_548),f_544(i_548),f_546(i_548),f_538(i_548),f_540(i_548),f_542(i_548),f_544(i_548),f_546(i_548))+(2*sum(ov(f_538(i_548),f_540(i_548),f_542(i_548),f_544(i_548),f_546(i_548),f_538(i_549),f_540(i_549),f_542(i_549),f_544(i_549),f_546(i_549)) for i_549 in range(i_548)))) for i_548 in range(((ml(0)*NF())+gn(((oi(0)+no(0))+a_522)))))))))
assert ((psd((no(0)*no(0)),lambda i_550,i_551:(sum(sum(((1*EE(0,i_552,i_553,(i_550//no(0)),(i_550%no(0))))*EE(0,i_552,i_553,(i_551//no(0)),(i_551%no(0)))) for i_553 in range(no(0))) for i_552 in range(no(0)))-((((LL(0,(i_550//no(0)),(i_550%no(0)))+LL(0,(i_550%no(0)),(i_550//no(0))))*(LL(0,(i_551//no(0)),(i_551%no(0)))+LL(0,(i_551%no(0)),(i_551//no(0)))))*f_429(max((i_550//no(0)),(i_551//no(0))),min((i_550//no(0)),(i_551//no(0))),max((i_550%no(0)),(i_551%no(0))),min((i_550%no(0)),(i_551%no(0)))))+((pos(BB(0,(i_550//no(0)),(i_550%no(0))))+pos(BB(0,(i_550%no(0)),(i_550//no(0))))) if (i_550//no(0))==(i_551//no(0)) and (i_550%no(0))==(i_551%no(0)) else 0))))) and (psd((no(0)*no(0)),lambda i_554,i_555:(sum(sum(((ZZ(0,i_556,i_557)*EE(0,i_556,i_557,(i_554//no(0)),(i_554%no(0))))*EE(0,i_556,i_557,(i_555//no(0)),(i_555%no(0)))) for i_557 in range(no(0))) for i_556 in range(no(0)))-(((((LL(0,(i_554//no(0)),(i_554%no(0)))+LL(0,(i_554%no(0)),(i_554//no(0))))*(LL(0,(i_555//no(0)),(i_555%no(0)))+LL(0,(i_555%no(0)),(i_555//no(0)))))*f_491(max((i_554//no(0)),(i_555//no(0))),min((i_554//no(0)),(i_555//no(0))),max((i_554%no(0)),(i_555%no(0))),min((i_554%no(0)),(i_555%no(0)))))+((((LL(0,(i_554//no(0)),(i_554%no(0)))+LL(0,(i_554%no(0)),(i_554//no(0))))*(pos(BB(0,(i_555//no(0)),(i_555%no(0))))+pos(BB(0,(i_555%no(0)),(i_555//no(0))))))+((LL(0,(i_555//no(0)),(i_555%no(0)))+LL(0,(i_555%no(0)),(i_555//no(0))))*(pos(BB(0,(i_554//no(0)),(i_554%no(0))))+pos(BB(0,(i_554%no(0)),(i_554//no(0)))))))*f_429(max((i_554//no(0)),(i_555//no(0))),min((i_554//no(0)),(i_555//no(0))),max((i_554%no(0)),(i_555%no(0))),min((i_554%no(0)),(i_555%no(0))))))+(((pos(BB(0,(i_554//no(0)),(i_554%no(0))))+pos(BB(0,(i_554%no(0)),(i_554//no(0)))))*(pos(BB(0,(i_555//no(0)),(i_555%no(0))))+pos(BB(0,(i_555%no(0)),(i_555//no(0))))))*(f_496((i_554//no(0)),(i_555//no(0)))*f_496((i_554%no(0)),(i_555%no(0))))))))) and (psd(no(0),lambda i_558,i_559:(((sum(((pos(BB(0,i_558,i_560))+(2*pos(BB(0,i_560,i_558))))*f_496(i_560,i_560)) for i_560 in range(no(0))) if i_558==i_559 else 0)-sum(sum(sum(sum(((EE(0,i_561,i_562,i_558,i_563)*f_496(i_563,i_564))*EE(0,i_561,i_562,i_559,i_564)) for i_564 in range(no(0))) for i_563 in range(no(0))) for i_562 in range(no(0))) for i_561 in range(no(0))))-AA(0,i_558,i_559)))) and (psd(no(0),lambda i_565,i_566:(((sum(((pos(BB(0,i_565,i_567))+(2*pos(BB(0,i_567,i_565))))*f_496(i_567,i_567)) for i_567 in range(no(0))) if i_565==i_566 else 0)-sum(sum(sum(sum(((EE(0,i_568,i_569,i_570,i_565)*f_496(i_570,i_571))*EE(0,i_568,i_569,i_571,i_566)) for i_571 in range(no(0))) for i_570 in range(no(0))) for i_569 in range(no(0))) for i_568 in range(no(0))))-AA(0,i_565,i_566)))) and (all(((0<=ep(0,i_572)) and (f_521(i_572)<=(ep(0,i_572)**2))) for i_572 in range(no(0))))) # pq0
# Left out here: 386 repetitive lines, which define f_573, f_575, f_577, f_579, f_581, f_583, f_585, f_587, f_589, f_591, f_593, f_595 and more.

assert all(((((oi(i_1101)+no(i_1101))+no(i_1101))<=NK()) and (all(gn((oi(i_1101)+i_1102))==ml(i_1101) for i_1102 in range(no(i_1101))))) for i_1101 in range(3)) # idx
v_1104 = (v_0-(4*sum(qq(i_1103) for i_1103 in range(7))))
@table(NU())
def f_1105(a_1106:Nat)->Real:
    return uc(a_1106)
@table(NU())
def f_1107(a_1108:Nat)->Real:
    return pos(ua(a_1108))
@table(NU())
def f_1109(a_1110:Nat)->Real:
    return CX(uA(a_1110))
@table(NU())
def f_1111(a_1112:Nat)->Real:
    return CY(uA(a_1112))
@table(NU())
def f_1113(a_1114:Nat)->Real:
    return CZ(uA(a_1114))
@table(4)
def f_1115(a_1116:Nat)->Real:
    return oc(a_1116)
@table(4)
def f_1117(a_1118:Nat)->Real:
    return abs(oq(a_1118,0))
@table(4)
def f_1119(a_1120:Nat)->Real:
    return oq(a_1120,1)
@table(4)
def f_1121(a_1122:Nat)->Real:
    return oq(a_1122,2)
@table(4)
def f_1123(a_1124:Nat)->Real:
    return oq(a_1124,3)
assert ((0<=v_1104) and (NP()<=NK()) and (all(((0<=pw(i_1125)) and (gn(i_1125)==1) and (gc(i_1125,0)==1)) for i_1125 in range(NP())))) # poi
@table(NP())
def f_1126(a_1127:Nat)->Real:
    return (-1*(pw(a_1127)*f_299(gi(a_1127,0))))
@table(NP())
def f_1128(a_1129:Nat)->Real:
    return f_301(gi(a_1129,0))
@table(NP())
def f_1130(a_1131:Nat)->Real:
    return f_303(gi(a_1131,0))
@table(NP())
def f_1132(a_1133:Nat)->Real:
    return f_305(gi(a_1133,0))
@table(NP())
def f_1134(a_1135:Nat)->Real:
    return f_307(gi(a_1135,0))
@table(NP())
def f_1136(a_1137:Nat)->Real:
    return (((((2*v_1104)*pw(a_1137))*f_301(gi(a_1137,0)))-(uc(a_1137) if a_1137<NU() else 0))*f_299(gi(a_1137,0)))
@table(NP())
def f_1138(a_1139:Nat)->Real:
    return f_301(gi(a_1139,0))
@table(NP())
def f_1140(a_1141:Nat)->Real:
    return f_303(gi(a_1141,0))
@table(NP())
def f_1142(a_1143:Nat)->Real:
    return f_305(gi(a_1143,0))
@table(NP())
def f_1144(a_1145:Nat)->Real:
    return f_307(gi(a_1145,0))
@table(NP())
def f_1146(a_1147:Nat)->Real:
    return abs(rr(a_1147))
v_1149 = sum((max((-f_1126(i_1148)),0)*exp((-(f_1128(i_1148)*(f_1146(i_1148)**2))))) for i_1148 in range(NP()))
def f_1150(a_1151:Real,a_1152:Real,a_1153:Real,a_1154:Real)->Real:
    @table(NP())
    def f_1155(a_1156:Nat)->Real:
        return (0 if f_1126(a_1156)==0 or (f_1146(a_1156)+a_1154)<abs((a_1153-f_1134(a_1156))) or (f_1146(a_1156)+a_1154)<abs((a_1152-f_1132(a_1156))) or (f_1146(a_1156)+a_1154)<abs((a_1151-f_1130(a_1156))) else f_1126(a_1156))
    @table(NP())
    def f_1157(a_1158:Nat)->Real:
        return (0 if f_1155(a_1158)==0 else (f_1155(a_1158)*exp((-(f_1128(a_1158)*dd(a_1151,a_1152,a_1153,f_1130(a_1158),f_1132(a_1158),f_1134(a_1158)))))))
    v_1160 = (2*sum((0 if f_1155(i_1159)==0 else ((f_1128(i_1159)*f_1157(i_1159))*(f_1130(i_1159)-a_1151))) for i_1159 in range(NP())))
    v_1162 = (2*sum((0 if f_1155(i_1161)==0 else ((f_1128(i_1161)*f_1157(i_1161))*(f_1132(i_1161)-a_1152))) for i_1161 in range(NP())))
    v_1164 = (2*sum((0 if f_1155(i_1163)==0 else ((f_1128(i_1163)*f_1157(i_1163))*(f_1134(i_1163)-a_1153))) for i_1163 in range(NP())))
    v_1166 = ((3*a_1154)*a_1154)
    v_1167 = (2*a_1154)
    v_1168 = (((sum((0 if f_1155(i_1165)==0 else (f_1157(i_1165)*((1-(f_1128(i_1165)*v_1166)) if 0<=f_1155(i_1165) else f_114(((v_1167*f_1128(i_1165))*((abs((f_1130(i_1165)-a_1151))+abs((f_1132(i_1165)-a_1152)))+abs((f_1134(i_1165)-a_1153)))))))) for i_1165 in range(NP()))-(v_1160*a_1151))-(v_1162*a_1152))-(v_1164*a_1153))
    return (((((v_1168+(v_1160*a_1151))+(v_1162*a_1152))+(v_1164*a_1153))-(a_1154*((abs(v_1160)+abs(v_1162))+abs(v_1164))))-v_1149)
@table(NP())
def f_1169(a_1170:Nat)->Real:
    return abs(rr((NP()+a_1170)))
# Left out here: 15 repetitive lines, which define f_1173.

def o3(a_1192:Nat,a_1193:Real,a_1194:Real,a_1195:Real,a_1196:Real)->Real:
    v_1197 = (real(0) if 0<(1+f_1150(a_1193,a_1194,a_1195,a_1196)) else 1000000)
    return (v_1197 if v_1197<=0 else (v_1197 if a_1192==0 else (sum(sum(o3((a_1192-1),(a_1193+((real((((4*i_1198)+i_1199)%2))-v_0)*a_1196)),(a_1194+((real(((((4*i_1198)+i_1199)//2)%2))-v_0)*a_1196)),(a_1195+((real((((4*i_1198)+i_1199)//4))-v_0)*a_1196)),(a_1196/2)) for i_1199 in range(4)) for i_1198 in range(2)) if v_0<a_1196 else sum(o3((a_1192-1),(a_1193+((real((i_1200%2))-v_0)*a_1196)),(a_1194+((real(((i_1200//2)%2))-v_0)*a_1196)),(a_1195+((real((i_1200//4))-v_0)*a_1196)),(a_1196/2)) for i_1200 in range(8)))))
# Left out here: 13 repetitive lines, which define o4.

assert ((NU()<=NP()) and (all(gi(i_1223,0)==(NT()+i_1223) for i_1223 in range(NU()))) and (0<(1+sum((f_1126(i_1224) if f_1128(i_1224)==0 else (min(f_1126(i_1224),0)*exp((-(f_1128(i_1224)*(((real(10000)*real(10000))/2)-dd(0,0,0,f_1130(i_1224),f_1132(i_1224),f_1134(i_1224)))))))) for i_1224 in range(NP())))) and (0<sum((f_1115(i_1225) if f_1117(i_1225)==0 else (min(f_1115(i_1225),0)*exp((-(f_1117(i_1225)*(((real(10000)*real(10000))/2)-dd(0,0,0,f_1119(i_1225),f_1121(i_1225),f_1123(i_1225)))))))) for i_1225 in range(4))) and (1<(sum((f_1115(i_1226) if f_1117(i_1226)==0 else (min(f_1115(i_1226),0)*exp((-(f_1117(i_1226)*(((real(10000)*real(10000))/2)-dd(0,0,0,f_1119(i_1226),f_1121(i_1226),f_1123(i_1226)))))))) for i_1226 in range(4))*(e0()+sum((f_1136(i_1227) if f_1138(i_1227)==0 else (min(f_1136(i_1227),0)*exp((-(f_1138(i_1227)*(((real(10000)*real(10000))/2)-dd(0,0,0,f_1140(i_1227),f_1142(i_1227),f_1144(i_1227)))))))) for i_1227 in range(NP())))))) # far
assert ((0<=real(10000)) and (o3(36,0,0,0,real(10000))<1000000)) # o3
assert ((0<=real(10000)) and (o4(36,0,0,0,real(10000))<1000000)) # o4
EN = sum(sum(((ZN(i_1229)*ZN(i_1228))/sqrt(dd(CX(i_1229),CY(i_1229),CZ(i_1229),CX(i_1228),CY(i_1228),CZ(i_1228)))) for i_1229 in range(i_1228)) for i_1228 in range(6))
@table(NH(),NH())
def f_1230(a_1231:Nat,a_1232:Nat)->Real:
    return mc(real(1),pos(hq(a_1231,0)),hq(a_1231,1),hq(a_1231,2),hq(a_1231,3),real(1),pos(hq(a_1232,0)),hq(a_1232,1),hq(a_1232,2),hq(a_1232,3))
@table(NH(),NH())
def f_1233(a_1234:Nat,a_1235:Nat)->Real:
    return (pos(hq(a_1234,0))+pos(hq(a_1235,0)))
@table(NH(),NH())
def f_1236(a_1237:Nat,a_1238:Nat)->Real:
    return mx(pos(hq(a_1237,0)),hq(a_1237,1),pos(hq(a_1238,0)),hq(a_1238,1))
@table(NH(),NH())
def f_1239(a_1240:Nat,a_1241:Nat)->Real:
    return mx(pos(hq(a_1240,0)),hq(a_1240,2),pos(hq(a_1241,0)),hq(a_1241,2))
@table(NH(),NH())
def f_1242(a_1243:Nat,a_1244:Nat)->Real:
    return mx(pos(hq(a_1243,0)),hq(a_1243,3),pos(hq(a_1244,0)),hq(a_1244,3))
@table(NH(),NH())
def f_1245(a_1246:Nat,a_1247:Nat)->Real:
    return (f_1230(a_1246,a_1247)*vol(f_1233(a_1246,a_1247)))
@table(14,14)
def f_1248(a_1249:Nat,a_1250:Nat)->Real:
    return sum(sum(((hC(a_1249,i_1251)*f_1245(i_1251,i_1252))*hC(a_1250,i_1252)) for i_1252 in range(NH())) for i_1251 in range(NH()))
@table(14,14)
def gu(a_1253:Nat,a_1254:Nat)->Real:
    return ((real(1) if a_1253==a_1254 else 0)-sum(((sum((f_1248(a_1253,i_1256)*gu(i_1255,i_1256)) for i_1256 in range(14))/sum(sum(((gu(i_1255,i_1257)*f_1248(i_1257,i_1258))*gu(i_1255,i_1258)) for i_1258 in range(14)) for i_1257 in range(14)))*gu(i_1255,a_1254)) for i_1255 in range(a_1253)))
@table(14)
def f_1259(a_1260:Nat)->Real:
    return sum(sum(((gu(a_1260,i_1261)*f_1248(i_1261,i_1262))*gu(a_1260,i_1262)) for i_1262 in range(14)) for i_1261 in range(14))
assert all(0<f_1259(i_1263) for i_1263 in range(14)) # gs
@table(14,NH())
def f_1264(a_1265:Nat,a_1266:Nat)->Real:
    return sum(((gu(a_1265,i_1267)/sqrt(f_1259(a_1265)))*hC(i_1267,a_1266)) for i_1267 in range(14))
@table(NH(),NH())
def f_1268(a_1269:Nat,a_1270:Nat)->Real:
    return sum((f_1264(i_1271,a_1269)*f_1264(i_1271,a_1270)) for i_1271 in range(14))
v_1272 = 1/1000000
def f_1273(a_1274:Real)->Real:
    return ((erf(sqrt(a_1274))*sqrt((PI/(4*a_1274)))) if v_1272<a_1274 else boys(0,a_1274))
def f_1275(a_1276:Nat,a_1277:Nat,a_1278:Nat,a_1279:Nat)->Real:
    v_1280 = ((f_1233(a_1276,a_1277)*f_1233(a_1278,a_1279))/(f_1233(a_1276,a_1277)+f_1233(a_1278,a_1279)))
    return ((f_1245(a_1276,a_1277)*f_1245(a_1278,a_1279))*(sqrt(v_1280)*f_1273((v_1280*dd(f_1236(a_1278,a_1279),f_1239(a_1278,a_1279),f_1242(a_1278,a_1279),f_1236(a_1276,a_1277),f_1239(a_1276,a_1277),f_1242(a_1276,a_1277))))))
def f_1281(a_1282:Nat,a_1283:Nat,a_1284:Nat,a_1285:Nat)->Real:
    return (0 if a_1282<a_1284 else ((f_6(a_1282,a_1284)*(((2*f_1268(a_1282,a_1283))*f_1268(a_1284,a_1285))-(((f_1268(a_1282,a_1284)*f_1268(a_1283,a_1285))+(f_1268(a_1282,a_1285)*f_1268(a_1283,a_1284)))/2)))*f_1275(a_1282,a_1283,a_1284,a_1285)))
assert show((((sum(sum((f_1268(i_1286,i_1287)*(((6*pos(hq(i_1286,0)))-(((4*pos(hq(i_1286,0)))*pos(hq(i_1286,0)))*(dd(f_1236(i_1286,i_1287),f_1239(i_1286,i_1287),f_1242(i_1286,i_1287),hq(i_1286,1),hq(i_1286,2),hq(i_1286,3))+(3/(2*f_1233(i_1286,i_1287))))))*f_1245(i_1286,i_1287))) for i_1287 in range(NH())) for i_1286 in range(NH()))-(2*sum(sum((f_1268(i_1288,i_1289)*sum((ZN(i_1290)*(f_1230(i_1288,i_1289)*(((2*PI)/f_1233(i_1288,i_1289))*boys(0,(f_1233(i_1288,i_1289)*dd(CX(i_1290),CY(i_1290),CZ(i_1290),f_1236(i_1288,i_1289),f_1239(i_1288,i_1289),f_1242(i_1288,i_1289))))))) for i_1290 in range(7))) for i_1289 in range(NH())) for i_1288 in range(NH()))))+((2/sqrt(PI))*sum((sum((f_1281(i_1291,i_1291,i_1292,i_1292)+(2*sum(f_1281(i_1291,i_1291,i_1292,i_1293) for i_1293 in range(i_1292)))) for i_1292 in range(NH()))+(2*sum(sum((f_1281(i_1291,i_1294,i_1295,i_1295)+(2*sum(f_1281(i_1291,i_1294,i_1295,i_1296) for i_1296 in range(i_1295)))) for i_1295 in range(NH())) for i_1294 in range(i_1291)))) for i_1291 in range(NH()))))+EN))<-352.4564 # up
v_1297 = vol(1)
def f_1298(a_1299:Real,a_1300:Real)->Real:
    return ((a_1299*sqrt(a_1299))*exp((a_1300*a_1299)))
v_1301 = real(1)
def f_1302(a_1303:Real,a_1304:Real,a_1305:Real,a_1306:Real,a_1307:Real)->Real:
    @table(7)
    def f_1308(a_1309:Nat)->Real:
        return ((-a_1304)*dd(a_1305,a_1306,a_1307,CX(a_1309),CY(a_1309),CZ(a_1309)))
    v_1310 = (a_1303*v_1297)
    return (v_1310*sum((uc(i_1311)*f_1298((v_1301/(a_1304+f_1107(i_1311))),(f_1107(i_1311)*f_1308(uA(i_1311))))) for i_1311 in range(NU())))
@table(NU(),NU())
def f_1312(a_1313:Nat,a_1314:Nat)->Real:
    return real(kp(a_1313,a_1314))
def f_1315(a_1316:Nat,a_1317:Real,a_1318:Real,a_1319:Real,a_1320:Real,a_1321:Real)->Real:
    @table(7)
    def f_1322(a_1323:Nat)->Real:
        return ((-a_1318)*dd(a_1319,a_1320,a_1321,CX(a_1323),CY(a_1323),CZ(a_1323)))
    v_1324 = (a_1317*v_1297)
    return (v_1324*sum((0 if kp(a_1316,i_1325)==0 else (f_1312(a_1316,i_1325)*(uc(i_1325)*f_1298((v_1301/(a_1318+f_1107(i_1325))),(f_1107(i_1325)*f_1322(uA(i_1325))))))) for i_1325 in range(NU())))
v_1328 = show(sum(sum((abs((f_6(i_1326,i_1327)-kp(i_1326,i_1327)))*abs(mc(f_1105(i_1326),f_1107(i_1326),f_1109(i_1326),f_1111(i_1326),f_1113(i_1326),f_1105(i_1327),f_1107(i_1327),f_1109(i_1327),f_1111(i_1327),f_1113(i_1327)))) for i_1327 in range(NU())) for i_1326 in range(NU())))
@table(NU())
def f_1329(a_1330:Nat)->Real:
    return sum((real(kp(a_1330,i_1331))*abs(uc(i_1331))) for i_1331 in range(NU()))
@table(NT())
def f_1332(a_1333:Nat)->Real:
    return (-(((4*v_1104)*f_301(a_1333))*f_301(a_1333)))
@table(NT(),7)
def f_1334(a_1335:Nat,a_1336:Nat)->Real:
    return (f_1332(a_1335)*dd(CX(a_1336),CY(a_1336),CZ(a_1336),f_303(a_1335),f_305(a_1335),f_307(a_1335)))
def f_1337(a_1338:Nat,a_1339:Nat,a_1340:Real,a_1341:Real,a_1342:Real,a_1343:Real,a_1344:Real)->Real:
    @table(7)
    def f_1345(a_1346:Nat)->Real:
        return ((-a_1341)*dd(a_1342,a_1343,a_1344,CX(a_1346),CY(a_1346),CZ(a_1346)))
    v_1347 = (a_1340*v_1297)
    v_1348 = (abs(nu(a_1338))*abs(nu(a_1339)))
    v_1349 = ((2*e0())+((6*v_1104)*(f_301(a_1338)+f_301(a_1339))))
    v_1350 = ((f_1332(a_1338)*dd(a_1342,a_1343,a_1344,f_303(a_1338),f_305(a_1338),f_307(a_1338)))+(f_1332(a_1339)*dd(a_1342,a_1343,a_1344,f_303(a_1339),f_305(a_1339),f_307(a_1339))))
    v_1351 = (f_1332(a_1338)+f_1332(a_1339))
    v_1352 = 3/2
    @table(7)
    def f_1353(a_1354:Nat)->Real:
        return (f_1334(a_1338,a_1354)+f_1334(a_1339,a_1354))
    @table(7)
    def f_1355(a_1356:Nat)->Real:
        return (v_1349+f_1353(a_1356))
    @table(7)
    def f_1357(a_1358:Nat)->Real:
        return ((a_1341*(v_1350-f_1353(a_1358)))+(v_1351*(v_1352+f_1345(a_1358))))
    @table(7)
    def f_1359(a_1360:Nat)->Real:
        return ((v_1351*a_1341)*f_1345(a_1360))
    def f_1361(a_1362:Nat)->Real:
        v_1363 = (v_1301/(a_1341+f_1107(a_1362)))
        v_1364 = (v_1347*(uc(a_1362)*f_1298(v_1363,(f_1107(a_1362)*f_1345(uA(a_1362))))))
        return ((0 if (abs(v_1364)*f_1329(a_1362))<v_1348 else f_1315(a_1362,mc(a_1340,a_1341,a_1342,a_1343,a_1344,f_1105(a_1362),f_1107(a_1362),f_1109(a_1362),f_1111(a_1362),f_1113(a_1362)),(a_1341+f_1107(a_1362)),mx(a_1341,a_1342,f_1107(a_1362),f_1109(a_1362)),mx(a_1341,a_1343,f_1107(a_1362),f_1111(a_1362)),mx(a_1341,a_1344,f_1107(a_1362),f_1113(a_1362))))-(v_1364*(f_1355(uA(a_1362))+(v_1363*(f_1357(uA(a_1362))-(v_1363*f_1359(uA(a_1362))))))))
    return (sum(f_1361(i_1365) for i_1365 in range(NU()))+(((((e0()+(v_1104*((6*f_301(a_1338))-(((4*f_301(a_1338))*f_301(a_1338))*(dd(a_1342,a_1343,a_1344,f_303(a_1338),f_305(a_1338),f_307(a_1338))+(3/(2*a_1341)))))))*(e0()+(v_1104*((6*f_301(a_1339))-(((4*f_301(a_1339))*f_301(a_1339))*(dd(a_1342,a_1343,a_1344,f_303(a_1339),f_305(a_1339),f_307(a_1339))+(3/(2*a_1341))))))))+((v_1104*v_1104)*(((16*((f_301(a_1338)*f_301(a_1339))**2))*((((3/(2*a_1341))+dd(a_1342,a_1343,a_1344,f_303(a_1338),f_305(a_1338),f_307(a_1338)))+dd(a_1342,a_1343,a_1344,f_303(a_1339),f_305(a_1339),f_307(a_1339)))-dd(f_303(a_1338),f_305(a_1338),f_307(a_1338),f_303(a_1339),f_305(a_1339),f_307(a_1339))))/a_1341)))+v_1328)*(a_1340*vol(a_1341))))
@table(NA(),NA())
def f_1366(a_1367:Nat,a_1368:Nat)->Real:
    return mc(f_299(a_1367),f_301(a_1367),f_303(a_1367),f_305(a_1367),f_307(a_1367),f_299(a_1368),f_301(a_1368),f_303(a_1368),f_305(a_1368),f_307(a_1368))
@table(NA(),NA())
def f_1369(a_1370:Nat,a_1371:Nat)->Real:
    return (f_301(a_1370)+f_301(a_1371))
@table(NA(),NA())
def f_1372(a_1373:Nat,a_1374:Nat)->Real:
    return mx(f_301(a_1373),f_303(a_1373),f_301(a_1374),f_303(a_1374))
@table(NA(),NA())
def f_1375(a_1376:Nat,a_1377:Nat)->Real:
    return mx(f_301(a_1376),f_305(a_1376),f_301(a_1377),f_305(a_1377))
@table(NA(),NA())
def f_1378(a_1379:Nat,a_1380:Nat)->Real:
    return mx(f_301(a_1379),f_307(a_1379),f_301(a_1380),f_307(a_1380))
@table(NT(),NT())
def f_1381(a_1382:Nat,a_1383:Nat)->Real:
    return (f_1302(f_1366(a_1382,a_1383),f_1369(a_1382,a_1383),f_1372(a_1382,a_1383),f_1375(a_1382,a_1383),f_1378(a_1382,a_1383)) if a_1382<=a_1383 else 0)
@table(NT(),NA())
def f_1384(a_1385:Nat,a_1386:Nat)->Real:
    return (sum(f_1302(mc(f_1366(a_1385,a_1386),f_1369(a_1385,a_1386),f_1372(a_1385,a_1386),f_1375(a_1385,a_1386),f_1378(a_1385,a_1386),f_1115(i_1387),f_1117(i_1387),f_1119(i_1387),f_1121(i_1387),f_1123(i_1387)),(f_1369(a_1385,a_1386)+f_1117(i_1387)),mx(f_1369(a_1385,a_1386),f_1372(a_1385,a_1386),f_1117(i_1387),f_1119(i_1387)),mx(f_1369(a_1385,a_1386),f_1375(a_1385,a_1386),f_1117(i_1387),f_1121(i_1387)),mx(f_1369(a_1385,a_1386),f_1378(a_1385,a_1386),f_1117(i_1387),f_1123(i_1387))) for i_1387 in range(4)) if a_1385<=a_1386 else 0)
@table(NT(),NT())
def f_1388(a_1389:Nat,a_1390:Nat)->Real:
    return (sum(f_1337(a_1389,a_1390,mc(f_1366(a_1389,a_1390),f_1369(a_1389,a_1390),f_1372(a_1389,a_1390),f_1375(a_1389,a_1390),f_1378(a_1389,a_1390),f_1115(i_1391),f_1117(i_1391),f_1119(i_1391),f_1121(i_1391),f_1123(i_1391)),(f_1369(a_1389,a_1390)+f_1117(i_1391)),mx(f_1369(a_1389,a_1390),f_1372(a_1389,a_1390),f_1117(i_1391),f_1119(i_1391)),mx(f_1369(a_1389,a_1390),f_1375(a_1389,a_1390),f_1117(i_1391),f_1121(i_1391)),mx(f_1369(a_1389,a_1390),f_1378(a_1389,a_1390),f_1117(i_1391),f_1123(i_1391))) for i_1391 in range(4)) if a_1389<=a_1390 else 0)
def f_1392(a_1393:Nat,a_1394:Real,a_1395:Real,a_1396:Real,a_1397:Real,a_1398:Real)->Real:
    return ((e0()+(v_1104*((6*f_301(a_1393))-(((4*f_301(a_1393))*f_301(a_1393))*(dd(a_1396,a_1397,a_1398,f_303(a_1393),f_305(a_1393),f_307(a_1393))+(3/(2*a_1395)))))))*(a_1394*vol(a_1395)))
@table(NT(),NA())
def f_1399(a_1400:Nat,a_1401:Nat)->Real:
    return (sum(f_1392(a_1400,mc(f_1366(min(a_1400,a_1401),max(a_1400,a_1401)),f_1369(min(a_1400,a_1401),max(a_1400,a_1401)),f_1372(min(a_1400,a_1401),max(a_1400,a_1401)),f_1375(min(a_1400,a_1401),max(a_1400,a_1401)),f_1378(min(a_1400,a_1401),max(a_1400,a_1401)),f_1115(i_1402),f_1117(i_1402),f_1119(i_1402),f_1121(i_1402),f_1123(i_1402)),(f_1369(min(a_1400,a_1401),max(a_1400,a_1401))+f_1117(i_1402)),mx(f_1369(min(a_1400,a_1401),max(a_1400,a_1401)),f_1372(min(a_1400,a_1401),max(a_1400,a_1401)),f_1117(i_1402),f_1119(i_1402)),mx(f_1369(min(a_1400,a_1401),max(a_1400,a_1401)),f_1375(min(a_1400,a_1401),max(a_1400,a_1401)),f_1117(i_1402),f_1121(i_1402)),mx(f_1369(min(a_1400,a_1401),max(a_1400,a_1401)),f_1378(min(a_1400,a_1401),max(a_1400,a_1401)),f_1117(i_1402),f_1123(i_1402))) for i_1402 in range(4))-f_1384(min(a_1400,a_1401),max(a_1400,a_1401)))
@table(NA(),NA())
def f_1403(a_1404:Nat,a_1405:Nat)->Real:
    return sum(ov(f_1366(min(a_1404,a_1405),max(a_1404,a_1405)),f_1369(min(a_1404,a_1405),max(a_1404,a_1405)),f_1372(min(a_1404,a_1405),max(a_1404,a_1405)),f_1375(min(a_1404,a_1405),max(a_1404,a_1405)),f_1378(min(a_1404,a_1405),max(a_1404,a_1405)),f_1115(i_1406),f_1117(i_1406),f_1119(i_1406),f_1121(i_1406),f_1123(i_1406)) for i_1406 in range(4))
@table(NA(),NA())
def f_1407(a_1408:Nat,a_1409:Nat)->Real:
    return (f_1366(min(a_1408,a_1409),max(a_1408,a_1409))*vol(f_1369(min(a_1408,a_1409),max(a_1408,a_1409))))
@table(NK(),NA())
def f_1410(a_1411:Nat,a_1412:Nat)->Real:
    return sum((gc(a_1411,i_1413)*f_1407(a_1412,gi(a_1411,i_1413))) for i_1413 in range(gn(a_1411)))
@table(NK(),NA())
def f_1414(a_1415:Nat,a_1416:Nat)->Real:
    return sum((gc(a_1415,i_1417)*f_1403(a_1416,gi(a_1415,i_1417))) for i_1417 in range(gn(a_1415)))
@table(NK(),NT())
def f_1418(a_1419:Nat,a_1420:Nat)->Real:
    return CC(a_1420,a_1419)
@table(NK(),NK())
def f_1421(a_1422:Nat,a_1423:Nat)->Real:
    return ((real(1) if a_1422==a_1423 else 0)-sum((f_1410(a_1422,i_1424)*f_1418(a_1423,i_1424)) for i_1424 in range(NT())))
@table(NT(),NT())
def f_1425(a_1426:Nat,a_1427:Nat)->Real:
    return (((f_1392(a_1426,f_1366(min(a_1426,a_1427),max(a_1426,a_1427)),f_1369(min(a_1426,a_1427),max(a_1426,a_1427)),f_1372(min(a_1426,a_1427),max(a_1426,a_1427)),f_1375(min(a_1426,a_1427),max(a_1426,a_1427)),f_1378(min(a_1426,a_1427),max(a_1426,a_1427)))-f_1381(min(a_1426,a_1427),max(a_1426,a_1427)))-f_1388(min(a_1426,a_1427),max(a_1426,a_1427)))-((((real(NT())*4)*NU())*(abs(nu(a_1426))**2)) if a_1426==a_1427 else 0))
@table(NK(),NT())
def f_1428(a_1429:Nat,a_1430:Nat)->Real:
    return sum((f_1425(a_1430,i_1431)*f_1418(a_1429,i_1431)) for i_1431 in range(NT()))
@table(NT(),NK())
def f_1432(a_1433:Nat,a_1434:Nat)->Real:
    return (2*sum((gc(a_1434,i_1435)*f_1399(a_1433,gi(a_1434,i_1435))) for i_1435 in range(gn(a_1434))))
@table(NK(),NT())
def f_1436(a_1437:Nat,a_1438:Nat)->Real:
    return sum((f_1432(a_1438,i_1439)*RM(i_1439,a_1437)) for i_1439 in range(NK()))
@table(NK(),NK())
def f_1440(a_1441:Nat,a_1442:Nat)->Real:
    return sum((gc(a_1441,i_1443)*f_1414(a_1442,gi(a_1441,i_1443))) for i_1443 in range(gn(a_1441)))
@table(NK(),NK())
def f_1444(a_1445:Nat,a_1446:Nat)->Real:
    return sum((f_1440(a_1446,i_1447)*RM(i_1447,a_1445)) for i_1447 in range(NK()))
@table(NP())
def f_1448(a_1449:Nat)->Real:
    return ((((2*v_1104)*pw(a_1449))*f_301(gi(a_1449,0)))/vol(f_301(gi(a_1449,0))))
@table(NK(),NK())
def f_1450(a_1451:Nat,a_1452:Nat)->Real:
    return ((((((sum((f_1418(a_1451,i_1453)*f_1428(a_1452,i_1453)) for i_1453 in range(NT()))+sum(((2*RM(i_1454,a_1451))*f_1421(i_1454,a_1452)) for i_1454 in range(NK())))-sum(((f_1448(i_1455)*f_1421(i_1455,a_1451))*f_1421(i_1455,a_1452)) for i_1455 in range(NP())))+sum((f_1418(a_1451,i_1456)*f_1436(a_1452,i_1456)) for i_1456 in range(NT())))-sum((RM(i_1457,a_1451)*f_1444(a_1452,i_1457)) for i_1457 in range(NK())))+sum((sum(((2*(real(1) if a_1451==(oi(i_1458)+i_1459) else 0))*(real(1) if a_1452==((oi(i_1458)+no(i_1458))+i_1459) else 0)) for i_1459 in range(no(i_1458)))+sum(((real(1) if a_1451==(oi(i_1458)+i_1460) else 0)*sum((AA(i_1458,i_1460,i_1461)*(real(1) if a_1452==(oi(i_1458)+i_1461) else 0)) for i_1461 in range(no(i_1458)))) for i_1460 in range(no(i_1458)))) for i_1458 in range(3)))+sum(((1*VV(i_1462,a_1451))*VV(i_1462,a_1452)) for i_1462 in range(NV())))
@table(NK(),NK())
def f_1463(a_1464:Nat,a_1465:Nat)->Real:
    return sum((gc(a_1464,i_1466)*f_1410(a_1465,gi(a_1464,i_1466))) for i_1466 in range(gn(a_1464)))
assert -375.5972<=show((((EN-v_298)-(sum(sum(sum(ZZ(i_1467,i_1468,i_1469) for i_1469 in range(no(i_1467))) for i_1468 in range(no(i_1467))) for i_1467 in range(3))+sum((2*sum(sum(((VV(i_1470,i_1471)*f_1463(i_1471,i_1472))*VV(i_1470,i_1472)) for i_1472 in range(NK())) for i_1471 in range(NK()))) for i_1470 in range(NV()))))-(28*((e0()+sum(kk(i_1473) for i_1473 in range(7)))+sum((2*sum(ep(i_1474,i_1475) for i_1475 in range(no(i_1474)))) for i_1474 in range(3)))))) # fin
assert psd(NK(),lambda i_1476,i_1477:f_1450(i_1476,i_1477)) # psd
```

The certificate's arrays, by value or by size: lb: 19; lw: 19; dc: 12 × 7 × 6; da: 12 × 7 × 6; tc: 12 × 7 × 5; ta: 12 × 7 × 5; hc: 7 × 6 × 5; ha: 7 × 6 × 5; cc: 7 × 6 × 5; ca: 7 × 6 × 5; vc: 3 × 40; va: 3 × 40; lay: 3 × 40; sh: 3 × 6; sv = [[0.65, 0.65, 0.65, 0.0, 0.0, 0.0], [3.0, 3.0, 3.0, 3.0, 3.0, 0.0], [1.0, 1.0, 1.0, 1.0, 1.0, 1.0]]; top: 3 × 6; tl: 3 × 6; LL: 3 × 5 × 5; BB: 3 × 5 × 5; AA: 3 × 5 × 5; ZZ: 3 × 5 × 5; EE: 3 × 5 × 5 × 5 × 5; ep: 3 × 5; Tc: 3 × 5 × 48; Ta: 3 × 48; nv = [6, 22, 30]; no = [1, 5, 5]; ml = [3, 4, 6]; oi = [360, 362, 372]; fl = [1.0, 1.0, 1.0, 1.0, 1.0, 1.0, 1.0, 1.0, 0.004, 0.004, 0.004, 0.004]; tol: 19; RR = [4.0, 1.2, 1.9]; uc: 84; ua: 84; uA: 84; kk: 7; qq: 7; e0 = 0.15681559267544423; oc = [14.285714285714285, -14.251466760393132, -13.104872638852003, -13.716049789079154]; oq: 4 × 4; pq: 1203 × 4; gc: 400 × 684; gi: 400 × 684; gn: 400; pw: 360; rr: 720; nu: 684; CC: 684 × 400; RM: 400 × 400; VV: 417 × 400; hq: 88 × 4; hC: 14 × 88; NU = 84; kp: 84 × 84; NT = 684; NA = 1203; NK = 400; NP = 360; NV = 417; NH = 88; NF = 48.

The calls to `show` printed:

```text
[213.0899258131609315381091 +/- 2.24e-23]
[5.651388367454075558459698e-10 +/- 4.08e-35]
[1.859187701106892816070096e-8 +/- 4.89e-31]
[2.962999818372381911437288e-10 +/- 1.03e-31]
[8.486705621888116766569924e-13 +/- 9.57e-29]
[8.489035502622627856089577e-13 +/- 9.57e-29]
[8.490570133333577151275165e-13 +/- 9.57e-29]
[8.035048909406896301795743e-8 +/- 5.04e-22]
[3.126638095014826793710714e-8 +/- 1.72e-23]
[2.008946663067656639011572e-6 +/- 4.33e-20]
[2.009375542319422368510032e-6 +/- 4.33e-20]
[2.009658030096586136289280e-6 +/- 4.33e-20]
[-352.4564365641849230594989 +/- 3.64e-21]
[3.446896017315553322244442e-5 +/- 6.58e-31]
[-375.5971499029908019324271 +/- 2.79e-23]
```

## Proof

Comments that start with `-->` or `/->` are Lean's own output: what is new in the first goal and its hypotheses before the next tactic, apart from very long entries. In them, … is a subterm that hasn't changed since that goal or hypothesis was last shown.

```lean
noncomputable section
open MeasureTheory Finset Real
section
variable {V : Type} [NormedAddCommGroup V] {f g : V → ℝ}
@[fun_prop] def Tm (f : V → ℝ) : Prop := Continuous f ∧ ∃ (n : ℕ) (C : ℝ), 0 ≤ C ∧ ∀ x, |f x| ≤ C * (1+‖x‖)^n
@[fun_prop] def Dec (f : V → ℝ) : Prop := Continuous f ∧ ∀ n : ℕ, ∃ C : ℝ, ∀ x, |f x| * (1+‖x‖)^n ≤ C
lemma Dec.bd (h : Dec f) : ∃ C, ∀ x, |f x| ≤ C := by simpa using h.2 0
lemma Tm.of_bd (h : Continuous f) (C : ℝ) (b : ∀ x, |f x| ≤ C) : Tm f :=
  ⟨h, 0, C, (abs_nonneg _).trans (b 0), by simpa⟩
@[fun_prop] lemma Dec.tm (h : Dec f) : Tm f := h.bd.elim (Tm.of_bd h.1)
@[fun_prop] lemma Tm.const (c : ℝ) : Tm (fun _ : V => c) := .of_bd continuous_const _ fun _ => le_rfl
@[fun_prop] lemma Tm.mul (h : Tm f) (k : Tm g) : Tm (fun x => f x * g x) := …  -- left out, as it's much like another proof
@[fun_prop] lemma Tm.add (h : Tm f) (k : Tm g) : Tm (fun x => f x + g x) := …  -- left out, as it's much like another proof
@[fun_prop] lemma Tm.neg (h : Tm f) : Tm (fun x => -f x) := by simpa using (Tm.const (-1)).mul h
@[fun_prop] lemma Tm.sub (h : Tm f) (k : Tm g) : Tm (fun x => f x - g x) := by simpa [sub_eq_add_neg] using h.add k.neg
@[fun_prop] lemma Tm.sq (h : Tm f) : Tm (fun x => f x ^ 2) := by simpa [pow_two] using h.mul h
@[fun_prop] lemma Tm.sum {ι : Type} (s : Finset ι) {f : ι → V → ℝ} (h : ∀ i, Tm (f i)) : Tm (fun x => ∑ i ∈ s, f i x) := …  -- left out, as it's much like another proof
@[fun_prop] lemma Dec.mul (h : Dec f) (k : Tm g) : Dec (fun x => f x * g x) := …  -- left out, as it's much like another proof
@[fun_prop] lemma Dec.mul' (h : Tm f) (k : Dec g) : Dec (fun x => f x * g x) := by simpa [mul_comm] using k.mul h
@[fun_prop] lemma Dec.add (h : Dec f) (k : Dec g) : Dec (fun x => f x + g x) := …  -- left out, as it's much like another proof
@[fun_prop] lemma Dec.neg (h : Dec f) : Dec (fun x => -f x) := by simpa using h.mul (.const (-1))
@[fun_prop] lemma Dec.sub (h : Dec f) (k : Dec g) : Dec (fun x => f x - g x) := by simpa [sub_eq_add_neg] using h.add k.neg
@[fun_prop] lemma Dec.sq (h : Dec f) : Dec (fun x => f x ^ 2) := by simpa [pow_two] using h.mul h.tm
@[fun_prop] lemma Dec.sum {ι : Type} (s : Finset ι) {f : ι → V → ℝ} (h : ∀ i, Dec (f i)) : Dec (fun x => ∑ i ∈ s, f i x) := by
  induction s using Finset.cons_induction with
  --> ⊢ Dec fun x => ∑ i ∈ ∅, f i x
  | empty => exact ⟨by simpa using continuous_const, fun n => ⟨0, by simp⟩⟩
  --> a : ι;  h✝ : a ∉ s;  k : Dec fun x => ∑ i ∈ s, f i x  ⊢ Dec fun x => ∑ i ∈ cons a s h✝, f i x
  | cons a s _ k => simpa only [sum_cons] using (h a).add k
lemma Dec.ten (h : Dec f) (k : Dec g) : Dec (fun p : V × V => f p.1 * g p.2) := by
  refine ⟨h.1.fst'.mul k.1.snd', fun n => ?_⟩
  --> n : ℕ  ⊢ ∃ C, ∀ (x : V × V), |(fun p => f p.1 * g p.2) x| * (1 + ‖x‖) ^ n ≤ C
  obtain ⟨C, h⟩ := h.2 n; obtain ⟨D, k⟩ := k.2 n
  --> C : ℝ;  h : ∀ (x : V), |f x| * (1 + ‖x‖) ^ n ≤ C;  D : ℝ;  k : ∀ (x : V), |g x| * (1 + ‖x‖) ^ n ≤ D
  refine ⟨C*D, fun x => le_trans ?_ (mul_le_mul (h x.1) (k x.2) (by positivity) (le_trans (by positivity) (h 0)))⟩
  --> x : V × V
  --> ⊢ |(fun p => f p.1 * g p.2) x| * (1 + ‖x‖) ^ n ≤ |f x.1| * (1 + ‖x.1‖) ^ n * (|g x.2| * (1 + ‖x.2‖) ^ n)
  rw [mul_mul_mul_comm, ← mul_pow, abs_mul]; gcongr
  --> ⊢ 1 + ‖x‖ ≤ (1 + ‖x.1‖) * (1 + ‖x.2‖)
  have : ‖x‖ ≤ ‖x.1‖ + ‖x.2‖ := by simp [Prod.norm_def]
  nlinarith [mul_nonneg (norm_nonneg x.1) (norm_nonneg x.2)]
lemma Dec.cmp {W : Type} [NormedAddCommGroup W] (h : Dec f) (u : W → V) (c : Continuous u) (b : ∀ x, ‖x‖ ≤ ‖u x‖) : Dec (fun x => f (u x)) :=
  ⟨h.1.comp c, fun n => (h.2 n).imp fun C h x => le_trans (by gcongr; exact b x) (h (u x))⟩
lemma Dec.l {f : V × V → ℝ} (h : Dec f) (y : V) : Dec fun x => f (x,y) := h.cmp _ (by fun_prop) (by simp [Prod.norm_def])
lemma Dec.sw {f : V × V → ℝ} (h : Dec f) : Dec fun x : V × V => f x.swap := h.cmp _ (by fun_prop) (by simp [Prod.norm_def, le_total])

-- Left out here: 15 repetitive declarations (int, iadd, isub, …, zero).
end
section
variable {X : Type} [MeasureSpace X] {f g : X → ℝ} {a b : ℝ}
lemma HI.bil {ι κ : Type} (s : Finset ι) (t : Finset κ) (w : X → ℝ) (f : ι → X → ℝ) (g : κ → X → ℝ) {M : ι → κ → ℝ} (c : ι → ℝ) (d : κ → ℝ)
    (h : ∀ i j, HI (fun x => w x * (f i x * g j x)) (M i j)) :
    HI (fun x => w x * ((∑ i ∈ s, c i * f i x) * ∑ j ∈ t, d j * g j x)) (∑ i ∈ s, ∑ j ∈ t, c i * M i j * d j) :=
  (HI.sm s fun i => .sm t fun j => (h i j).mul (c i * d j)).to
    (fun x => by rw [sum_mul_sum]; simp only [mul_sum]; congr! 2; ring) (by congr! 2; /-> x✝¹ : ι;  a✝¹ : x✝¹ ∈ s;  x✝ : κ;  a✝ : x✝ ∈ t  ⊢ c x✝¹ * d x✝ * M x✝¹ x✝ = c x✝¹ * M x✝¹ x✝ * d x✝ -/ ring)
lemma HI.bil1 {ι κ : Type} (s : Finset ι) (t : Finset κ) (f : ι → X → ℝ) (g : κ → X → ℝ) {M : ι → κ → ℝ} (c : ι → ℝ) (d : κ → ℝ)
    (h : ∀ i j, HI (fun x => (f i x * g j x)) (M i j)) :
    HI (fun x => ((∑ i ∈ s, c i * f i x) * ∑ j ∈ t, d j * g j x)) (∑ i ∈ s, ∑ j ∈ t, c i * M i j * d j) := by
  simpa using HI.bil s t (fun _ => 1) f g (M := M) c d (by simpa)
end
macro "hi% " f:term : term => `(HI.of (Dec.int (f := $f) (by fun_prop)))
macro "sring" : tactic => `(tactic| ((repeat (refine Finset.sum_congr rfl fun _ _ => ?_)); (try dsimp only); ring))
lemma sum_dm (m n : ℕ) (f : ℕ → ℕ → ℝ) : ∑ k ∈ range (m*n), f (k/n) (k%n) = ∑ i ∈ range m, ∑ j ∈ range n, f i j := by
  simp only [sum_range]; rw [← Fintype.sum_prod_type', ← finProdFinEquiv.symm.sum_comp]; rfl
def tri (n : ℕ) (f : ℕ → ℕ → ℝ) : ℝ := ∑ i ∈ range n, (f i i + 2 * ∑ j ∈ range i, f i j)
lemma tri_eq (n : ℕ) (f : ℕ → ℕ → ℝ) (h : ∀ i j, f i j = f j i) : tri n f = ∑ i ∈ range n, ∑ j ∈ range n, f i j := by
  unfold tri
  --> ⊢ ∑ i ∈ range n, (f i i + 2 * ∑ j ∈ range i, f i j) = ∑ i ∈ range n, ∑ j ∈ range n, f i j
  induction n with
  --> ⊢ ∑ i ∈ range 0, (f i i + 2 * ∑ j ∈ range i, f i j) = ∑ i ∈ range 0, ∑ j ∈ range 0, f i j
  | zero => simp
  --> k : ∑ i ∈ range n, (f i i + 2 * ∑ j ∈ range i, f i j) = ∑ i ∈ range n, ∑ j ∈ range n, f i j
  --> ⊢ ∑ i ∈ range (n + 1), (f i i + 2 * ∑ j ∈ range i, f i j) = ∑ i ∈ range (n + 1), ∑ j ∈ range (n + 1), f i j
  | succ n k => rw [sum_range_succ, k]; simp only [sum_range_succ, sum_add_distrib, h n]; /-> ⊢ ∑ i ∈ range n, ∑ j ∈ range n, f i j + (f n n + 2 * ∑ x ∈ range n, f x n) = ∑ i ∈ range n, ∑ j ∈ range n, f i j + ∑ x ∈ range n, f x n + (∑ x ∈ range n, f x n + f n n) -/ ring
structure Ga where (c a x y z : ℝ)
lemma dd_eq (x y z X Y W : ℝ) : Numerics.dd x y z X Y W = (x-X)^2+(y-Y)^2+(z-W)^2 := by simp only [Numerics.dd]; /-> ⊢ (x - X) * (x - X) + (y - Y) * (y - Y) + (z - W) * (z - W) = (x - X) ^ 2 + (y - Y) ^ 2 + (z - W) ^ 2 -/ ring
lemma dd_nn (x y z X Y W : ℝ) : 0 ≤ Numerics.dd x y z X Y W := by rw [dd_eq]; /-> ⊢ 0 ≤ (x - X) ^ 2 + (y - Y) ^ 2 + (z - W) ^ 2 -/ positivity
lemma vol_eq (a : ℝ) : Numerics.vol a = π/a * √(π/a) := rfl
lemma vol_pos {a : ℝ} (h : 0 < a) : 0 < Numerics.vol a := by rw [vol_eq]; positivity
lemma nsq (p q : Space) : ‖p-q‖^2 = Numerics.dd (p 0) (p 1) (p 2) (q 0) (q 1) (q 2) := by
  simp [EuclideanSpace.norm_sq_eq, Fin.sum_univ_three, dd_eq]
def gau (b : ℝ) (p : Space) : Ga := ⟨1, b, p 0, p 1, p 2⟩
namespace Ga
open Numerics
variable (g h : Ga)
def ctr : Space := !₂[g.x,g.y,g.z]
def r2 (p : Space) := dd (p 0) (p 1) (p 2) g.x g.y g.z
def d2 := dd g.x g.y g.z h.x h.y h.z
def ev (p : Space) := g.c * exp (-(g.a * g.r2 p))
def mul : Ga := ⟨mc g.c g.a g.x g.y g.z h.c h.a h.x h.y h.z, g.a+h.a, mx g.a g.x h.a h.x, mx g.a g.y h.a h.y, mx g.a g.z h.a h.z⟩
def sm (c : ℝ) : Ga := ⟨c*g.c, g.a, g.x, g.y, g.z⟩
def cv (b : ℝ) : Ga := ⟨g.c*vol (g.a+b), g.a*b/(g.a+b), g.x, g.y, g.z⟩
def tot := g.c * vol g.a
def ip := ov g.c g.a g.x g.y g.z h.c h.a h.x h.y h.z
lemma r2_eq (p) : g.r2 p = ‖p-g.ctr‖^2 := by rw [nsq]; /-> ⊢ g.r2 p = dd (p.ofLp 0) (p.ofLp 1) (p.ofLp 2) (g.ctr.ofLp 0) (g.ctr.ofLp 1) (g.ctr.ofLp 2) -/ rfl
@[simp] lemma ev_sm (c p) : (g.sm c).ev p = c * g.ev p := mul_assoc _ _ _
@[fun_prop] lemma cont : Continuous g.ev := by unfold ev; simp only [r2_eq]; /-> ⊢ Continuous fun p => g.c * rexp (-(g.a * ‖p - g.ctr‖ ^ 2)) -/ fun_prop
variable {g h}
lemma ev_mul (k : 0 < g.a + h.a) (p) : (g.mul h).ev p = g.ev p * h.ev p := by
  simp only [ev, mul, mc, mx, r2, dd_eq]
  rw [mul_mul_mul_comm, mul_assoc, ← exp_add, ← exp_add]; congr 2; field_simp; /-> ⊢ -(g.a * h.a * ((g.x - h.x) ^ 2 + (g.y - h.y) ^ 2 + (g.z - h.z) ^ 2)) + -(((g.a + h.a) * p.ofLp 0 - (g.a * g.x + h.a * h.x)) ^ 2 + ((g.a + h.a) * p.ofLp 1 - (g.a * g.y + h.a * h.y)) ^ 2 + ((g.a + h.a) * p.ofLp 2 - (g.a * g.z + h.a * h.z)) ^ 2) = (g.a + h.a) * (-(g.a * ((p.ofLp 0 - g.x) ^ 2 + (p.ofLp 1 - g.y) ^ 2 + (p.ofLp 2 - g.z) ^ 2)) + -(h.a * ((p.ofLp 0 - h.x) ^ 2 + (p.ofLp 1 - h.y) ^ 2 + (p.ofLp 2 - h.z) ^ 2))) -/ ring
lemma bd (k : 0 ≤ g.a) (p) : |g.ev p| ≤ |g.c| := by
  rw [ev, abs_mul, abs_exp, r2_eq]; /-> ⊢ |g.c| * rexp (-(g.a * ‖p - g.ctr‖ ^ 2)) ≤ |g.c| -/ exact mul_le_of_le_one_right (abs_nonneg _) (exp_le_one_iff.2 (neg_nonpos.2 (by positivity)))
lemma tm (k : 0 ≤ g.a) : Tm g.ev := .of_bd g.cont _ (bd k)
lemma dec (k : 0 < g.a) : Dec g.ev := by
  refine ⟨g.cont, fun n => ⟨|g.c| * exp (n*‖g.ctr‖ + g.a*(n/g.a/2)^2), fun p => ?_⟩⟩
  --> n : ℕ;  p : Space
  --> ⊢ |g.ev p| * (1 + ‖p‖) ^ n ≤ |g.c| * rexp (↑n * ‖g.ctr‖ + g.a * (↑n / g.a / 2) ^ 2)
  rw [ev, abs_mul, abs_exp, r2_eq, mul_assoc]; gcongr
  --> ⊢ rexp (-(g.a * ‖p - g.ctr‖ ^ 2)) * (1 + ‖p‖) ^ n ≤ rexp (↑n * ‖g.ctr‖ + g.a * (↑n / g.a / 2) ^ 2)
  calc _ ≤ exp (-(g.a*‖p-g.ctr‖^2)) * exp ‖p‖ ^ n := by gcongr; /-> ⊢ 1 + ‖p‖ ≤ rexp ‖p‖ -/ linarith [add_one_le_exp ‖p‖]
    _ ≤ _ := by
      rw [← exp_nat_mul, ← exp_add, exp_le_exp]
      --> ⊢ -(g.a * ‖p - g.ctr‖ ^ 2) + ↑n * ‖p‖ ≤ ↑n * ‖g.ctr‖ + g.a * (↑n / g.a / 2) ^ 2
      have : g.a*(‖p-g.ctr‖-n/g.a/2)^2 = g.a*‖p-g.ctr‖^2 - n*‖p-g.ctr‖+g.a*(n/g.a/2)^2 := by field_simp; /-> ⊢ (g.a * ‖p - g.ctr‖ * 2 - ↑n) ^ 2 = g.a * ‖p - g.ctr‖ * 2 ^ 2 * (g.a * ‖p - g.ctr‖ - ↑n) + ↑n ^ 2 -/ ring
      nlinarith [mul_nonneg k.le (sq_nonneg (‖p-g.ctr‖-n/g.a/2)), mul_le_mul_of_nonneg_left (norm_sub_norm_le p g.ctr) (Nat.cast_nonneg (α := ℝ) n)]
lemma hi (k : 0 < g.a) : HI g.ev g.tot := by
  refine ⟨(dec k).int, ?_⟩
  --> ⊢ ∫ (x : Space), g.ev x = g.tot
  simp only [ev, r2_eq, integral_const_mul, ← neg_mul]
  --> ⊢ g.c * ∫ (a : Space), rexp (-g.a * ‖a - g.ctr‖ ^ 2) = g.tot
  rw [integral_sub_right_eq_self (fun p : Space => exp (-g.a*‖p‖^2)), GaussianFourier.integral_rexp_neg_mul_sq_norm k, tot, vol_eq, sqrt_eq_rpow, ← rpow_one_add' (by positivity) (by norm_num)]
  --> ⊢ g.c * (π / g.a) ^ (↑(Module.finrank ℝ Space) / 2) = g.c * (π / g.a) ^ (1 + 1 / 2)
  norm_num
lemma ip_eq : g.ip h = (g.mul h).tot := by
  unfold ip ov; split_ifs with k
  --> k : g.c = 0 ∨ h.c = 0  ⊢ 0 = (g.mul h).tot
  · rcases k with k | k <;> simp [tot, mul, mc, k]
  --> k : ¬(g.c = 0 ∨ h.c = 0)
  --> ⊢ mc g.c g.a g.x g.y g.z h.c h.a h.x h.y h.z * vol (g.a + h.a) = (g.mul h).tot
  · rfl
lemma hip (k : 0 < g.a+h.a) : HI (fun p => g.ev p * h.ev p) (g.ip h) := (hi (g := g.mul h) k).to (ev_mul k) ip_eq.symm
lemma ip_comm (k : 0 < g.a+h.a) : g.ip h = h.ip g := by
  rw [← (hip k).2, ← (hip (by linarith)).2]; /-> ⊢ ∫ (x : Space), g.ev x * h.ev x = ∫ (x : Space), h.ev x * g.ev x -/ simp only [mul_comm]
lemma hcv {b : ℝ} (k : 0 < g.a+b) (x) : HI (fun p => g.ev p * (gau b x).ev p) ((g.cv b).ev x) := by
  refine (hip (h := gau b x) k).to (fun _ => rfl) ?_
  --> ⊢ g.ip (gau b x) = (g.cv b).ev x
  simp only [ip_eq, tot, mul, mc, gau, cv, ev, r2, dd_eq, sub_sq_comm g.x, sub_sq_comm g.y, sub_sq_comm g.z]; /-> ⊢ g.c * 1 * rexp (-(g.a * b / (g.a + b) * ((x.ofLp 0 - g.x) ^ 2 + (x.ofLp 1 - g.y) ^ 2 + (x.ofLp 2 - g.z) ^ 2))) * vol (g.a + b) = g.c * vol (g.a + b) * rexp (-(g.a * b / (g.a + b) * ((x.ofLp 0 - g.x) ^ 2 + (x.ofLp 1 - g.y) ^ 2 + (x.ofLp 2 - g.z) ^ 2))) -/ ring
lemma cv_pos {b : ℝ} (k : 0 < g.a) (l : 0 < b) : 0 < (g.cv b).a := by simp only [cv]; /-> ⊢ 0 < g.a * b / (g.a + b) -/ positivity
end Ga
lemma gau_ev (b x p) : (gau b x).ev p = exp (-(b*‖p-x‖^2)) := by rw [nsq]; /-> ⊢ (gau b x).ev p = rexp (-(b * Numerics.dd (p.ofLp 0) (p.ofLp 1) (p.ofLp 2) (x.ofLp 0) (x.ofLp 1) (x.ofLp 2))) -/ exact one_mul _
structure Mix where
  n : ℕ
  g : ℕ → Ga
def Ga.ite (p : Prop) [Decidable p] (g h : Ga) : Ga := ⟨if p then g.c else h.c, if p then g.a else h.a, if p then g.x else h.x, if p then g.y else h.y, if p then g.z else h.z⟩
lemma Ga.ite_eq (p : Prop) [Decidable p] (g h : Ga) : Ga.ite p g h = if p then g else h := by unfold Ga.ite; /-> ⊢ { c := if p then g.c else h.c, a := if p then g.a else h.a, x := if p then g.x else h.x, y := if p then g.y else h.y, z := if p then g.z else h.z } = if p then g else h -/ split_ifs <;> rfl
namespace Mix
variable (m k : Mix)
def ev (p : Space) := ∑ i ∈ range m.n, (m.g i).ev p
def Pos := ∀ i, 0 < (m.g i).a
def mul : Mix := ⟨m.n*k.n, fun i => (m.g (i/k.n)).mul (k.g (i%k.n))⟩
def sm (c : ℝ) : Mix := ⟨m.n, fun i => (m.g i).sm c⟩
def cv (c : ℝ) : Mix := ⟨m.n, fun i => (m.g i).cv c⟩
def add : Mix := ⟨m.n+k.n, fun i => .ite (i < m.n) (m.g i) (k.g (i-m.n))⟩
def flat (a b : ℕ) (f : ℕ → Mix) : Mix := ⟨a*b, fun i => (f (i/b)).g (i%b)⟩
def ip := ∑ i ∈ range m.n, ∑ j ∈ range k.n, (m.g i).ip (k.g j)
def nn := tri m.n fun i j => (m.g i).ip (m.g j)
def l1 := ∑ i ∈ range m.n, |(m.g i).c|
@[simp] lemma ev_sm (c p) : (m.sm c).ev p = c * m.ev p := by simp [ev, sm, mul_sum]
@[simp] lemma ev_add (p) : (m.add k).ev p = m.ev p + k.ev p := by
  simp only [ev, add, Ga.ite_eq, sum_range_add]; /-> ⊢ ∑ x ∈ range m.n, (if x < m.n then m.g x else k.g (x - m.n)).ev p + ∑ x ∈ range k.n, (if m.n + x < m.n then m.g (m.n + x) else k.g (m.n + x - m.n)).ev p = ∑ i ∈ range m.n, (m.g i).ev p + ∑ i ∈ range k.n, (k.g i).ev p -/ congr 1 <;> refine sum_congr rfl fun i h => ?_ <;> simp_all
lemma ev_flat (a b f p) (h : ∀ i, (f i).n = b) : (flat a b f).ev p = ∑ i ∈ range a, (f i).ev p := by
  simp only [ev, h]; /-> ⊢ ∑ i ∈ range (flat a b f).n, ((flat a b f).g i).ev p = ∑ i ∈ range a, ∑ x ∈ range b, ((f i).g x).ev p -/ exact sum_dm a b fun i j => ((f i).g j).ev p
variable {m k}
lemma Pos.mul (a : m.Pos) (b : k.Pos) : (m.mul k).Pos := fun _ => add_pos (a _) (b _)
lemma Pos.sm (a : m.Pos) (c) : (m.sm c).Pos := a
lemma Pos.add (a : m.Pos) (b : k.Pos) : (m.add k).Pos := fun i => by simp only [Mix.add, Ga.ite_eq]; split_ifs; /-> h✝ : i < m.n  ⊢ 0 < (m.g i).a -/ exacts [a _, b _]
lemma Pos.dec (a : m.Pos) : Dec m.ev := Dec.sum _ fun i => Ga.dec (a i)
lemma bd (a : m.Pos) (p) : |m.ev p| ≤ m.l1 := (abs_sum_le_sum_abs _ _).trans (sum_le_sum fun i _ => Ga.bd (a i).le p)
lemma ev_mul (a : m.Pos) (b : k.Pos) (p) : (m.mul k).ev p = m.ev p * k.ev p := by
  simp only [ev, mul, Ga.ev_mul (add_pos (a _) (b _)), sum_mul_sum]; /-> ⊢ ∑ i ∈ range (m.n * k.n), (m.g (i / k.n)).ev p * (k.g (i % k.n)).ev p = ∑ i ∈ range m.n, ∑ j ∈ range k.n, (m.g i).ev p * (k.g j).ev p -/ exact sum_dm _ _ fun i j => (m.g i).ev p * (k.g j).ev p
lemma hip (a : m.Pos) (b : k.Pos) : HI (fun p => m.ev p * k.ev p) (m.ip k) :=
  (HI.sm _ fun i => .sm _ fun j => Ga.hip (add_pos (a i) (b j))).to (fun _ => (sum_mul_sum _ _ _ _).symm) rfl
lemma hnn (a : m.Pos) : HI (fun p => m.ev p ^ 2) m.nn := (hip a a).to (fun _ => (sq _).symm) (tri_eq _ _ fun i j => Ga.ip_comm (add_pos (a i) (a j))).symm
lemma hcv (a : m.Pos) {b : ℝ} (h : 0 < b) (x) : HI (fun p => m.ev p * (gau b x).ev p) ((m.cv b).ev x) :=
  (HI.sm _ fun i => Ga.hcv (add_pos (a i) h) x).to (fun _ => (sum_mul _ _ _).symm) rfl
end Mix
def ek (k : Fin 3) : Space := EuclideanSpace.single k 1
def HD (k : Fin 3) (f d : Space → ℝ) := ∀ x, HasDerivAt (fun t : ℝ => f (x + t • ek k)) (d x) 0
@[fun_prop] lemma Tm.co (k : Fin 3) : Tm fun x : Space => x k :=
  ⟨by fun_prop, 1, 1, zero_le_one, fun x => by have := PiLp.norm_apply_le x k; simp at *; linarith⟩
def co (k : Fin 3) (x : Space) : ℝ := x k
@[fun_prop] lemma Tm.co' (k : Fin 3) : Tm (_root_.co k) := Tm.co k
@[fun_prop] lemma Tm.r2 (g : Ga) : Tm g.r2 := by
  unfold Ga.r2; simp only [dd_eq]
  --> ⊢ Tm fun p => (p.ofLp 0 - g.x) ^ 2 + (p.ofLp 1 - g.y) ^ 2 + (p.ofLp 2 - g.z) ^ 2
  exact ((((Tm.co 0).sub (.const _)).sq).add ((Tm.co 1).sub (.const _)).sq).add ((Tm.co 2).sub (.const _)).sq
section
variable {k : Fin 3} {f g d e : Space → ℝ}
lemma HD.const (k) (c : ℝ) : HD k (fun _ => c) (fun _ => 0) := fun _ => hasDerivAt_const _ _
lemma HD.add (a : HD k f d) (b : HD k g e) : HD k (fun x => f x+g x) (fun x => d x+e x) := fun x => (a x).add (b x)
lemma HD.sub (a : HD k f d) (b : HD k g e) : HD k (fun x => f x-g x) (fun x => d x-e x) := fun x => (a x).sub (b x)
lemma HD.mul (a : HD k f d) (b : HD k g e) : HD k (fun x => f x*g x) (fun x => d x*g x+f x*e x) := fun x => by simpa using (a x).fun_mul (b x)
lemma HD.sm (a : HD k f d) (c : ℝ) : HD k (fun x => c*f x) (fun x => c*d x) := fun x => (a x).const_mul c
lemma HD.to (a : HD k f d) (h : ∀ x, d x = e x) : HD k f e := funext h ▸ a
lemma HD.sum {ι : Type} (s : Finset ι) {f d : ι → Space → ℝ} (h : ∀ i, HD k (f i) (d i)) : HD k (fun x => ∑ i ∈ s, f i x) (fun x => ∑ i ∈ s, d i x) := fun x => HasDerivAt.fun_sum fun i _ => h i x
lemma HD.co (k) (c : ℝ) : HD k (fun x => co k x - c) (fun _ => 1) := fun x => by simpa [_root_.co, ek] using (hasDerivAt_id' (0:ℝ)).const_add (x k)
lemma HD.r2 (k) (g : Ga) : HD k g.r2 (fun x => 2*(_root_.co k x - g.ctr k)) := fun x => by
  --> ⊢ HasDerivAt (fun t => g.r2 (x + t • ek k)) ((fun x => 2 * (_root_.co k x - g.ctr.ofLp k)) x) 0
  have := ((((hasDerivAt_id' (0:ℝ)).smul_const (ek k)).const_add x).sub_const g.ctr).norm_sq
  --> this : HasDerivAt (fun x_1 => ‖x + x_1 • ek k - g.ctr‖ ^ 2) (2 * inner ℝ (x + 0 • ek k - g.ctr) (1 • ek k)) 0
  simpa [Ga.r2_eq, ek, EuclideanSpace.inner_single_right, _root_.co] using this
def Ga.D (g : Ga) (k : Fin 3) (x : Space) := -2*g.a*(co k x - g.ctr k) * g.ev x
lemma HD.ga (k) (g : Ga) : HD k g.ev (g.D k) := fun x =>
  (((HD.r2 k g x).const_mul g.a).fun_neg.exp.const_mul g.c).congr_deriv (by simp [Ga.D, Ga.ev]; /-> ⊢ g.c * (rexp (-(g.a * g.r2 x)) * (g.a * (2 * (_root_.co k x - g.ctr.ofLp k)))) = 2 * g.a * (_root_.co k x - g.ctr.ofLp k) * (g.c * rexp (-(g.a * g.r2 x))) -/ ring)
lemma HD.zero (a : HD k f d) (b : Dec f) (c : Dec d) : HI d 0 := by
  refine ⟨c.int, ?_⟩
  --> ⊢ ∫ (x : Space), d x = 0
  have := integral_bilinear_hasLineDerivAt_right_eq_neg_left_of_integrable (μ := volume) (f := fun _ : Space => (1:ℝ)) (f' := fun _ => 0) (g := f) (g' := d) (v := ek k) (B := ContinuousLinearMap.mul ℝ ℝ) (by simp) (by simpa using c.int) (by simpa using b.int) (by intros; exact hasDerivAt_const _ _) (by intros; /-> x✝ : Space;  a✝ : x✝ ∈ tsupport fun x => 1  ⊢ HasLineDerivAt ℝ f (d x✝) x✝ (ek k) -/ exact a _)
  --> this : ∫ (x : Space), ((ContinuousLinearMap.mul ℝ ℝ) 1) (d x) = -∫ (x : Space), ((ContinuousLinearMap.mul ℝ ℝ) 0) (f x)
  simpa using this
end
structure Nice (f : Space → ℝ) (d : Fin 3 → Space → ℝ) : Prop where
  a : Dec f
  b : ∀ k, Dec (d k)
  c : ∀ k, HD k f (d k)
lemma Ga.nice {g : Ga} (h : 0 < g.a) : Nice g.ev g.D :=
  ⟨Ga.dec h, fun k => by have := Ga.dec h; unfold Ga.D; fun_prop, fun k => .ga k g⟩
lemma Nice.sum (s : Finset ℕ) (c : ℕ → ℝ) {f : ℕ → Space → ℝ} {d : ℕ → Fin 3 → Space → ℝ} (h : ∀ i, Nice (f i) (d i)) :
    Nice (fun x => ∑ i ∈ s, c i * f i x) (fun k x => ∑ i ∈ s, c i * d i k x) :=
  ⟨.sum _ fun i => .mul' (.const _) (h i).a, fun k => .sum _ fun i => .mul' (.const _) ((h i).b k), fun k => .sum _ fun i => ((h i).c k).sm _⟩
def Ga.lap (g : Ga) (x : Space) := 6*g.a - 4*g.a*g.a*g.r2 x
@[fun_prop] lemma Tm.lap (g : Ga) : Tm g.lap := by unfold Ga.lap; /-> ⊢ Tm fun x => 6 * g.a - 4 * g.a * g.a * g.r2 x -/ fun_prop
lemma Ga.green {g : Ga} (h : 0 < g.a) {f d} (n : Nice f d) : HI (fun x => ∑ k, g.D k x * d k x - g.lap x * g.ev x * f x) 0 := by
  obtain ⟨a, b, c⟩ := n; obtain ⟨a', b', c'⟩ := Ga.nice h
  --> a : Dec f;  b : ∀ (k : Fin 3), Dec (d k);  c : ∀ (k : Fin 3), HD k f (d k);  a' : Dec g.ev
  --> b' : ∀ (k : Fin 3), Dec (g.D k);  c' : ∀ (k : Fin 3), HD k g.ev (g.D k)
  refine (HI.sm univ fun k => ((((HD.co k (g.ctr k)).sm (-2*g.a)).mul (c' k)).mul (c k)).zero (by fun_prop) (by fun_prop)).to (fun x => ?_) (by simp)
  --> x : Space
  --> ⊢ ∑ i, ((-2 * g.a * 1 * g.ev x + -2 * g.a * (co i x - g.ctr.ofLp i) * g.D i x) * f x + -2 * g.a * (co i x - g.ctr.ofLp i) * g.ev x * d i x) = …
  simp [Fin.sum_univ_three, Ga.D, Ga.lap, Ga.r2, dd_eq, co, Ga.ctr]; ring
def Ga.m1 (g h : Ga) := 6*h.a - 4*h.a*h.a*(g.d2 h + 3/(2*g.a))
def Ga.m2 (g h k : Ga) := 16*(h.a*k.a)^2*(3/(2*g.a) + g.d2 h + g.d2 k - h.d2 k)/g.a
lemma Ga.hm1 {g : Ga} (p : 0 < g.a) (h : Ga) : HI (fun x => h.lap x * g.ev x) (g.m1 h * g.tot) := by
  obtain ⟨a, b, c⟩ := Ga.nice p
  --> a : Dec g.ev;  b : ∀ (k : Fin 3), Dec (g.D k);  c : ∀ (k : Fin 3), HD k g.ev (g.D k)
  refine (((HI.sm univ fun k => ((HD.co k (2*h.ctr k-g.ctr k)).mul (c k)).zero (by fun_prop) (by fun_prop)).mul (2*h.a*h.a/g.a)).add ((Ga.hi p).mul (g.m1 h))).to (fun x => ?_) (by simp)
  --> x : Space
  --> ⊢ 2 * h.a * h.a / g.a * ∑ i, (1 * g.ev x + (co i x - (2 * h.ctr.ofLp i - g.ctr.ofLp i)) * g.D i x) + g.m1 h * g.ev x = h.lap x * g.ev x
  simp [Fin.sum_univ_three, Ga.D, Ga.lap, Ga.r2, dd_eq, co, Ga.ctr, Ga.m1, Ga.d2]; field_simp; ring
lemma Ga.hm2 {g : Ga} (p : 0 < g.a) (h l : Ga) : HI (fun x => h.lap x * l.lap x * g.ev x) ((g.m1 h * g.m1 l + g.m2 h l) * g.tot) := by
  obtain ⟨a, b, c⟩ := Ga.nice p
  --> a : Dec g.ev;  b : ∀ (k : Fin 3), Dec (g.D k);  c : ∀ (k : Fin 3), HD k g.ev (g.D k)
  have q k := (((HD.co k (2*h.ctr k-g.ctr k)).mul ((HD.const k (6*l.a)).sub ((HD.r2 k l).sm (4*l.a*l.a)))).sub ((HD.co k (l.ctr k - 2*(g.ctr k-h.ctr k))).sm (4*l.a*l.a/g.a))).mul (c k)
  refine ((((HI.sm univ fun k => (q k).zero (by fun_prop) (by fun_prop)).mul (2*h.a*h.a/g.a)).add ((Ga.hm1 p l).mul (g.m1 h))).add ((Ga.hi p).mul (g.m2 h l))).to (fun x => ?_) (by simp; /-> ⊢ g.m1 h * (g.m1 l * g.tot) + g.m2 h l * g.tot = (g.m1 h * g.m1 l + g.m2 h l) * g.tot -/ ring)
  --> x : Space  ⊢ (long)
  simp [Fin.sum_univ_three, Ga.D, Ga.lap, Ga.r2, dd_eq, co, Ga.ctr, Ga.m1, Ga.m2, Ga.d2]; field_simp; ring
open MeasureTheory Finset Real
section
variable {X Y : Type} [MeasurableSpace X] [MeasurableSpace Y] {f g : X → ℝ}
def BM (f : X → ℝ) := Measurable f ∧ ∃ C, ∀ x, |f x| ≤ C
lemma BM.int (h : BM f) (μ : Measure X) [IsFiniteMeasure μ] : Integrable f μ :=
  h.2.elim fun C k => .of_bound h.1.aestronglyMeasurable C (.of_forall k)
lemma BM.const (c : ℝ) : BM fun _ : X => c := ⟨measurable_const, _, fun _ => le_rfl⟩
lemma BM.mul (h : BM f) (k : BM g) : BM fun x => f x * g x := …  -- left out, as it's much like another proof
lemma BM.sub (h : BM f) (k : BM g) : BM fun x => f x - g x := …  -- left out, as it's much like another proof
lemma BM.add (h : BM f) (k : BM g) : BM fun x => f x + g x := by simpa using h.sub ((BM.const 0).sub k)
lemma BM.sq (h : BM f) : BM fun x => f x ^ 2 := by simpa [pow_two] using h.mul h
lemma BM.cmp (h : BM f) (u : Y → X) (m : Measurable u) : BM fun y => f (u y) := ⟨h.1.comp m, h.2.imp fun _ k _ => k _⟩
lemma BM.av {f : X × Y → ℝ} (h : BM f) (ν : Measure Y) [IsProbabilityMeasure ν] : BM fun x => ∫ y, f (x,y) ∂ν := …  -- left out, as it's much like another proof
lemma BM.imul (h : BM f) {μ : Measure X} (k : Integrable g μ) : Integrable (fun x => f x * g x) μ :=
  h.2.elim fun C b => k.bdd_mul h.1.aestronglyMeasurable (.of_forall b)
def Poi (μ : Measure X) (f e : X → ℝ) := (∫ x, f x^2 ∂μ) - (∫ x, f x ∂μ)^2 ≤ ∫ x, e x ∂μ
lemma Poi.prod (μ : Measure X) (ν : Measure Y) [IsProbabilityMeasure μ] [IsProbabilityMeasure ν] {f d e : X × Y → ℝ}
    (hf : BM f) (hd : BM d) (he : BM e) (h1 : ∀ y, Poi μ (fun x => f (x,y)) (fun x => d (x,y))) (h2 : ∀ x, Poi ν (fun y => f (x,y)) (fun y => e (x,y))) :
    Poi (μ.prod ν) f (fun p => d p + e p) := …  -- left out, as it's proved elsewhere
end
lemma Dec.bm {f : Space → ℝ} (h : Dec f) : BM f := ⟨h.1.measurable, h.bd⟩
def g1 (a A x : ℝ) := exp (-a*(x-A)^2) / √(π/a)
lemma g1_nn (a A x) : 0 ≤ g1 a A x := by unfold g1; positivity
@[fun_prop] lemma g1_m (a A) : Measurable (g1 a A) := by unfold g1; fun_prop
lemma g1_hi {a : ℝ} (h : 0 < a) (A) : HI (g1 a A) 1 := by
  refine ⟨((integrable_exp_neg_mul_sq h).comp_sub_right A).div_const _, ?_⟩
  --> ⊢ ∫ (x : ℝ), g1 a A x = 1
  unfold g1; rw [integral_div, integral_sub_right_eq_self (fun x => exp (-a*x^2)), integral_gaussian]; /-> ⊢ √(π / a) / √(π / a) = 1 -/ exact div_self (by positivity)
def gm (a A : ℝ) : Measure ℝ := volume.withDensity fun x => ENNReal.ofReal (g1 a A x)
lemma gm_p {a : ℝ} (h : 0 < a) (A) : IsProbabilityMeasure (gm a A) := ⟨by
  simp [gm, ← ofReal_integral_eq_lintegral_ofReal (g1_hi h A).1 (.of_forall (g1_nn a A)), (g1_hi h A).2]⟩
lemma gm_i (a A) (f : ℝ → ℝ) : ∫ x, f x ∂gm a A = ∫ x, f x * g1 a A x := by
  rw [gm, integral_withDensity_eq_integral_toReal_smul (by fun_prop) (by simp)]; simp [g1_nn, mul_comm]
lemma poi1 {a : ℝ} (h : 0 < a) (A) {f d : ℝ → ℝ} (hf : BM f) (hd : BM d) (D : ∀ x, HasDerivAt f (d x) x) : Poi (gm a A) f fun x => (2*a)⁻¹ * d x^2 := by
  let q := dslope f A
  have qA : q A = d A := by simp [q, (D A).deriv]
  have qx x : (x-A) * q x = f x - f A := sub_smul_dslope f A x
  have qc : Continuous q := continuousOn_univ.1 ((continuousOn_dslope Filter.univ_mem).2 ⟨fun x _ => (D x).continuousAt.continuousWithinAt, (D A).differentiableAt⟩)
  have hq : BM q := ⟨qc.measurable, hd.2.imp fun C k x => by
    --> C : ℝ;  k : ∀ (x : ℝ), |d x| ≤ C;  x : ℝ  ⊢ |q x| ≤ C
    by_cases e : x = A
    --> e : x = A
    · rw [e, qA]; /-> ⊢ |d A| ≤ C -/ exact k A
    --> e : ¬x = A
    have := convex_univ.norm_image_sub_le_of_norm_hasDerivWithin_le (fun x _ => (D x).hasDerivWithinAt) (fun x _ => k x) (Set.mem_univ A) (Set.mem_univ x)
    --> this : ‖f x - f A‖ ≤ C * ‖x - A‖
    rw [← qx, norm_mul, mul_comm] at this
    --> this : ‖q x‖ * ‖x - A‖ ≤ C * ‖x - A‖
    exact le_of_mul_le_mul_right this (norm_pos_iff.2 (sub_ne_zero.2 e))⟩
  have k x : HasDerivAt (fun x => (f x - f A) * q x) (2*d x*q x - q x^2) x := by
    by_cases e : x = A
    --> e : x = A
    · rw [e, hasDerivAt_iff_tendsto_slope, show 2*d A*q A - q A^2 = q A^2 by rw [qA]; /-> ⊢ 2 * d A * d A - d A ^ 2 = d A ^ 2 -/ ring]
      --> ⊢ Filter.Tendsto (slope (fun x => (f x - f A) * q x) A) (nhdsWithin A {A}ᶜ) (nhds (q A ^ 2))
      refine (((qc.tendsto A).pow 2).mono_left nhdsWithin_le_nhds).congr' (eventually_nhdsWithin_of_forall fun y hy => ?_)
      --> y : ℝ;  hy : y ∈ {A}ᶜ  ⊢ q y ^ 2 = slope (fun x => (f x - f A) * q x) A y
      have : y - A ≠ 0 := sub_ne_zero.2 hy
      simp only [slope_def_field, ← qx]; field_simp; /-> ⊢ q y ^ 2 * (y - A) = q y ^ 2 * (y - A) - A * (1 - 1) * q A ^ 2 -/ ring
    --> e : ¬x = A
    · have n := sub_ne_zero.2 e
      --> n : x - A ≠ 0
      refine (((((D x).sub_const (f A)).fun_pow 2).fun_div ((hasDerivAt_id' x).sub_const A) n).congr_deriv ?_).congr_of_eventuallyEq ((eventually_ne_nhds e).mono fun y hy => ?_)
      --> ⊢ (↑2 * (f x - f A) ^ (2 - 1) * d x * (x - A) - (f x - f A) ^ 2 * 1) / (x - A) ^ 2 = 2 * d x * q x - q x ^ 2
      · simp only [← qx]; norm_num; /-> ⊢ (2 * ((x - A) * q x) * d x * (x - A) - ((x - A) * q x) ^ 2) / (x - A) ^ 2 = 2 * d x * q x - q x ^ 2 -/ field_simp
      --> y : ℝ;  hy : y ≠ A  ⊢ (fun x => (f x - f A) * q x) y = (fun y => (f y - f A) ^ 2 / (y - A)) y
      · have := sub_ne_zero.2 hy
        --> this : y - A ≠ 0
        simp only [← qx]; /-> ⊢ (y - A) * q y * q y = ((y - A) * q y) ^ 2 / (y - A) -/ field_simp
  have kg x : HasDerivAt (g1 a A) (-2*a*(x-A)*g1 a A x) x :=
    (((((hasDerivAt_id' x).sub_const A).fun_pow 2).const_mul (-a)).exp.div_const _).congr_deriv (by simp [g1]; /-> x : ℝ  ⊢ -(rexp (-(a * (x - A) ^ 2)) * (a * (2 * (x - A)))) / √(π / a) = -(2 * a * (x - A) * (rexp (-(a * (x - A) ^ 2)) / √(π / a))) -/ ring)
  have G := g1_hi h A
  --> G : HI (g1 a A) 1
  have F := hf.sub (.const (f A))
  --> F : BM fun x => f x - f A
  have i := (((((BM.const 2).mul hd).mul hq).sub hq.sq).sub ((BM.const (2*a)).mul F.sq)).imul G.1
  --> i : Integrable (fun x => (2 * d x * q x - q x ^ 2 - 2 * a * (f x - f A) ^ 2) * g1 a A x) volume
  have z : HI _ 0 := ⟨i, integral_eq_zero_of_hasDerivAt_of_integrable (fun x => ((k x).fun_mul (kg x)).congr_deriv (by simp only [← qx]; ring)) i ((F.mul hq).imul G.1)⟩
  --> z : HI (fun x => (2 * d x * q x - q x ^ 2 - 2 * a * (f x - f A) ^ 2) * g1 a A x) 0
  have := (z.add ((((HI.of (hf.sq.imul G.1)).sub ((HI.of (hf.imul G.1)).mul (2*f A))).add (G.mul (f A^2))).mul (2*a))).le (.of (hd.sq.imul G.1)) (fun x => by nlinarith [mul_nonneg (sq_nonneg (d x-q x)) (g1_nn a A x)])
  --> this : 0 + 2 * a * (((∫ (x : ℝ), f x ^ 2 * g1 a A x) - 2 * f A * ∫ (x : ℝ), f x * g1 a A x) + f A ^ 2 * 1) ≤ ∫ (x : ℝ), d x ^ 2 * g1 a A x
  unfold Poi; rw [integral_const_mul, le_inv_mul_iff₀ (by positivity)]; simp only [gm_i]
  --> ⊢ 2 * a * ((∫ (x : ℝ), f x ^ 2 * g1 a A x) - (∫ (x : ℝ), f x * g1 a A x) ^ 2) ≤ ∫ (x : ℝ), d x ^ 2 * g1 a A x
  nlinarith [mul_nonneg h.le (sq_nonneg (f A - ∫ x, f x * g1 a A x))]
def mk3 (p : ℝ × ℝ × ℝ) : Space := !₂[p.1,p.2.1,p.2.2]
def eq3 : Space ≃ᵐ ℝ × ℝ × ℝ := (MeasurableEquiv.toLp 2 (Fin 3 → ℝ)).symm.trans ((MeasurableEquiv.piFinSuccAbove (fun _ => ℝ) 0).trans (.prodCongr (.refl ℝ) .finTwoArrow))
lemma mk3_eq : mk3 = eq3.symm := funext fun p => eq3.injective (by rw [eq3.apply_symm_apply]; /-> ⊢ eq3 (mk3 p) = p -/ rfl)
@[fun_prop] lemma mk3_m : Measurable mk3 := mk3_eq ▸ eq3.symm.measurable
lemma mk3_i (f : Space → ℝ) : ∫ p, f (mk3 p) = ∫ x, f x := by
  have : MeasurePreserving eq3 := (((MeasurePreserving.id volume).prod (volume_preserving_finTwoArrow ℝ)).comp (volume_preserving_piFinSuccAbove (fun _ : Fin 3 => ℝ) 0)).comp (EuclideanSpace.volume_preserving_symm_measurableEquiv_toLp _)
  rw [mk3_eq]; exact this.symm.integral_comp' f
lemma poi3 {g : Ga} (h : 0 < g.a) (c : g.c = 1) {f d} (n : Nice f d) :
    2*g.a*((∫ x, g.ev x * f x^2) - (∫ x, g.ev x * f x)^2 / Numerics.vol g.a) ≤ ∫ x, g.ev x * ∑ k, d k x^2 := by
  have := gm_p h
  --> this : ∀ (A : ℝ), IsProbabilityMeasure (gm g.a A)
  have B := n.a.bm
  --> B : BM f
  have E k := (BM.const (2*g.a)⁻¹).mul (n.b k).bm.sq
  --> E : ∀ (k : Fin 3), BM fun x => (2 * g.a)⁻¹ * d k x ^ 2
  have L (k) (A) (u : ℝ → Space) (m : Measurable u) (e : ∀ s t, u s + (t-s) • ek k = u t) : Poi (gm g.a A) (fun t => f (u t)) fun t => (2*g.a)⁻¹ * d k (u t)^2 :=
    poi1 h A (B.cmp u m) ((n.b k).bm.cmp u m) fun s => by
      --> k : Fin 3;  A : ℝ;  u : ℝ → Space;  m : Measurable u;  e : ∀ (s t : ℝ), u s + (t - s) • ek k = u t
      --> s : ℝ  ⊢ HasDerivAt (fun t => f (u t)) (d k (u s)) s
      have := HasDerivAt.comp_sub_const s s (f := fun t : ℝ => f (u s + t • ek k)) (by rw [sub_self]; /-> ⊢ HasDerivAt (fun t => f (u s + t • ek k)) ?m.256 0 -/ exact n.c k (u s))
      --> this : HasDerivAt (fun x => f (u s + (x - s) • ek k)) (d k (u s)) s
      simpa only [e] using this
  have P := Poi.prod (gm g.a g.x) ((gm g.a g.y).prod (gm g.a g.z)) (B.cmp _ mk3_m) ((E 0).cmp _ mk3_m) (((E 1).add (E 2)).cmp _ mk3_m)
    (fun y => L 0 _ _ (by fun_prop) (by intro s t; ext i; /-> y : ℝ × ℝ;  s t : ℝ;  i : Fin 3  ⊢ (mk3 (s, y) + (t - s) • ek 0).ofLp i = (mk3 (t, y)).ofLp i -/ fin_cases i <;> simp [mk3, ek]))
    (fun x => Poi.prod _ _ (B.cmp (fun y => mk3 (x,y)) (by fun_prop)) ((E 1).cmp (fun y => mk3 (x,y)) (by fun_prop)) ((E 2).cmp (fun y => mk3 (x,y)) (by fun_prop))
      (fun y => L 1 _ _ (by fun_prop) (by intro s t; ext i; /-> x y s t : ℝ;  i : Fin 3  ⊢ (mk3 (x, s, y) + (t - s) • ek 1).ofLp i = (mk3 (x, t, y)).ofLp i -/ fin_cases i <;> simp [mk3, ek]))
      (fun y => L 2 _ _ (by fun_prop) (by intro s t; ext i; /-> x y s t : ℝ;  i : Fin 3  ⊢ (mk3 (x, y, s) + (t - s) • ek 2).ofLp i = (mk3 (x, y, t)).ofLp i -/ fin_cases i <;> simp [mk3, ek])))
  --> P : Poi ((gm g.a g.x).prod ((gm g.a g.y).prod (gm g.a g.z))) (fun y => f (mk3 y)) fun p => (2 * g.a)⁻¹ * d 0 (mk3 p) ^ 2 + ((2 * g.a)⁻¹ * d 1 (mk3 p) ^ 2 + (2 * g.a)⁻¹ * d 2 (mk3 p) ^ 2)
  have T (F : Space → ℝ) : ∫ p, F (mk3 p) ∂(gm g.a g.x).prod ((gm g.a g.y).prod (gm g.a g.z)) = (∫ x, g.ev x * F x) / Numerics.vol g.a := by
    unfold gm
    --> ⊢ ∫ (p : ℝ × ℝ × ℝ), F (mk3 p) ∂(volume.withDensity fun x => ENNReal.ofReal (g1 g.a g.x x)).prod ((volume.withDensity fun x => ENNReal.ofReal (g1 g.a g.y x)).prod (volume.withDensity fun x => ENNReal.ofReal (g1 g.a g.z x))) = …
    rw [prod_withDensity (by fun_prop) (by fun_prop), prod_withDensity (by fun_prop) (by fun_prop), integral_withDensity_eq_integral_toReal_smul (by fun_prop) (.of_forall fun _ => by finiteness), ← integral_div, ← mk3_i]
    --> ⊢ ∫ (x : ℝ × ℝ × ℝ), (ENNReal.ofReal (g1 g.a g.x x.1) * (ENNReal.ofReal (g1 g.a g.y x.2.1) * ENNReal.ofReal (g1 g.a g.z x.2.2))).toReal • F (mk3 x) ∂volume.prod (volume.prod volume) = ∫ (p : ℝ × ℝ × ℝ), g.ev (mk3 p) * F (mk3 p) / Numerics.vol g.a
    refine integral_congr_ae (.of_forall fun p => ?_)
    --> p : ℝ × ℝ × ℝ  ⊢ (fun x => …) p = (fun p => …) p
    have : Numerics.vol g.a = √(π/g.a)^2 * √(π/g.a) := by rw [sq_sqrt (by positivity)]; /-> ⊢ Numerics.vol g.a = π / g.a * √(π / g.a) -/ rfl
    simp only [ENNReal.toReal_mul, ENNReal.toReal_ofReal (g1_nn _ _ _), this]
    --> ⊢ (g1 g.a g.x p.1 * (g1 g.a g.y p.2.1 * g1 g.a g.z p.2.2)) • F (mk3 p) = g.ev (mk3 p) * F (mk3 p) / (√(π / g.a) ^ 2 * √(π / g.a))
    simp only [g1]; generalize √(π/g.a) = s
    --> s : ℝ
    --> ⊢ (rexp (-g.a * (p.1 - g.x) ^ 2) / s * (rexp (-g.a * (p.2.1 - g.y) ^ 2) / s * (rexp (-g.a * (p.2.2 - g.z) ^ 2) / s))) • F (mk3 p) = g.ev (mk3 p) * F (mk3 p) / (s ^ 2 * s)
    simp [Ga.ev, c, Ga.r2, dd_eq, mk3, mul_add, exp_add]; /-> ⊢ rexp (-(g.a * (p.1 - g.x) ^ 2)) / s * (rexp (-(g.a * (p.2.1 - g.y) ^ 2)) / s * (rexp (-(g.a * (p.2.2 - g.z) ^ 2)) / s)) * F !₂[p.1, p.2.1, p.2.2] = rexp (-(g.a * (p.2.2 - g.z) ^ 2)) * (rexp (-(g.a * (p.2.1 - g.y) ^ 2)) * rexp (-(g.a * (p.1 - g.x) ^ 2))) * F !₂[p.1, p.2.1, p.2.2] / (s ^ 2 * s) -/ ring
  unfold Poi at P
  --> P : ∫ (x : ℝ × ℝ × ℝ), (fun y => f (mk3 y)) x ^ 2 ∂(gm g.a g.x).prod ((gm g.a g.y).prod (gm g.a g.z)) - (∫ (x : ℝ × ℝ × ℝ), (fun y => f (mk3 y)) x ∂(gm g.a g.x).prod ((gm g.a g.y).prod (gm g.a g.z))) ^ 2 ≤ ∫ (x : ℝ × ℝ × ℝ), (fun p => …) x ∂(gm g.a g.x).prod ((gm g.a g.y).prod (gm g.a g.z))
  rw [T f, T (fun x => f x^2), T (fun x => (2*g.a)⁻¹ * d 0 x^2 + ((2*g.a)⁻¹ * d 1 x^2+(2*g.a)⁻¹ * d 2 x^2))] at P
  --> P : (∫ (x : Space), g.ev x * f x ^ 2) / Numerics.vol g.a - ((∫ (x : Space), g.ev x * f x) / Numerics.vol g.a) ^ 2 ≤ (∫ (x : Space), g.ev x * ((2 * g.a)⁻¹ * d 0 x ^ 2 + ((2 * g.a)⁻¹ * d 1 x ^ 2 + (2 * g.a)⁻¹ * d 2 x ^ 2))) / Numerics.vol g.a
  have v := vol_pos h
  --> v : 0 < Numerics.vol g.a
  rw [← le_inv_mul_iff₀ (by positivity), ← div_le_div_iff_of_pos_right v, ← integral_const_mul]
  --> ⊢ … / Numerics.vol g.a ≤ (∫ (a : Space), (2 * g.a)⁻¹ * (g.ev a * ∑ k, d k a ^ 2)) / Numerics.vol g.a
  refine le_trans (le_of_eq (by ring)) (P.trans_eq ?_)
  --> ⊢ (∫ (x : Space), g.ev x * ((2 * g.a)⁻¹ * d 0 x ^ 2 + ((2 * g.a)⁻¹ * d 1 x ^ 2 + (2 * g.a)⁻¹ * d 2 x ^ 2))) / Numerics.vol g.a = …
  congr 2; ext x; rw [Fin.sum_univ_three]; /-> x : Space  ⊢ … = (2 * g.a)⁻¹ * (g.ev x * (d 0 x ^ 2 + d 1 x ^ 2 + d 2 x ^ 2)) -/ ring
lemma ae_ne (A : Space) : ∀ᵐ x : Space, x ≠ A := by simp [ae_iff]
lemma sing (n : ℕ) (h : n < 3) : ∃ κ : Space → ℝ, Integrable κ ∧ ∀ x, 0 ≤ κ x ∧ 1/‖x‖^n ≤ 1 + κ x := …  -- left out, as it's proved elsewhere
lemma Dec.sing {f : Space → ℝ} (d : Dec f) (A : Space) (n : ℕ) (h : n < 3) : Integrable fun x => 1/‖x-A‖^n * f x := by
  obtain ⟨κ, i, k⟩ := _root_.sing n h
  --> κ : Space → ℝ;  i : Integrable κ volume;  k : ∀ (x : Space), 0 ≤ κ x ∧ 1 / ‖x‖ ^ n ≤ 1 + κ x
  refine (d.int.norm.add (d.bm.imul (i.comp_sub_right A)).norm).mono' (Measurable.aestronglyMeasurable (by have := d.1; fun_prop)) (.of_forall fun x => ?_)
  --> x : Space  ⊢ ‖1 / ‖x - A‖ ^ n * f x‖ ≤ ((fun a => ‖f a‖) + fun a => ‖f a * κ (a - A)‖) x
  simp only [Pi.add_apply, norm_mul, norm_of_nonneg (k _).1]; rw [norm_of_nonneg (by positivity)]
  --> ⊢ 1 / ‖x - A‖ ^ n * ‖f x‖ ≤ ‖f x‖ + ‖f x‖ * κ (x - A)
  nlinarith [(k (x-A)).2, norm_nonneg (f x)]
lemma Dec.s1 {f : Space → ℝ} (d : Dec f) (A : Space) : Integrable fun x => 1/‖x-A‖ * f x := by simpa using d.sing A 1 (by simp)
lemma Dec.s2 {f g : Space → ℝ} (d : Dec f) (e : Dec g) : Integrable fun p : Space × Space => 1/‖p.1-p.2‖ * (f p.1 * g p.2) := by
  obtain ⟨κ, i, k⟩ := _root_.sing 1 (by simp)
  --> κ : Space → ℝ;  i : Integrable κ volume;  k : ∀ (x : Space), 0 ≤ κ x ∧ 1 / ‖x‖ ^ 1 ≤ 1 + κ x
  have j : Integrable fun p : Space × Space => g p.2 * κ (p.1-p.2) := e.int.convolution_integrand (ContinuousLinearMap.mul ℝ ℝ) i
  refine ((d.ten e).int.norm.add ((d.bm.cmp _ measurable_fst).imul j).norm).mono' (Measurable.aestronglyMeasurable (by have := d.1; have := e.1; fun_prop)) (.of_forall fun x => ?_)
  --> x : Space × Space
  --> ⊢ ‖1 / ‖x.1 - x.2‖ * (f x.1 * g x.2)‖ ≤ ((fun a => ‖f a.1 * g a.2‖) + fun a => ‖f a.1 * (g a.2 * κ (a.1 - a.2))‖) x
  simp only [Pi.add_apply, norm_mul, norm_of_nonneg (k _).1]; rw [norm_of_nonneg (by positivity)]
  --> ⊢ 1 / ‖x.1 - x.2‖ * (‖f x.1‖ * ‖g x.2‖) ≤ ‖f x.1‖ * ‖g x.2‖ + ‖f x.1‖ * (‖g x.2‖ * κ (x.1 - x.2))
  simp only [pow_one] at k
  --> k : ∀ (x : Space), 0 ≤ κ x ∧ 1 / ‖x‖ ≤ 1 + κ x
  nlinarith [(k (x.1-x.2)).2, mul_nonneg (norm_nonneg (f x.1)) (norm_nonneg (g x.2))]
lemma hardy {f d} (n : Nice f d) (g : Ga) : ∫ x, 1/‖x-g.ctr‖^2 * f x^2 ≤ 4 * ∫ x, ∑ k, d k x^2 := by
  obtain ⟨a, b, c⟩ := n
  --> a : Dec f;  b : ∀ (k : Fin 3), Dec (d k);  c : ∀ (k : Fin 3), HD k f (d k)
  have r x : 0 ≤ g.r2 x := dd_nn ..
  have K (δ : ℝ) (h : 0 < δ) : ∫ x, (g.r2 x+δ)⁻¹ * f x^2 ≤ 4 * ∫ x, ∑ k, d k x^2 := by
    have p x : 0 < g.r2 x + δ := by linarith [r x]
    obtain ⟨w, hw⟩ : ∃ w, w = fun x => (g.r2 x+δ)⁻¹ := ⟨_, rfl⟩
    have t : Tm w := hw ▸ .of_bd (((Tm.r2 g).1.add continuous_const).inv₀ fun x => (p x).ne') δ⁻¹ fun x => by
      --> x : Space  ⊢ |(g.r2 x + δ)⁻¹| ≤ δ⁻¹
      rw [abs_inv, abs_of_pos (p x)]; gcongr; /-> ⊢ δ ≤ g.r2 x + δ -/ linarith [r x]
    have D k : HD k w fun x => -2*(co k x-g.ctr k)*w x^2 := hw ▸ fun x =>
      (((HD.r2 k g x).add_const δ).fun_inv (p _).ne').congr_deriv (by simp; /-> k : Fin 3;  x : Space  ⊢ -(2 * (co k x - g.ctr.ofLp k)) / (g.r2 x + δ) ^ 2 = -(2 * (co k x - g.ctr.ofLp k) * ((g.r2 x + δ) ^ 2)⁻¹) -/ ring)
    have z := HI.sm univ fun k => (((HD.co k (g.ctr k)).mul (D k)).mul ((c k).mul (c k))).zero (by fun_prop) (by fun_prop)
    --> z : HI (fun x => ∑ i, ((1 * w x + (co i x - g.ctr.ofLp i) * (-2 * (co i x - g.ctr.ofLp i) * w x ^ 2)) * (f x * f x) + (co i x - g.ctr.ofLp i) * w x * (d i x * f x + f x * d i x))) (∑ i, 0)
    have := (hi% fun x => w x * f x^2).le (((hi% fun x => ∑ k, d k x^2).mul 4).add (z.mul 2)) fun x => by
      --> x : Space
      --> ⊢ w x * f x ^ 2 ≤ 4 * ∑ k, d k x ^ 2 + 2 * ∑ i, ((1 * w x + (co i x - g.ctr.ofLp i) * (-2 * (co i x - g.ctr.ofLp i) * w x ^ 2)) * (f x * f x) + (co i x - g.ctr.ofLp i) * w x * (d i x * f x + f x * d i x))
      have s : 0 ≤ ∑ k, (2*d k x + (co k x-g.ctr k)*w x*f x)^2 + 5*δ*(w x*f x)^2 := by positivity
      have e : w x * (g.r2 x+δ) = 1 := by rw [hw]; /-> ⊢ (fun x => (g.r2 x + δ)⁻¹) x * (g.r2 x + δ) = 1 -/ exact inv_mul_cancel₀ (p x).ne'
      rw [Ga.r2_eq, nsq, dd_eq] at e
      --> e : w x * ((x.ofLp 0 - g.ctr.ofLp 0) ^ 2 + (x.ofLp 1 - g.ctr.ofLp 1) ^ 2 + (x.ofLp 2 - g.ctr.ofLp 2) ^ 2 + δ) = 1
      simp only [Fin.sum_univ_three, co] at s ⊢
      --> s : 0 ≤ (2 * d 0 x + (x.ofLp 0 - g.ctr.ofLp 0) * w x * f x) ^ 2 + (2 * d 1 x + (x.ofLp 1 - g.ctr.ofLp 1) * w x * f x) ^ 2 + (2 * d 2 x + (x.ofLp 2 - g.ctr.ofLp 2) * w x * f x) ^ 2 + 5 * δ * (w x * f x) ^ 2
      --> ⊢ (long)
      linear_combination s + 5*w x*f x^2*e
    --> this : ∫ (x : Space), w x * f x ^ 2 ≤ (4 * ∫ (x : Space), ∑ k, d k x ^ 2) + 2 * ∑ i, 0
    simpa [hw] using this
  refine le_of_tendsto (x := nhdsWithin (0:ℝ) (Set.Ioi 0)) ?_ (eventually_nhdsWithin_of_forall K)
  --> ⊢ Filter.Tendsto (fun x => ∫ (x_1 : Space), (g.r2 x_1 + x)⁻¹ * f x_1 ^ 2) (nhdsWithin 0 (Set.Ioi 0)) (nhds (∫ (x : Space), 1 / ‖x - g.ctr‖ ^ 2 * f x ^ 2))
  have p : ∀ᵐ x : Space, 0 < ‖x-g.ctr‖ := (ae_ne g.ctr).mono fun x h => norm_pos_iff.2 (sub_ne_zero.2 h)
  simp only [Ga.r2_eq]
  --> ⊢ Filter.Tendsto (fun x => ∫ (x_1 : Space), (‖x_1 - g.ctr‖ ^ 2 + x)⁻¹ * f x_1 ^ 2) (nhdsWithin 0 (Set.Ioi 0)) …
  refine tendsto_integral_filter_of_dominated_convergence _ (.of_forall fun _ => Measurable.aestronglyMeasurable (by have := a.1; fun_prop)) (eventually_nhdsWithin_of_forall fun δ (h : 0 < δ) => p.mono fun x k => ?_) (a.sq.sing g.ctr 2 (by simp)) (p.mono fun x k => ?_)
  --> δ : ℝ;  h : 0 < δ;  x : Space;  k : 0 < ‖x - g.ctr‖
  --> ⊢ ‖(‖x - g.ctr‖ ^ 2 + δ)⁻¹ * f x ^ 2‖ ≤ 1 / ‖x - g.ctr‖ ^ 2 * f x ^ 2
  · rw [norm_of_nonneg (by positivity), one_div]; gcongr; /-> ⊢ ‖x - g.ctr‖ ^ 2 ≤ ‖x - g.ctr‖ ^ 2 + δ -/ linarith
  --> x : Space;  k : 0 < ‖x - g.ctr‖
  --> ⊢ Filter.Tendsto (fun n => (‖x - g.ctr‖ ^ 2 + n)⁻¹ * f x ^ 2) (nhdsWithin 0 (Set.Ioi 0)) (nhds (1 / ‖x - g.ctr‖ ^ 2 * f x ^ 2))
  · have : ContinuousAt (fun δ => (‖x-g.ctr‖^2+δ)⁻¹ * f x^2) 0 := by fun_prop (disch := positivity)
    simpa using this.tendsto.mono_left nhdsWithin_le_nhds
open MeasureTheory Finset Real
section
open Function
variable {X Y V : Type} [MeasureSpace X] [MeasureSpace Y] [MeasureSpace V] [SFinite (volume : Measure X)] [SFinite (volume : Measure Y)] [SFinite (volume : Measure V)]
lemma HI.mp {f : X → ℝ} {a} (h : HI f a) {t : Y → X} (m : MeasurePreserving t) : HI (fun y => f (t y)) a :=
  ⟨m.integrable_comp_of_integrable h.1, by rw [← integral_map m.aemeasurable (m.map_eq.symm ▸ h.1.1), m.map_eq, h.2]⟩
lemma HI.ten {f : X → ℝ} {g : Y → ℝ} {a b} (h : HI f a) (k : HI g b) : HI (fun p : X × Y => f p.1 * g p.2) (a*b) :=
  ⟨h.1.mul_prod k.1, by rw [← h.2, ← k.2]; exact integral_prod_mul _ _⟩
lemma HI.fub {f : Y × X → ℝ} {a} (h : HI f a) : HI (fun x => ∫ y, f (y,x)) a :=
  ⟨h.1.integral_prod_right, (integral_prod_symm _ h.1).symm.trans h.2⟩
lemma mp_as : MeasurePreserving fun p : (V × Y) × X => (p.1.1,p.1.2,p.2) := measurePreserving_prodAssoc volume volume volume
lemma mp_sa : MeasurePreserving fun p : V × Y × X => ((p.1,p.2.1),p.2.2) := (measurePreserving_prodAssoc volume volume volume).symm
lemma mp_sw : MeasurePreserving fun p : V × Y × X => (p.2.1,p.1,p.2.2) :=
  mp_as.comp (((Measure.measurePreserving_swap (μ := volume) (ν := volume)).prod (.id volume)).comp mp_sa)
structure Slot (get : X → Y) (upd : X → Y → X) : Prop where
  mp : MeasurePreserving fun p : Y × X => (get p.2, upd p.2 p.1)
  gu : ∀ x y, get (upd x y) = y
  uu : ∀ x y z, upd (upd x y) z = upd x z
variable {get : X → Y} {upd : X → Y → X}
lemma Slot.lift (s : Slot get upd) : Slot (fun p : V × X => get p.2) (fun p y => (p.1, upd p.2 y)) :=
  ⟨mp_sw.comp (((MeasurePreserving.id volume).prod s.mp).comp mp_sw), by simp [s.gu], by simp [s.uu]⟩
lemma Slot.key (s : Slot get upd) {w : Y → ℝ} (hw : HI w 1) {F : X → ℝ} {a} (h : HI F a) : HI (fun x => w (get x) * ∫ y, F (upd x y)) a :=
  ((hw.ten h).mp s.mp).fub.to (fun _ => by simp only [integral_const_mul]) (one_mul _)
lemma Slot.cross (s : Slot get upd) {w : Y → ℝ} (hw : HI w 1) (F : X → ℝ) {a} (h : HI (fun p : Y × X => F p.2 * F (upd p.2 p.1)) a) :
    HI (fun x => w (get x) * (∫ y, F (upd x y))^2) a :=
  (s.key hw h.fub).to (fun x => by simp only [s.uu, integral_const_mul, integral_mul_const, sq]) rfl
lemma Slot.rep (s : Slot get upd) {w u : Y → ℝ} (hw : HI w 1) {a b} (hu : HI u b) (P : X → ℝ) (e : ∀ x y, P (upd x y) = P x) (h : HI (fun x => w (get x) * P x) a) :
    HI (fun x => u (get x) * P x) (b*a) :=
  ((hu.ten h).mp s.mp).fub.to (fun x => by simp only [e, s.gu, integral_const_mul, integral_mul_const, hw.2, one_mul]) rfl
abbrev Cf (N : ℕ) := Fin N → Space
variable {N : ℕ}
lemma slot1 (i : Fin N) : Slot (fun x : Cf N => x i) (fun x y => update x i y) := by
  refine ⟨?_, by simp, by simp⟩
  --> ⊢ MeasurePreserving (fun p => (p.2 i, update p.2 i p.1)) volume volume
  cases N with
  --> i : Fin 0
  | zero => exact i.elim0
  | succ n =>
  --> n : ℕ;  i : Fin (n + 1)
  have e := volume_preserving_piFinSuccAbove (fun _ : Fin (n+1) => Space) i
  --> e : MeasurePreserving (⇑(MeasurableEquiv.piFinSuccAbove (fun x => Space) i)) volume volume
  have := ((MeasurePreserving.id (volume : Measure Space)).prod e.symm).comp (mp_sw.comp ((MeasurePreserving.id (volume : Measure Space)).prod e))
  --> this : MeasurePreserving (Prod.map id ⇑(MeasurableEquiv.piFinSuccAbove (fun x => Space) i).symm ∘ (fun p => (p.2.1, p.1, p.2.2)) ∘ Prod.map id ⇑(MeasurableEquiv.piFinSuccAbove (fun x => Space) i)) (volume.prod volume) (volume.prod volume)
  refine Eq.subst (motive := fun f : Space × Cf (n+1) → Space × Cf (n+1) => MeasurePreserving f) (funext fun p => ?_) this
  --> p : Space × Cf (n + 1)
  --> ⊢ (Prod.map id ⇑(MeasurableEquiv.piFinSuccAbove (fun x => Space) i).symm ∘ (fun p => (p.2.1, p.1, p.2.2)) ∘ Prod.map id ⇑(MeasurableEquiv.piFinSuccAbove (fun x => Space) i)) p = (p.2 i, update p.2 i p.1)
  exact Prod.ext rfl (Fin.insertNth_removeNth (α := fun _ => Space) i p.1 p.2)
def up2 (i j : Fin N) (x : Cf N) (p : Space × Space) := update (update x j p.2) i p.1
lemma slot2 {i j : Fin N} (h : i ≠ j) : Slot (fun x : Cf N => (x i, x j)) (up2 i j) := by
  refine ⟨?_, by simp [up2, h.symm], fun x y z => by funext k; simp only [up2, update_apply]; /-> x : Cf N;  y z : Space × Space;  k : Fin N  ⊢ (if k = i then z.1 else if k = j then z.2 else if k = i then y.1 else if k = j then y.2 else x k) = if k = i then z.1 else if k = j then z.2 else x k -/ split_ifs <;> rfl⟩
  --> ⊢ MeasurePreserving (fun p => ((p.2 i, p.2 j), up2 i j p.2 p.1)) volume volume
  have := mp_sa.comp (((slot1 i).lift (V := Space)).mp.comp (((MeasurePreserving.id (volume : Measure Space)).prod (slot1 j).mp).comp mp_as))
  --> this : MeasurePreserving ((fun p => ((p.1, p.2.1), p.2.2)) ∘ (fun p => (p.2.2 i, p.2.1, update p.2.2 i p.1)) ∘ (Prod.map id fun p => (p.2 j, update p.2 j p.1)) ∘ fun p => (p.1.1, p.1.2, p.2)) volume volume
  simpa [comp_def, h, up2] using this
def ww (x : Space) : ℝ := (gau π 0).ev x
lemma ww_hi : HI ww 1 := (Ga.hi (g := gau π 0) pi_pos).to (fun _ => rfl) (by simp [Ga.tot, gau, vol_eq])
lemma ww_nn (x) : 0 ≤ ww x := by rw [ww, gau_ev]; /-> ⊢ 0 ≤ rexp (-(π * ‖x - 0‖ ^ 2)) -/ positivity
lemma ww_c : Continuous ww := Ga.cont _
lemma ww2 : HI (fun p : Space × Space => ww p.1 * ww p.2) 1 := by simpa using ww_hi.ten ww_hi
def NN (F : X → ℝ) := ∃ G a, HI G a ∧ 0 ≤ a ∧ ∀ᵐ x, G x ≤ F x
lemma HI.nn {F : X → ℝ} {a} (h : HI F a) (k : 0 ≤ a) : NN F := ⟨F, a, h, k, .of_forall fun _ => le_rfl⟩
lemma NN.mona {F G : X → ℝ} (h : NN F) (k : ∀ᵐ x, F x ≤ G x) : NN G := by
  obtain ⟨H, a, h, p, e⟩ := h; /-> H : X → ℝ;  a : ℝ;  h : HI H a;  p : 0 ≤ a;  e : ∀ᵐ (x : X), H x ≤ F x -/ exact ⟨H, a, h, p, (e.and k).mono fun _ h => h.1.trans h.2⟩
lemma NN.mono {F G : X → ℝ} (h : NN F) (k : ∀ x, F x ≤ G x) : NN G := h.mona (.of_forall k)
lemma NN.add {F G : X → ℝ} (h : NN F) (k : NN G) : NN fun x => F x + G x := by
  obtain ⟨H, a, h, p, e⟩ := h; obtain ⟨K, b, k, q, f⟩ := k
  --> H : X → ℝ;  a : ℝ;  h : HI H a;  p : 0 ≤ a;  e : ∀ᵐ (x : X), H x ≤ F x;  K : X → ℝ;  b : ℝ
  --> k : HI K b;  q : 0 ≤ b;  f : ∀ᵐ (x : X), K x ≤ G x
  exact ⟨_, _, h.add k, add_nonneg p q, (e.and f).mono fun _ h => add_le_add h.1 h.2⟩
lemma NN.mul {F : X → ℝ} (h : NN F) {c : ℝ} (k : 0 ≤ c) : NN fun x => c * F x := by
  obtain ⟨H, a, h, p, e⟩ := h
  --> H : X → ℝ;  a : ℝ;  h : HI H a;  p : 0 ≤ a;  e : ∀ᵐ (x : X), H x ≤ F x
  exact ⟨_, _, h.mul c, mul_nonneg k p, e.mono fun _ h => mul_le_mul_of_nonneg_left h k⟩
lemma NN.sum {ι : Type} (s : Finset ι) {F : ι → X → ℝ} (h : ∀ i ∈ s, NN (F i)) : NN fun x => ∑ i ∈ s, F i x := by
  induction s using Finset.cons_induction with
  --> h : ∀ i ∈ ∅, NN (F i)  ⊢ NN fun x => ∑ i ∈ ∅, F i x
  | empty => exact HI.zero.nn le_rfl
  --> a : ι;  h✝ : a ∉ s;  k : (∀ i ∈ s, NN (F i)) → NN fun x => ∑ i ∈ s, F i x
  --> h : ∀ i ∈ cons a s h✝, NN (F i)  ⊢ NN fun x => ∑ i ∈ cons a s h✝, F i x
  | cons a s _ k => simpa only [sum_cons] using (h a (by simp)).add (k fun i m => h i (by simp [m]))
lemma NN.le {F : X → ℝ} (h : NN F) {a} (k : HI F a) : 0 ≤ a := by
  obtain ⟨H, a, h, p, e⟩ := h; /-> k : HI F a✝;  H : X → ℝ;  h : HI H a;  p : 0 ≤ a;  e : ∀ᵐ (x : X), H x ≤ F x  ⊢ 0 ≤ a✝ -/ exact p.trans (h.lea k e)
abbrev L2 (f : X → ℝ) := MemLp f 2 volume
lemma L2.hi {f g : X → ℝ} (a : L2 f) (b : L2 g) : HI (fun x => f x * g x) (∫ x, f x * g x) := .of (a.integrable_mul b)
lemma L2.hs {f : X → ℝ} (a : L2 f) : HI (fun x => f x ^2) (∫ x, f x ^2) := .of a.integrable_sq
lemma L2.ten {f : Y → ℝ} {g : X → ℝ} (a : L2 f) (b : L2 g) : L2 fun p : Y × X => f p.1 * g p.2 :=
  (memLp_two_iff_integrable_sq (a.1.comp_fst.mul b.1.comp_snd)).2 (((L2.hs a).ten (L2.hs b)).to (fun _ => (mul_pow _ _ _).symm) rfl).1
lemma L2.mp {f : X → ℝ} (a : L2 f) {t : Y → X} (m : MeasurePreserving t) : L2 fun y => f (t y) := a.comp_measurePreserving m
def AS (s : Finset (Fin N)) (t : Fin N → X → X) (f : X → ℝ) (x : X) := f x - ∑ i ∈ s, f (t i x)
lemma L2.as (s : Finset (Fin N)) {t : Fin N → X → X} (m : ∀ i, MeasurePreserving (t i)) {f : X → ℝ} (a : L2 f) : L2 (AS s t f) :=
  MemLp.sub a (memLp_finset_sum s fun i _ => L2.mp a (m i))
lemma as_int (s : Finset (Fin N)) {t : Fin N → X → X} (m : ∀ i, MeasurePreserving (t i)) (v : ∀ i x, t i (t i x) = x) {f h : X → ℝ} (a : L2 f) (b : L2 h)
    (e : ∀ i ∈ s, ∀ x, h (t i x) = -h x) (p : 0 ≤ ∫ x, AS s t f x * h x) : 0 ≤ ∫ x, f x * h x := by
  have k := L2.hi a b
  --> k : HI (fun x => f x * h x) (∫ (x : X), f x * h x)
  have : HI (fun x => AS s t f x * h x) ((1+s.card) * ∫ x, f x * h x) := (k.add (HI.sm s fun i => k.mp (m i))).to
    (fun x => by rw [AS, sub_mul, sum_mul, sub_eq_add_neg, ← sum_neg_distrib]; congr 1; exact sum_congr rfl fun i n => by rw [e i n, mul_neg]) (by simp; /-> ⊢ (∫ (x : X), f x * h x) + ↑(#s) * ∫ (x : X), f x * h x = (1 + ↑(#s)) * ∫ (x : X), f x * h x -/ ring)
  rw [this.2] at p; /-> p : 0 ≤ (1 + ↑(#s)) * ∫ (x : X), f x * h x -/ exact nonneg_of_mul_nonneg_right p (by positivity)
def Anti (s : Finset (Fin N)) (f : Cf N → ℝ) := ∀ i ∈ s, ∀ j ∈ s, i ≠ j → ∀ x, f (x ∘ Equiv.swap i j) = -f x
def t1 (i : Fin N) (p : Space × Cf N) := (p.2 i, update p.2 i p.1)
lemma anti_as {s : Finset (Fin N)} (f : Space × Cf N → ℝ) (h : ∀ u, Anti s fun x => f (u,x)) (k) (m : k ∈ s) (p) : AS s t1 f (t1 k p) = -AS s t1 f p := by
  have : ∀ i ∈ s.erase k, f (t1 i (t1 k p)) = -f (t1 i p) := fun i n => by
    --> i : Fin N;  n : i ∈ s.erase k  ⊢ f (t1 i (t1 k p)) = -f (t1 i p)
    have d := ne_of_mem_erase n
    --> d : i ≠ k
    refine Eq.trans ?_ (h _ i (mem_of_mem_erase n) k m d _)
    --> ⊢ f (t1 i (t1 k p)) = (fun x => f (p.2 i, x)) (update p.2 i p.1 ∘ ⇑(Equiv.swap i k))
    simp only [t1, update_of_ne d]; congr 2; funext l
    --> l : Fin N  ⊢ update (update p.2 k p.1) i (p.2 k) l = (update p.2 i p.1 ∘ ⇑(Equiv.swap i k)) l
    simp only [comp, Equiv.swap_apply_def, update_apply]; /-> ⊢ (if l = i then p.2 k else if l = k then p.1 else p.2 l) = if (if l = i then k else if l = k then i else l) = i then p.1 else p.2 (if l = i then k else if l = k then i else l) -/ split_ifs <;> simp_all
  simp only [AS, ← add_sum_erase _ _ m]; rw [sum_congr rfl this]; simp [t1]; /-> ⊢ f (p.2 k, update p.2 k p.1) - (f p + -∑ x ∈ s.erase k, f (p.2 x, update p.2 x p.1)) = f (p.2 k, update p.2 k p.1) + ∑ x ∈ s.erase k, f (p.2 x, update p.2 x p.1) - f p -/ ring
lemma upd_sw {s : Finset (Fin N)} {i j k} (a : i ∈ s) (b : j ∈ s) (c : k ∉ s) (x : Cf N) :
    Equiv.swap i j k = k ∧ ∀ u, update (x ∘ Equiv.swap i j) k u = update x k u ∘ Equiv.swap i j := by
  have : Equiv.swap i j k = k := Equiv.swap_apply_of_ne_of_ne (by grind) (by grind)
  exact ⟨this, fun u => by rw [update_comp_equiv, Equiv.symm_swap, this]⟩
def d1 (ψ : Cf N → ℝ) (s : Finset (Fin N)) (Φ : (Space → ℝ) → ℝ) (x : Cf N) := ∑ i ∈ s, ww (x i) * Φ fun u => ψ (update x i u)
def d2 (ψ : Cf N → ℝ) (s t : Finset (Fin N)) (Φ : (Space × Space → ℝ) → ℝ) (x : Cf N) := ∑ i ∈ s, ∑ j ∈ t, ww (x i) * ww (x j) * Φ fun u => ψ (up2 i j x u)
lemma pauli {ψ : Cf N → ℝ} (a : L2 ψ) {s} (h : Anti s ψ) {g : Space → ℝ} (b : L2 g) :
    NN fun x => (∫ u, g u^2) * ψ x^2 - d1 ψ s (fun χ => (∫ u, g u * χ u)^2) x := by
  have P := L2.ten b a
  --> P : L2 fun p => g p.1 * ψ p.2
  have m (i : Fin N) : MeasurePreserving (t1 i) := (slot1 i).mp
  have p := as_int s m (by simp [t1]) P (L2.as s m P) (anti_as _ fun u i a j b c x => by simp [h i a j b c]) (integral_nonneg fun _ => mul_self_nonneg _)
  --> p : 0 ≤ ∫ (x : Space × Cf N), g x.1 * ψ x.2 * AS s t1 (fun p => g p.1 * ψ p.2) x
  have c i := L2.hi P (L2.mp P (m i))
  --> c : ∀ (i : Fin N), HI (fun x => g x.1 * ψ x.2 * (g (t1 i x).1 * ψ (t1 i x).2)) (∫ (x : Space × Cf N), g x.1 * ψ x.2 * (g (t1 i x).1 * ψ (t1 i x).2))
  have e i := (slot1 i).cross ww_hi (fun x => g (x i) * ψ x) ((c i).to (fun p => by simp [t1]; ring) rfl)
  --> e : ∀ (i : Fin N), HI (fun x => ww (x i) * (∫ (y : Space), g (update x i y i) * ψ (update x i y)) ^ 2) (∫ (x : Space × Cf N), g x.1 * ψ x.2 * (g (t1 i x).1 * ψ (t1 i x).2))
  rw [((((L2.hs b).ten (L2.hs a)).sub (HI.sm s c)).to (fun p => by simp only [AS, ← mul_sum]; ring) rfl).2] at p
  --> p : 0 ≤ ((∫ (x : Space), g x ^ 2) * ∫ (x : Cf N), ψ x ^ 2) - ∑ i ∈ s, ∫ (x : Space × Cf N), g x.1 * ψ x.2 * (g (t1 i x).1 * ψ (t1 i x).2)
  exact ((((L2.hs a).mul _).sub (HI.sm s e)).nn p).mono fun x => by simp [d1]
lemma Dec.l2 {f : Space → ℝ} (h : Dec f) : L2 f := (memLp_two_iff_integrable_sq h.1.aestronglyMeasurable).2 h.sq.int
lemma Dec.l2' {f : Space × Space → ℝ} (h : Dec f) : L2 f := (memLp_two_iff_integrable_sq h.1.aestronglyMeasurable).2 h.sq.int
lemma gcond {ψ : Cf N → ℝ} (a : L2 ψ) (c : Continuous ψ) {s t} (d : ∀ i ∈ s, i ∉ t) (h : Anti t ψ) {f g : Space → ℝ} (hf : Dec f) (hg : Dec g)
    (D : ∀ i j x, i ≠ j → Dec fun u => ψ (up2 i j x u)) :
    NN fun x => (∫ u, g u^2) * d1 ψ s (fun χ => (∫ u, f u * χ u)^2) x - d2 ψ s t (fun χ => (∫ u, f u.1 * g u.2 * χ u)^2) x := by
  simp only [d1, d2, mul_sum, ← sum_sub_distrib]
  --> ⊢ NN fun x => ∑ x_1 ∈ s, ((∫ (u : Space), g u ^ 2) * (ww (x x_1) * (∫ (u : Space), f u * ψ (update x x_1 u)) ^ 2) - ∑ x_2 ∈ t, ww (x x_1) * ww (x x_2) * (∫ (u : Space × Space), f u.1 * g u.2 * ψ (up2 x_1 x_2 x u)) ^ 2)
  refine NN.sum _ fun i m => ?_
  --> i : Fin N;  m : i ∈ s
  --> ⊢ NN fun x => (∫ (u : Space), g u ^ 2) * (ww (x i) * (∫ (u : Space), f u * ψ (update x i u)) ^ 2) - ∑ x_1 ∈ t, ww (x i) * ww (x x_1) * (∫ (u : Space × Space), f u.1 * g u.2 * ψ (up2 i x_1 x u)) ^ 2
  have P := L2.ten hf.l2 a
  --> P : L2 fun p => f p.1 * ψ p.2
  have e := (slot1 i).cross ww_hi (fun x => f (x i) * ψ x) ((L2.hi P (L2.mp P (slot1 i).mp)).to (fun p => by simp; ring) rfl)
  --> e : HI (fun x => ww (x i) * (∫ (y : Space), f (update x i y i) * ψ (update x i y)) ^ 2) (∫ (x : Space × Cf N), f x.1 * ψ x.2 * (f (x.2 i, update x.2 i x.1).1 * ψ (x.2 i, update x.2 i x.1).2))
  have M : Continuous fun p : Cf N × Space => f p.2 * ψ (update p.1 i p.2) := by have := hf.1; /-> this : Continuous f -/ fun_prop
  have L : L2 fun x : Cf N => √(ww (x i)) * ∫ u, f u * ψ (update x i u) :=
    (memLp_two_iff_integrable_sq ((ww_c.comp (continuous_apply i)).sqrt.aestronglyMeasurable.mul M.stronglyMeasurable.integral_prod_right'.aestronglyMeasurable)).2
      (e.to (fun x => by simp [mul_pow, ww_nn]) rfl).1
  refine (pauli L (s := t) (fun j a k b n x => by simp [upd_sw a b (d i m) x, h j a k b n, integral_neg]) hg.l2).mono fun x => le_of_eq ?_
  --> x : Cf N
  --> ⊢ (∫ (u : Space), g u ^ 2) * (√(ww (x i)) * ∫ (u : Space), f u * ψ (update x i u)) ^ 2 - d1 (fun x => √(ww (x i)) * ∫ (u : Space), f u * ψ (update x i u)) t (fun χ => (∫ (u : Space), g u * χ u) ^ 2) x = …
  simp only [d1, mul_pow, sq_sqrt (ww_nn _)]; congr 1; refine sum_congr rfl fun j n => ?_
  --> j : Fin N;  n : j ∈ t
  --> ⊢ ww (x j) * (∫ (u : Space), g u * (√(ww (update x j u i)) * ∫ (u_1 : Space), f u_1 * ψ (update (update x j u) i u_1))) ^ 2 = ww (x i) * ww (x j) * (∫ (u : Space × Space), f u.1 * g u.2 * ψ (up2 i j x u)) ^ 2
  have ne : i ≠ j := by grind
  rw [Measure.volume_eq_prod, integral_prod_symm _ ((hf.ten hg).mul (D i j x ne).tm).int]
  --> ⊢ … = ww (x i) * ww (x j) * (∫ (y : Space) (x_1 : Space), f (x_1, y).1 * g (x_1, y).2 * ψ (up2 i j x (x_1, y))) ^ 2
  simp only [update_of_ne ne, up2, mul_left_comm (g _) (√_), mul_comm (f _) (g _), mul_assoc, integral_const_mul, mul_pow, sq_sqrt (ww_nn _)]; /-> ⊢ ww (x j) * (ww (x i) * (∫ (a : Space), g a * ∫ (u : Space), f u * ψ (update (update x j a) i u)) ^ 2) = ww (x i) * (ww (x j) * (∫ (y : Space), g y * ∫ (a : Space), f a * ψ (update (update x j y) i a)) ^ 2) -/ ring
def rho (g : Space × Space → ℝ) (χ : Space → ℝ) := ∫ v, (∫ u, g (u,v) * χ u)^2
lemma qcond {ψ : Cf N → ℝ} (a : L2 ψ) {s t} (d : ∀ i ∈ s, i ∉ t) (hs : Anti s ψ) (ht : Anti t ψ) {g : Space × Space → ℝ} (b : L2 g) :
    NN fun x => (∫ u, g u^2) * ψ x^2 - d1 ψ s (rho g) x - d1 ψ t (rho fun p => g p.swap) x + d2 ψ s t (fun χ => (∫ u, g u * χ u)^2) x := by
  let F (p : Space × Space × Cf N) := g (p.1,p.2.1) * ψ p.2.2
  have P : L2 F := L2.mp (L2.ten b a) mp_sa
  let U (i : Fin N) (p : Space × Space × Cf N) := (p.2.2 i, p.2.1, update p.2.2 i p.1)
  let W (i : Fin N) (p : Space × Space × Cf N) := (p.1, p.2.2 i, update p.2.2 i p.2.1)
  have mU i : MeasurePreserving (U i) := ((slot1 i).lift (V := Space)).mp
  have mW i : MeasurePreserving (W i) := (MeasurePreserving.id volume).prod (slot1 i).mp
  have ne {i j} (a : i ∈ s) (b : j ∈ t) : i ≠ j := by grind
  have cm {i j} (a : i ∈ s) (b : j ∈ t) (p) : W j (U i p) = U i (W j p) := by simp [U, W, ne a b, (ne a b).symm, update_comm (ne a b)]
  have E : AS s U (AS t W F) = AS t W (AS s U F) := funext fun p => by
    --> p : Space × Space × Cf N  ⊢ AS s U (AS t W F) p = AS t W (AS s U F) p
    simp only [AS, sum_sub_distrib]; rw [sum_comm (s := t), sum_congr rfl fun i a => sum_congr rfl fun j b => congrArg F (cm a b p)]; /-> ⊢ F p - ∑ i ∈ t, F (W i p) - (∑ x ∈ s, F (U x p) - ∑ i ∈ s, ∑ j ∈ t, F (U i (W j p))) = F p - ∑ x ∈ s, F (U x p) - (∑ i ∈ t, F (W i p) - ∑ y ∈ s, ∑ x ∈ t, F (U y (W x p))) -/ ring
  have H := L2.as s mU (L2.as t mW P)
  --> H : L2 (AS s U (AS t W F))
  have p1 := as_int s mU (by simp [U]) (L2.as t mW P) H (fun k m p =>
    anti_as (fun q => AS t W F (q.1,p.2.1,q.2)) (fun u i a j b c x => by
      --> k : Fin N;  m : k ∈ s;  p : Space × Space × Cf N;  u : Space;  i : Fin N;  a : i ∈ s;  j : Fin N
      --> b : j ∈ s;  c : i ≠ j;  x : Fin N → Space
      --> ⊢ (fun x => AS t W F ((u, x).1, p.2.1, (u, x).2)) (x ∘ ⇑(Equiv.swap i j)) = -(fun x => AS t W F ((u, x).1, p.2.1, (u, x).2)) x
      simp only [AS, F, W, hs i a j b c, neg_sub', ← sum_neg_distrib, mul_neg]; congr 1
      --> ⊢ ∑ x_1 ∈ t, g (u, (x ∘ ⇑(Equiv.swap i j)) x_1) * ψ (update (x ∘ ⇑(Equiv.swap i j)) x_1 p.2.1) = ∑ x_1 ∈ t, -(g (u, x x_1) * ψ (update x x_1 p.2.1))
      exact sum_congr rfl fun l n => by simp [upd_sw a b (fun h => d l h n) x, hs i a j b c]) k m (p.1,p.2.2)) (integral_nonneg fun _ => mul_self_nonneg _)
  --> p1 : 0 ≤ ∫ (x : Space × Space × Cf N), AS t W F x * AS s U (AS t W F) x
  have p := as_int t mW (by simp [W]) P H (E ▸ fun k m p =>
    anti_as (fun q => AS s U F (p.1,q)) (fun u i a j b c x => by
      --> k : Fin N;  m : k ∈ t;  p : Space × Space × Cf N;  u : Space;  i : Fin N;  a : i ∈ t;  j : Fin N
      --> b : j ∈ t;  c : i ≠ j;  x : Fin N → Space
      --> ⊢ (fun x => AS s U F (p.1, u, x)) (x ∘ ⇑(Equiv.swap i j)) = -(fun x => AS s U F (p.1, u, x)) x
      simp only [AS, F, U, ht i a j b c, neg_sub', ← sum_neg_distrib, mul_neg]; congr 1
      --> ⊢ ∑ x_1 ∈ s, g ((x ∘ ⇑(Equiv.swap i j)) x_1, u) * ψ (update (x ∘ ⇑(Equiv.swap i j)) x_1 p.1) = ∑ x_1 ∈ s, -(g (x x_1, u) * ψ (update x x_1 p.1))
      exact sum_congr rfl fun l n => by simp [upd_sw a b (d l n) x, ht i a j b c]) k m p.2) p1
  --> p : 0 ≤ ∫ (x : Space × Space × Cf N), F x * AS s U (AS t W F) x
  have cU i := L2.hi P (L2.mp P (mU i))
  --> cU : ∀ (i : Fin N), HI (fun x => F x * F (U i x)) (∫ (x : Space × Space × Cf N), F x * F (U i x))
  have cW i := L2.hi P (L2.mp P (mW i))
  --> cW : ∀ (i : Fin N), HI (fun x => F x * F (W i x)) (∫ (x : Space × Space × Cf N), F x * F (W i x))
  have c2 i j := L2.hi P (L2.mp (L2.mp P (mW j)) (mU i))
  --> c2 : ∀ (i j : Fin N), HI (fun x => F x * F (W j (U i x))) (∫ (x : Space × Space × Cf N), F x * F (W j (U i x)))
  have eU i := (((slot1 i).lift (V := Space)).cross ww_hi (fun x => g (x.2 i, x.1) * ψ x.2) ((cU i).to (fun p => by simp [F, U]; ring) rfl)).fub
  --> eU : ∀ (i : Fin N), HI (fun x => ∫ (y : Space), ww ((y, x).2 i) * (∫ (y_1 : Space), g (((y, x).1, update (y, x).2 i y_1).2 i, ((y, x).1, update (y, x).2 i y_1).1) * ψ ((y, x).1, update (y, x).2 i y_1).2) ^ 2) (∫ (x : Space × Space × Cf N), F x * F (U i x))
  have eW i := (((slot1 i).lift (V := Space)).cross ww_hi (fun x => g (x.1, x.2 i) * ψ x.2) (((cW i).mp mp_sw).to (fun p => by simp [F, W]; ring) rfl)).fub
  --> eW : ∀ (i : Fin N), HI (fun x => ∫ (y : Space), ww ((y, x).2 i) * (∫ (y_1 : Space), g (((y, x).1, update (y, x).2 i y_1).1, ((y, x).1, update (y, x).2 i y_1).2 i) * ψ ((y, x).1, update (y, x).2 i y_1).2) ^ 2) (∫ (x : Space × Space × Cf N), F x * F (W i x))
  have e2 := HI.sum s fun i a => HI.sum t fun j b => (slot2 (ne a b)).cross ww2 (fun x => g (x i, x j) * ψ x) (((c2 i j).mp mp_as).to (fun p => by rw [cm a b]; simp [F, U, W, up2, ne a b, (ne a b).symm]; ring) rfl)
  --> e2 : HI (fun x => ∑ i ∈ s, ∑ i_1 ∈ t, ww (x i, x i_1).1 * ww (x i, x i_1).2 * (∫ (y : Space × Space), g (up2 i i_1 x y i, up2 i i_1 x y i_1) * ψ (up2 i i_1 x y)) ^ 2) (∑ i ∈ s, ∑ i_1 ∈ t, ∫ (x : Space × Space × Cf N), F x * F (W i_1 (U i x)))
  rw [(((((((L2.hs b).ten (L2.hs a)).mp mp_sa).sub (HI.sm s cU)).sub (HI.sm t cW)).add (HI.sm s fun i => HI.sm t (c2 i))).to (fun p => by simp only [AS, ← mul_sum, sum_sub_distrib]; simp only [F]; ring) rfl).2] at p
  --> p : 0 ≤ ((((∫ (x : Space × Space), g x ^ 2) * ∫ (x : Cf N), ψ x ^ 2) - ∑ i ∈ s, ∫ (x : Space × Space × Cf N), F x * F (U i x)) - ∑ i ∈ t, ∫ (x : Space × Space × Cf N), F x * F (W i x)) + ∑ i ∈ s, ∑ i_1 ∈ t, ∫ (x : Space × Space × Cf N), F x * F (W i_1 (U i x))
  refine ((((((L2.hs a).mul _).sub (HI.sm s eU)).sub (HI.sm t eW)).add e2).nn p).mono fun x => le_of_eq ?_
  --> x : Cf N  ⊢ (long)
  congr 1
  --> ⊢ ((∫ (x : Space × Space), g x ^ 2) * ψ x ^ 2 - ∑ i ∈ s, ∫ (y : Space), ww ((y, x).2 i) * (∫ (y_1 : Space), g (((y, x).1, update (y, x).2 i y_1).2 i, ((y, x).1, update (y, x).2 i y_1).1) * ψ ((y, x).1, update (y, x).2 i y_1).2) ^ 2) - ∑ i ∈ t, ∫ (y : Space), ww ((y, x).2 i) * (∫ (y_1 : Space), g (((y, x).1, update (y, x).2 i y_1).1, ((y, x).1, update (y, x).2 i y_1).2 i) * ψ ((y, x).1, update (y, x).2 i y_1).2) ^ 2 = …
  · simp [d1, rho, integral_const_mul]
  --> ⊢ ∑ i ∈ s, ∑ i_1 ∈ t, ww (x i, x i_1).1 * ww (x i, x i_1).2 * (∫ (y : Space × Space), g (up2 i i_1 x y i, up2 i i_1 x y i_1) * ψ (up2 i i_1 x y)) ^ 2 = …
  · exact sum_congr rfl fun i a => sum_congr rfl fun j b => by simp [up2, (ne a b).symm]
lemma Dec.of_cs {V : Type} [NormedAddCommGroup V] {f : V → ℝ} (c : Continuous f) (s : HasCompactSupport f) : Dec f :=
  ⟨c, fun n => (Continuous.bounded_above_of_compact_support (f := fun x => |f x| * (1+‖x‖)^n) (by fun_prop) s.abs.mul_right).imp fun _ h x => (le_abs_self _).trans (h x)⟩
lemma Dec.u1 {ψ : Cf N → ℝ} (h : Dec ψ) (i x) : Dec fun u => ψ (update x i u) :=
  h.cmp _ (by fun_prop) fun u => by simpa using norm_le_pi_norm (update x i u) i
lemma Dec.u2 {ψ : Cf N → ℝ} (h : Dec ψ) (i j x) (n : i ≠ j) : Dec fun u => ψ (up2 i j x u) :=
  h.cmp _ (by unfold up2; fun_prop) fun u => max_le (by simpa [up2] using norm_le_pi_norm (up2 i j x u) i) (by simpa [up2, n.symm] using norm_le_pi_norm (up2 i j x u) j)
lemma Dec.l2n {f : Cf N → ℝ} (h : Dec f) : L2 f := (memLp_two_iff_integrable_sq h.1.aestronglyMeasurable).2 h.sq.int
lemma HI.pi {f : Fin N → Space → ℝ} {a : Fin N → ℝ} (h : ∀ i, HI (f i) (a i)) : HI (fun x : Cf N => ∏ i, f i (x i)) (∏ i, a i) := …  -- left out, as it's much like another proof
lemma HI.pis {f : Fin N → Space → ℝ} {a : Fin N → ℝ} (h : ∀ i, HI (f i) (a i)) (s : Finset (Fin N)) : HI (fun x : Cf N => (∏ i ∈ s, ww (x i)) * ∏ i ∈ sᶜ, f i (x i)) (∏ i ∈ sᶜ, a i) := by
  have e : univ.filter (· ∉ s) = sᶜ := by ext; /-> a✝ : Fin N  ⊢ a✝ ∈ {x | x ∉ s} ↔ a✝ ∈ sᶜ -/ simp
  exact (HI.pi (f := fun i x => if i ∈ s then ww x else f i x) (a := fun i => if i ∈ s then 1 else a i) fun i => by split_ifs; exacts [ww_hi, h i]).to (fun x => by simp [prod_ite, e]) (by simp [prod_ite, e])
lemma HI.p1 {f : Fin N → Space → ℝ} {a : Fin N → ℝ} (h : ∀ i, HI (f i) (a i)) (i) {u : Space → ℝ} {b} (k : HI u b) :
    HI (fun x : Cf N => u (x i) * ∏ k ∈ {i}ᶜ, f k (x k)) (b * ∏ k ∈ {i}ᶜ, a k) :=
  (slot1 i).rep ww_hi k _ (fun x y => prod_congr rfl fun l m => by simp_all) (by simpa using HI.pis h {i})
lemma HI.p2 {f : Fin N → Space → ℝ} {a : Fin N → ℝ} (h : ∀ i, HI (f i) (a i)) {i j} (n : i ≠ j) {u : Space × Space → ℝ} {b} (k : HI u b) :
    HI (fun x : Cf N => u (x i, x j) * ∏ k ∈ {i,j}ᶜ, f k (x k)) (b * ∏ k ∈ {i,j}ᶜ, a k) :=
  (slot2 n).rep ww2 k _ (fun x y => prod_congr rfl fun l m => by simp_all [up2]) (by simpa only [prod_pair n] using HI.pis h {i,j})
end
open MeasureTheory Finset Real
set_option maxHeartbeats 1000000
def Ga.cou (g : Ga) (x y z : ℝ) := g.c * (2*Numerics.PI/g.a * Numerics.boys 0 (g.a * Numerics.dd x y z g.x g.y g.z))
lemma cou1 {g : Ga} (h : 0 < g.a) (c : g.c = 1) (A : Space) : ∫ x, 1/‖x-A‖ * g.ev x = 2*π/g.a * Numerics.boys 0 (g.a * g.r2 A) := by
  let B (u : ℝ) := ∫ s in (0:ℝ)..u, exp (-(g.a*g.r2 A)*s^2)
  have dB u : HasDerivAt B (exp (-(g.a*g.r2 A)*u^2)) u := (Continuous.integral_hasStrictDerivAt (by fun_prop) _ _).hasDerivAt
  have D (t : ℝ) : HasDerivAt (fun t => π*√π/g.a * B (t/√(g.a+t^2))) ((g.cv (t^2)).ev A) t := by
    have p : 0 < g.a+t^2 := by positivity
    have q := sqrt_pos.2 p
    --> q : 0 < √(g.a + t ^ 2)
    have e := sq_sqrt p.le
    --> e : √(g.a + t ^ 2) ^ 2 = g.a + t ^ 2
    refine (((dB _).comp t ((hasDerivAt_id' t).fun_div (((hasDerivAt_pow 2 t).const_add g.a).sqrt p.ne') q.ne')).const_mul _).congr_deriv ?_
    --> ⊢ π * √π / g.a * (rexp (-(g.a * g.r2 A) * (t / √(g.a + t ^ 2)) ^ 2) * ((1 * √(g.a + t ^ 2) - t * (↑2 * t ^ (2 - 1) / (2 * √(g.a + t ^ 2)))) / √(g.a + t ^ 2) ^ 2)) = (g.cv (t ^ 2)).ev A
    rw [show (g.cv (t^2)).ev A = g.c * Numerics.vol (g.a+t^2) * exp (-(g.a*t^2/(g.a+t^2)*g.r2 A)) from rfl, div_pow, e, c, vol_eq, sqrt_div pi_pos.le,
      show -(g.a*g.r2 A)*(t^2/(g.a+t^2)) = -(g.a*t^2/(g.a+t^2)*g.r2 A) by ring]
    --> ⊢ π * √π / g.a * (rexp (-(g.a * t ^ 2 / (g.a + t ^ 2) * g.r2 A)) * (… / (g.a + t ^ 2))) = 1 * (π / (g.a + t ^ 2) * (√π / √(g.a + t ^ 2))) * rexp (-(g.a * t ^ 2 / (g.a + t ^ 2) * g.r2 A))
    norm_num; field_simp; /-> ⊢ √(g.a + t ^ 2) ^ 2 - t ^ 2 = g.a -/ linarith
  have T : Filter.Tendsto (fun t : ℝ => t/√(g.a+t^2)) .atTop (nhds 1) := by
    have := ((((Filter.tendsto_pow_atTop (α := ℝ) two_ne_zero).const_div_atTop g.a).add_const 1).inv₀ (by simp)).sqrt
    --> this : Filter.Tendsto (fun x => √(g.a / x ^ 2 + 1)⁻¹) Filter.atTop (nhds √(0 + 1)⁻¹)
    rw [zero_add, inv_one, sqrt_one] at this
    --> this : Filter.Tendsto (fun x => √(g.a / x ^ 2 + 1)⁻¹) Filter.atTop (nhds 1)
    refine this.congr' ((Filter.eventually_gt_atTop 0).mono fun t p => ?_)
    --> t : ℝ;  p : 0 < t  ⊢ √(g.a / t ^ 2 + 1)⁻¹ = (fun t => t / √(g.a + t ^ 2)) t
    dsimp only; /-> ⊢ √(g.a / t ^ 2 + 1)⁻¹ = t / √(g.a + t ^ 2) -/ rw [div_add_one (by positivity), inv_div, sqrt_div (sq_nonneg _), sqrt_sq p.le]
  have L := ((dB 1).continuousAt.tendsto.comp T).const_mul (π*√π/g.a)
  --> L : Filter.Tendsto (fun x => π * √π / g.a * (B ∘ fun t => t / √(g.a + t ^ 2)) x) Filter.atTop (nhds (π * √π / g.a * B 1))
  have H (t : ℝ) := Ga.hcv (g := g) (b := t^2) (by positivity) A
  --> H : ∀ (t : ℝ), HI (fun p => g.ev p * (gau (t ^ 2) A).ev p) ((g.cv (t ^ 2)).ev A)
  have p (t : ℝ) x : 0 ≤ g.ev x * (gau (t^2) A).ev x := by rw [gau_ev, Ga.ev, c]; /-> ⊢ 0 ≤ 1 * rexp (-(g.a * g.r2 x)) * rexp (-(t ^ 2 * ‖x - A‖ ^ 2)) -/ positivity
  have q (t : ℝ) := HI.zero.le (H t) (p t)
  --> q : ∀ (t : ℝ), 0 ≤ (g.cv (t ^ 2)).ev A
  have I : Integrable (Function.uncurry fun (t : ℝ) x => g.ev x * (gau (t^2) A).ev x) ((volume.restrict (Set.Ioi 0)).prod volume) := by
    refine (integrable_prod_iff (Continuous.aestronglyMeasurable (by simp only [gau_ev]; fun_prop))).2 ⟨.of_forall fun t => (H t).1, ?_⟩
    --> ⊢ Integrable (fun x => ∫ (y : Space), ‖Function.uncurry (fun t x => g.ev x * (gau (t ^ 2) A).ev x) (x, y)‖) (volume.restrict (Set.Ioi 0))
    simp only [Function.uncurry, norm_of_nonneg (p _ _), (H _).2]
    --> ⊢ Integrable (fun x => (g.cv (x ^ 2)).ev A) (volume.restrict (Set.Ioi 0))
    exact integrableOn_Ioi_deriv_of_nonneg' (fun t _ => D t) (fun t _ => q t) L
  have S := integral_integral_swap I
  --> S : ∫ (x : ℝ) in Set.Ioi 0, ∫ (y : Space), g.ev y * (gau (x ^ 2) A).ev y = ∫ (y : Space), ∫ (x : ℝ) in Set.Ioi 0, g.ev y * (gau (x ^ 2) A).ev y
  simp only [(H _).2] at S
  --> S : ∫ (x : ℝ) in Set.Ioi 0, (g.cv (x ^ 2)).ev A = …
  rw [integral_Ioi_of_hasDerivAt_of_nonneg' (fun t _ => D t) (fun t _ => q t) L] at S
  --> S : π * √π / g.a * B 1 - π * √π / g.a * B (0 / √(g.a + 0 ^ 2)) = …
  have e x : ∫ t in Set.Ioi (0:ℝ), g.ev x * (gau (t^2) A).ev x = √π/2 * (1/‖x-A‖ * g.ev x) := by
    simp only [gau_ev, integral_const_mul, mul_comm _ (‖x-A‖^2), ← neg_mul]
    --> ⊢ g.ev x * ∫ (a : ℝ) in Set.Ioi 0, rexp (-‖x - A‖ ^ 2 * a ^ 2) = √π / 2 * (1 / ‖x - A‖ * g.ev x)
    rw [integral_gaussian_Ioi, sqrt_div pi_pos.le, sqrt_sq (norm_nonneg _)]; /-> ⊢ g.ev x * (√π / ‖x - A‖ / 2) = √π / 2 * (1 / ‖x - A‖ * g.ev x) -/ ring
  rw [funext e, integral_const_mul] at S
  --> S : π * √π / g.a * B 1 - π * √π / g.a * B (0 / √(g.a + 0 ^ 2)) = √π / 2 * ∫ (a : Space), 1 / ‖a - A‖ * g.ev a
  refine mul_left_cancel₀ (a := √π/2) (by positivity) (S.symm.trans ?_)
  --> ⊢ π * √π / g.a * B 1 - π * √π / g.a * B (0 / √(g.a + 0 ^ 2)) = √π / 2 * (2 * π / g.a * Numerics.boys 0 (g.a * g.r2 A))
  simp [B, Numerics.boys]; /-> ⊢ π * √π / g.a * ∫ (s : ℝ) in 0..1, rexp (-(g.a * g.r2 A * s ^ 2)) = √π / 2 * (2 * π / g.a * ∫ (s : ℝ) in 0..1, rexp (-(g.a * g.r2 A * s ^ 2))) -/ ring
lemma Ga.hcou {g : Ga} (h : 0 < g.a) (A : Space) : HI (fun x => 1/‖x-A‖ * g.ev x) (g.cou (A 0) (A 1) (A 2)) :=
  (HI.mul ⟨(Ga.dec (g := {g with c := 1}) h).s1 A, cou1 (g := {g with c := 1}) h rfl A⟩ g.c).to (fun x => by simp only [Ga.ev, Ga.r2]; ring) rfl
def Ga.eri (g h : Ga) := h.c * (g.cv h.a).cou h.x h.y h.z
lemma Ga.heri {g h : Ga} (a : 0 < g.a) (b : 0 < h.a) : HI (fun p : Space × Space => 1/‖p.1-p.2‖ * (g.ev p.1 * h.ev p.2)) (g.eri h) := by
  have I := HI.of ((Ga.dec a).s2 (Ga.dec b))
  --> I : HI (fun p => 1 / ‖p.1 - p.2‖ * (g.ev p.1 * h.ev p.2)) (∫ (x : Space × Space), 1 / ‖x.1 - x.2‖ * (g.ev x.1 * h.ev x.2))
  have m : MeasurePreserving fun p : Space × Space => (p.1, (p.1+h.ctr)-p.2) :=
    (MeasurePreserving.id volume).skew_product (g := fun x y : Space => (x+h.ctr)-y) (by fun_prop) (.of_forall fun x => (Measure.measurePreserving_sub_left volume _).map_eq)
  refine ⟨I.1, (I.mp m).fub.2.symm.trans (((Ga.hcou (Ga.cv_pos a b) h.ctr).mul h.c).to (fun z => ?_) rfl).2⟩
  --> z : Space
  --> ⊢ h.c * (1 / ‖z - h.ctr‖ * (g.cv h.a).ev z) = ∫ (y : Space), 1 / ‖((y, z).1, (y, z).1 + h.ctr - (y, z).2).1 - ((y, z).1, (y, z).1 + h.ctr - (y, z).2).2‖ * (g.ev ((y, z).1, (y, z).1 + h.ctr - (y, z).2).1 * h.ev ((y, z).1, (y, z).1 + h.ctr - (y, z).2).2)
  refine ((((Ga.hcv (add_pos a b) z).mul _).mul _).to (fun x => ?_) rfl).2.symm
  --> x : Space
  --> ⊢ h.c * (1 / ‖z - h.ctr‖ * (g.ev x * (gau h.a z).ev x)) = 1 / ‖((x, z).1, (x, z).1 + h.ctr - (x, z).2).1 - ((x, z).1, (x, z).1 + h.ctr - (x, z).2).2‖ * (g.ev ((x, z).1, (x, z).1 + h.ctr - (x, z).2).1 * h.ev ((x, z).1, (x, z).1 + h.ctr - (x, z).2).2)
  dsimp only; rw [show x-(x+h.ctr-z) = z-h.ctr by abel, gau_ev]
  --> ⊢ h.c * (1 / ‖z - h.ctr‖ * (g.ev x * rexp (-(h.a * ‖x - z‖ ^ 2)))) = 1 / ‖z - h.ctr‖ * (g.ev x * h.ev (x + h.ctr - z))
  simp only [Ga.ev, Ga.r2_eq, show x+h.ctr-z-h.ctr = x-z by abel]; /-> ⊢ h.c * (1 / ‖z - h.ctr‖ * (g.c * rexp (-(g.a * ‖x - g.ctr‖ ^ 2)) * rexp (-(h.a * ‖x - z‖ ^ 2)))) = 1 / ‖z - h.ctr‖ * (g.c * rexp (-(g.a * ‖x - g.ctr‖ ^ 2)) * (h.c * rexp (-(h.a * ‖x - z‖ ^ 2)))) -/ ring
section
variable {N : ℕ}
def PS (f : Fin N → Fin N → ℝ) := ∑ i, ∑ j ∈ Iio i, f i j
lemma PS_eq (f : Fin N → Fin N → ℝ) (h : ∀ i j, f i j = f j i) : ∑ i, ∑ j, f i j = 2 * PS f + ∑ i, f i i := …  -- left out, as it's much like another proof
def Vn (nu : List (ℝ × Space)) (x : Space) := (nu.map fun n => n.1/‖x-n.2‖).sum
lemma Vn_hi (nu : List (ℝ × Space)) {f : Space → ℝ} {a : Space → ℝ} (h : ∀ A, HI (fun x => 1/‖x-A‖ * f x) (a A)) : HI (fun x => Vn nu x * f x) (nu.map fun n => n.1 * a n.2).sum := by
  induction nu with
  --> ⊢ HI (fun x => Vn [] x * f x) (List.map (fun n => n.1 * a n.2) []).sum
  | nil => simpa [Vn] using HI.zero
  --> n : ℝ × Space;  l : List (ℝ × Space)
  --> k : HI (fun x => Vn l x * f x) (List.map (fun n => n.1 * a n.2) l).sum
  --> ⊢ HI (fun x => Vn (n :: l) x * f x) (List.map (fun n => n.1 * a n.2) (n :: l)).sum
  | cons n l k => exact (((h n.2).mul n.1).add k).to (fun x => by simp [Vn]; ring) (by simp)
def pd (ψ : Cf N → ℝ) (i : Fin N) (k : Fin 3) (x : Cf N) := fderiv ℝ ψ x (Pi.single i (ek k))
lemma pd_hd {ψ : Cf N → ℝ} (h : ContDiff ℝ (⊤ : ℕ∞) ψ) (i k x) : HD k (fun u => ψ (Function.update x i u)) (fun u => pd ψ i k (Function.update x i u)) := fun u => by
  --> ⊢ HasDerivAt (fun t => (fun u => ψ (Function.update x i u)) (u + t • ek k)) ((fun u => pd ψ i k (Function.update x i u)) u) 0
  have := ((h.differentiable (by simp) (Function.update x i u)).hasFDerivAt.hasLineDerivAt (Pi.single i (ek k)))
  --> this : HasLineDerivAt ℝ ψ ((fderiv ℝ ψ (Function.update x i u)) (Pi.single i (ek k))) (Function.update x i u) (Pi.single i (ek k))
  refine HasDerivAt.congr_of_eventuallyEq this (.of_forall fun t => congrArg ψ (funext fun j => ?_))
  --> t : ℝ;  j : Fin N
  --> ⊢ Function.update x i (u + t • ek k) j = (Function.update x i u + t • Pi.single i (ek k)) j
  by_cases e : j = i <;> simp [e]
def en (nu : List (ℝ × Space)) (ψ : Cf N → ℝ) (x : Cf N) := 1/2 * (∑ i, ∑ k, pd ψ i k x^2) + (coulomb nu x + nuclearRepulsion nu) * ψ x^2
lemma en_eq (up nu) (ψ : Cf N → ℝ) : (molecule N up nu).energy ψ = ∫ x, en nu ψ x := by
  simp only [Particles.energy, molecule, kinetic, en, pd, ek, ← sum_div]; congr 1; ext x; /-> x : Fin N → Space  ⊢ (∑ i, ∑ i_1, (fderiv ℝ ψ x) (Pi.single i (EuclideanSpace.single i_1 1)) ^ 2) / (2 * 1) + (coulomb nu x + nuclearRepulsion nu) * ψ x ^ 2 = 1 / 2 * ∑ i, ∑ k, (fderiv ℝ ψ x) (Pi.single i (EuclideanSpace.single k 1)) ^ 2 + (coulomb nu x + nuclearRepulsion nu) * ψ x ^ 2 -/ ring
lemma cutoff {up nu} {ψ : Cf N → ℝ} (h : ContDiff ℝ (⊤ : ℕ∞) ψ) (A : Pauli up ψ) {n v B : ℝ} {t : Fin N → Fin 3 → ℝ} (hn : HI (fun x => ψ x^2) n) (p : 0 < n)
    (ht : ∀ i k, HI (fun x => pd ψ i k x^2) (t i k)) (hv : HI (fun x => (coulomb nu x + nuclearRepulsion nu) * ψ x^2) v) (l : 1/2*(∑ i, ∑ k, t i k) + v < B*n) :
    ∃ φ, (molecule N up nu).IsState φ ∧ (molecule N up nu).energy φ < B := by
  let b0 : ContDiffBump (0 : Space) := ⟨1,2,one_pos,one_lt_two⟩
  obtain ⟨b, bc, bs, b1, bw⟩ : ∃ b : Cf N → ℝ, ContDiff ℝ (⊤ : ℕ∞) b ∧ HasCompactSupport b ∧ b 0 = 1 ∧ ∀ (σ : Equiv.Perm (Fin N)) x, b (x ∘ σ) = b x := by
    refine ⟨fun x => ∏ i, b0 (x i), contDiff_prod fun i _ => b0.contDiff.comp (contDiff_apply ℝ _ i), .intro (isCompact_univ_pi fun _ => b0.hasCompactSupport) fun x k => ?_, prod_eq_one fun _ _ => b0.one_of_mem_closedBall (by simp [b0]), fun σ x => Equiv.prod_comp σ fun i => b0 (x i)⟩
    --> x : Cf N;  k : x ∉ Set.univ.pi fun x => tsupport ↑b0  ⊢ ∏ i, ↑b0 (x i) = 0
    rw [Set.mem_univ_pi, not_forall] at k; obtain ⟨i, k⟩ := k
    --> i : Fin N;  k : x i ∉ tsupport ↑b0
    exact prod_eq_zero (mem_univ i) (image_eq_zero_of_notMem_tsupport k)
  obtain ⟨e, e0, e1, eT⟩ : ∃ e : ℕ → ℝ, (∀ m, 0 < e m) ∧ (∀ m, e m ≤ 1) ∧ Filter.Tendsto e .atTop (nhds 0) :=
    ⟨_, fun m => by positivity, fun m => div_le_one_of_le₀ (by simp) (by positivity), tendsto_one_div_add_atTop_nhds_zero_nat⟩
  have c0 := bc.continuous
  --> c0 : Continuous b
  have pc {f : Cf N → ℝ} (h : ContDiff ℝ (⊤ : ℕ∞) f) (i k) : Continuous (pd f i k) := (h.continuous_fderiv (by simp)).clm_apply continuous_const
  obtain ⟨C, hC⟩ := (Dec.of_cs c0 bs).sq.bd
  --> C : ℝ;  hC : ∀ (x : Cf N), |b x ^ 2| ≤ C
  have DC (F : ℝ → Cf N → ℝ) (G : Cf N → ℝ) (i : Integrable G) (m : ∀ s, AEStronglyMeasurable (F s)) (c : ∀ x, Continuous (F · x)) (k : ∀ m x, ‖F (e m) x‖ ≤ G x) {a} (z : HI (F 0) a) :
      ∃ r : ℕ → ℝ, (∀ m, HI (F (e m)) (r m)) ∧ Filter.Tendsto r .atTop (nhds a) :=
    ⟨_, fun j => .of (i.mono' (m _) (.of_forall (k j))), z.2 ▸ tendsto_integral_of_dominated_convergence G (fun _ => m _) i (fun j => .of_forall (k j)) (.of_forall fun x => ((c x).tendsto 0).comp eT)⟩
  have D0 {f : Cf N → ℝ} {a} (z : HI f a) := DC (fun s x => b (s•x)^2 * f x) _ (z.1.norm.const_mul C) (fun s => (Continuous.aestronglyMeasurable (by fun_prop)).mul z.1.1) (by intro; fun_prop) (fun m x => by rw [norm_mul]; gcongr; exact hC _) (z.to (by simp [b1]) rfl)
  --> D0 : ∀ {f : Cf N → ℝ} {a : ℝ}, HI f a → ∃ r, (∀ (m : ℕ), HI (fun x => b (e m • x) ^ 2 * f x) (r m)) ∧ Filter.Tendsto r Filter.atTop (nhds a)
  have D1 i k : ∃ r : ℕ → ℝ, (∀ m, HI (fun x => (b (e m•x)*pd ψ i k x + e m*pd b i k (e m•x)*ψ x)^2) (r m)) ∧ Filter.Tendsto r .atTop (nhds (t i k)) := by
    have c1 := pc bc i k; have := pc h i k; have := h.continuous
    --> c1 : Continuous (pd b i k);  this✝ : Continuous (pd ψ i k);  this : Continuous ψ
    obtain ⟨K, hK⟩ := (Dec.of_cs c1 (bs.fderiv_apply ℝ _)).sq.bd
    --> K : ℝ;  hK : ∀ (x : Cf N), |pd b i k x ^ 2| ≤ K
    refine DC (fun s x => (b (s•x)*pd ψ i k x + s*pd b i k (s•x)*ψ x)^2) _ ((((ht i k).mul C).add (hn.mul (1^2*K))).mul 2).1 (fun s => Continuous.aestronglyMeasurable (by fun_prop)) (by intro; fun_prop) (fun m x => ?_) ((ht i k).to (by simp [b1]) rfl)
    --> m : ℕ;  x : Cf N  ⊢ ‖…‖ ≤ 2 * (C * pd ψ i k x ^ 2 + 1 ^ 2 * K * ψ x ^ 2)
    rw [norm_of_nonneg (sq_nonneg _)]; refine add_sq_le.trans ?_; simp only [mul_pow]
    --> ⊢ 2 * (b (e m • x) ^ 2 * pd ψ i k x ^ 2 + e m ^ 2 * pd b i k (e m • x) ^ 2 * ψ x ^ 2) ≤ …
    have := (e0 m).le; have := e1 m; have := le_of_abs_le (hC (e m•x)); have := le_of_abs_le (hK (e m•x)); /-> this✝² : 0 ≤ e m;  this✝¹ : e m ≤ 1;  this✝ : b (e m • x) ^ 2 ≤ C;  this : pd b i k (e m • x) ^ 2 ≤ K -/ gcongr
  choose T T1 T2 using D1
  --> T : Fin N → Fin 3 → ℕ → ℝ
  --> T1 : ∀ (i : Fin N) (k : Fin 3) (m : ℕ), HI (fun x => (b (e m • x) * pd ψ i k x + e m * pd b i k (e m • x) * ψ x) ^ 2) (T i k m)
  --> T2 : ∀ (i : Fin N) (k : Fin 3), Filter.Tendsto (T i k) Filter.atTop (nhds (t i k))
  obtain ⟨M, M1, M2⟩ := D0 hn; obtain ⟨V, V1, V2⟩ := D0 hv
  --> M : ℕ → ℝ;  M1 : ∀ (m : ℕ), HI (fun x => b (e m • x) ^ 2 * ψ x ^ 2) (M m)
  --> M2 : Filter.Tendsto M Filter.atTop (nhds n);  V : ℕ → ℝ
  --> V1 : ∀ (m : ℕ), HI (fun x => b (e m • x) ^ 2 * ((coulomb nu x + nuclearRepulsion nu) * ψ x ^ 2)) (V m)
  --> V2 : Filter.Tendsto V Filter.atTop (nhds v)
  obtain ⟨m, p, l⟩ := ((M2.eventually_const_lt p).and ((((tendsto_finset_sum univ fun i _ => tendsto_finset_sum univ fun k _ => T2 i k).const_mul (1/2)).add V2).eventually_lt (M2.const_mul B) l)).exists
  --> m : ℕ;  p : 0 < M m;  l : 1 / 2 * ∑ c, ∑ c_1, T c c_1 m + V m < B * M m
  obtain ⟨c, hc⟩ : ∃ c : ℝ, c^2 = (M m)⁻¹ := ⟨_, sq_sqrt (by positivity)⟩
  refine ⟨fun x => c * (b (e m•x) * ψ x), ⟨by fun_prop, (bs.comp_smul (e0 m).ne').mul_right.mul_left, fun i j a s x => ?_, (((M1 m).mul (c^2)).to (fun _ => by ring) (by rw [hc]; field_simp)).2⟩, ?_⟩
  --> i j : Fin N;  a : i ≠ j;  s : ↑i < up ↔ ↑j < up;  x : Fin N → Space
  --> ⊢ (fun x => c * (b (e m • x) * ψ x)) (x ∘ ⇑(Equiv.swap i j)) = -(fun x => c * (b (e m • x) * ψ x)) x
  · dsimp only; rw [A i j a s, show b (e m • x ∘ Equiv.swap i j) = b (e m•x) from bw _ (e m•x)]; /-> ⊢ c * (b (e m • x) * -ψ x) = -(c * (b (e m • x) * ψ x)) -/ ring
  --> ⊢ ((molecule N up nu).energy fun x => c * (b (e m • x) * ψ x)) < B
  have d i k x : pd (fun x => c * (b (e m•x) * ψ x)) i k x = c*(b (e m•x)*pd ψ i k x + e m*pd b i k (e m•x)*ψ x) := by
    have : HasFDerivAt (fun x => c * (b (e m•x) * ψ x)) _ x := (((bc.differentiable (by simp) _).hasFDerivAt.comp x ((hasFDerivAt_id (𝕜 := ℝ) x).const_smul (e m))).mul (h.differentiable (by simp) x).hasFDerivAt).const_mul c
    --> this : HasFDerivAt (fun x => c * (b (e m • x) * ψ x)) (c • ((b ∘ (e m • id)) x • fderiv ℝ ψ x + ψ x • fderiv ℝ b ((e m • id) x) ∘SL (e m • ContinuousLinearMap.id ℝ (Cf N)))) x
    rw [pd, this.fderiv]; simp [pd]; /-> ⊢ c * (b (e m • x) * (fderiv ℝ ψ x) (Pi.single i (ek k))) + c * (ψ x * (e m * (fderiv ℝ b (e m • x)) (Pi.single i (ek k)))) = c * (b (e m • x) * (fderiv ℝ ψ x) (Pi.single i (ek k)) + e m * (fderiv ℝ b (e m • x)) (Pi.single i (ek k)) * ψ x) -/ ring
  rw [en_eq, (((((HI.sm univ fun i => HI.sm univ fun k => T1 i k m).mul (1/2)).add (V1 m)).mul (c^2)).to (fun x => by simp only [en, d, mul_pow, ← mul_sum]; ring) rfl).2, hc, inv_mul_lt_iff₀' p]
  --> ⊢ 1 / 2 * ∑ i, ∑ i_1, T i i_1 m + V m < B * M m
  exact l
open Equiv in
def SG (up : ℕ) : Finset (Perm (Fin N)) := univ.filter fun σ => ∀ i, (σ i).val < up ↔ i.val < up
def sg (σ : Equiv.Perm (Fin N)) : ℝ := ((Equiv.Perm.sign σ : ℤ) : ℝ)
lemma sg2 (σ : Equiv.Perm (Fin N)) : sg σ * sg σ = 1 := by rcases Int.units_eq_one_or (Equiv.Perm.sign σ) with h | h <;> simp [sg, h]
lemma sgs (σ : Equiv.Perm (Fin N)) {i j} (h : i ≠ j) : sg (σ * Equiv.swap i j) = -sg σ := by simp [sg, h]
lemma SGs {up} (σ : Equiv.Perm (Fin N)) {i j : Fin N} (h : i.val < up ↔ j.val < up) (m : σ ∈ SG up) : σ * Equiv.swap i j ∈ SG up := by
  simp only [SG, mem_filter, mem_univ, true_and] at *; intro k; rw [Equiv.Perm.mul_apply, m, Equiv.swap_apply_def]; grind
def xf (f g : Space → ℝ) (c : ℝ) (p : Space × Space) := 1/‖p.1-p.2‖ * (f p.1*f p.1*(g p.2*g p.2)) - c * (1/‖p.1-p.2‖ * (f p.1*g p.1*(g p.2*f p.2)))
lemma slater (up nu) {φ : Fin N → Space → ℝ} {d : Fin N → Fin 3 → Space → ℝ} (n : ∀ i, Nice (φ i) (d i)) (c : ∀ i, ContDiff ℝ (⊤ : ℕ∞) (φ i))
    (o : ∀ i j : Fin N, (i.val < up ↔ j.val < up) → ∫ x, φ i x * φ j x = if i = j then 1 else 0) {B : ℝ}
    (l : 1/2 * (∑ i, ∑ k, ∫ x, d i k x * d i k x) - (∑ i, ∫ x, Vn nu x * (φ i x * φ i x)) + 1/2 * (∑ i, ∑ j, ∫ p, xf (φ i) (φ j) (if (i.val < up ↔ j.val < up) then 1 else 0) p) + nuclearRepulsion nu < B) :
    ∃ φ, (molecule N up nu).IsState φ ∧ (molecule N up nu).energy φ < B := by
  let G : Finset (Equiv.Perm (Fin N)) := SG up
  have mG {σ} (m : σ ∈ G) (i) : (σ i).val < up ↔ i.val < up := (mem_filter.1 m).2 i
  let ψ (x : Cf N) := ∑ σ ∈ G, sg σ * ∏ i, φ (σ i) (x i)
  have cψ : ContDiff ℝ (⊤ : ℕ∞) ψ := .sum fun σ _ => contDiff_const.mul (contDiff_prod fun i _ => (c _).comp (contDiff_apply ℝ _ i))
  have dm i j := (n i).a.mul (n j).a.tm
  --> dm : ∀ (i j : Fin N), Dec fun x => φ i x * φ j x
  have S (σ τ : Equiv.Perm (Fin N)) k := HI.of (dm (σ k) (τ k)).int
  --> S : ∀ (σ τ : Equiv.Perm (Fin N)) (k : Fin N), HI (fun x => φ (σ k) x * φ (τ k) x) (∫ (x : Space), φ (σ k) x * φ (τ k) x)
  have P {σ τ} (a : σ ∈ G) (b : τ ∈ G) (s : Finset (Fin N)) (h : ¬ ∀ k ∈ s, σ k = τ k) : ∏ k ∈ s, ∫ x, φ (σ k) x * φ (τ k) x = 0 := by
    push Not at h; obtain ⟨k, m, h⟩ := h; /-> k : Fin N;  m : k ∈ s;  h : σ k ≠ τ k -/ exact prod_eq_zero m (by rw [o _ _ (by rw [mG a, mG b]), if_neg h])
  have o1 i : ∫ x, φ i x * φ i x = 1 := by simpa using o i i Iff.rfl
  have h0 : HI (fun x => ψ x^2) G.card := (HI.bil1 G G (fun σ (x : Cf N) => ∏ i, φ (σ i) (x i)) (fun σ x => ∏ i, φ (σ i) (x i)) sg sg fun σ τ => (HI.pi (S σ τ)).to (fun _ => prod_mul_distrib) rfl).to (fun _ => (sq _).symm) (by
    --> ⊢ ∑ i ∈ G, ∑ j ∈ G, (sg i * ∏ i_1, ∫ (x : Space), φ (i i_1) x * φ (j i_1) x) * sg j = ↑(#G)
    rw [cast_card]; refine sum_congr rfl fun σ a => ?_
    --> σ : Equiv.Perm (Fin N);  a : σ ∈ G
    --> ⊢ ∑ j ∈ G, (sg σ * ∏ i, ∫ (x : Space), φ (σ i) x * φ (j i) x) * sg j = 1
    rw [sum_eq_single_of_mem σ a fun τ b e => by rw [P a b _ fun h => e (Equiv.ext fun k => (h k (mem_univ _)).symm)]; simp]; /-> ⊢ (sg σ * ∏ i, ∫ (x : Space), φ (σ i) x * φ (σ i) x) * sg σ = 1 -/ simp [o1, sg2])
  have h1 (i) (w : Space → ℝ) (f : Fin N → Space → ℝ) (I : ∀ a b, Integrable fun x => w x * (f a x * f b x)) :
      HI (fun x : Cf N => w (x i) * (∑ σ ∈ G, sg σ * (f (σ i) (x i) * ∏ k ∈ {i}ᶜ, φ (σ k) (x k)))^2) (∑ σ ∈ G, ∫ x, w x * (f (σ i) x * f (σ i) x)) := by
    let F (σ : Equiv.Perm (Fin N)) (x : Cf N) := f (σ i) (x i) * ∏ k ∈ {i}ᶜ, φ (σ k) (x k)
    refine (HI.bil G G (fun x : Cf N => w (x i)) F F sg sg fun σ τ => (HI.p1 (S σ τ) i (.of (I (σ i) (τ i)))).to (fun _ => by simp only [F, prod_mul_distrib]; ring) rfl).to (fun _ => by rw [sq]) (sum_congr rfl fun σ a => ?_)
    --> σ : Equiv.Perm (Fin N);  a : σ ∈ G
    --> ⊢ ∑ j ∈ G, sg σ * ((∫ (x : Space), w x * (f (σ i) x * f (j i) x)) * ∏ k ∈ {i}ᶜ, ∫ (x : Space), φ (σ k) x * φ (j k) x) * sg j = …
    rw [sum_eq_single_of_mem σ a fun τ b e => ?_]
    --> ⊢ sg σ * ((∫ (x : Space), w x * (f (σ i) x * f (σ i) x)) * ∏ k ∈ {i}ᶜ, ∫ (x : Space), φ (σ k) x * φ (σ k) x) * sg σ = …
    · simp only [o1, prod_const_one]; rw [mul_right_comm, sg2]; /-> ⊢ 1 * ((∫ (x : Space), w x * (f (σ i) x * f (σ i) x)) * 1) = ∫ (x : Space), w x * (f (σ i) x * f (σ i) x) -/ ring
    --> τ : Equiv.Perm (Fin N);  b : τ ∈ G;  e : τ ≠ σ
    --> ⊢ sg σ * ((∫ (x : Space), w x * (f (σ i) x * f (τ i) x)) * ∏ k ∈ {i}ᶜ, ∫ (x : Space), φ (σ k) x * φ (τ k) x) * sg τ = 0
    rw [P a b _ fun h => e (Equiv.ext fun k => ?_)]; /-> ⊢ sg σ * ((∫ (x : Space), w x * (f (σ i) x * f (τ i) x)) * 0) * sg τ = 0 -/ simp
    --> h : ∀ k ∈ {i}ᶜ, σ k = τ k;  k : Fin N  ⊢ τ k = σ k
    simp only [mem_compl, mem_singleton] at h
    --> h : ∀ (k : Fin N), ¬k = i → σ k = τ k
    obtain ⟨m, hm⟩ := σ.surjective (τ i); have := @Equiv.injective _ _ τ m i; /-> m : Fin N;  hm : σ m = τ i;  this : τ m = τ i → m = i -/ grind
  have h2 (i j) : HI (fun x : Cf N => 1/‖x i-x j‖ * ψ x^2) (∑ σ ∈ G, ∫ p, xf (φ (σ i)) (φ (σ j)) (if ((σ i).val < up ↔ (σ j).val < up) then 1 else 0) p) := by
    by_cases ne : i = j
    --> ne : i = j
    · simpa [ne, xf] using HI.zero
    --> ne : ¬i = j
    let F (σ : Equiv.Perm (Fin N)) (x : Cf N) := ∏ k, φ (σ k) (x k)
    refine (HI.bil G G (fun x : Cf N => 1/‖x i-x j‖) F F sg sg fun σ τ => (HI.p2 (S σ τ) ne (.of ((dm (σ i) (τ i)).s2 (dm (σ j) (τ j))))).to (fun _ => by simp only [F, ← prod_mul_prod_compl {i,j}, prod_pair ne, prod_mul_distrib]; ring) rfl).to (fun _ => by rw [sq]) (sum_congr rfl fun σ a => ?_)
    --> σ : Equiv.Perm (Fin N);  a : σ ∈ G
    --> ⊢ ∑ j_1 ∈ G, sg σ * ((∫ (x : Space × Space), 1 / ‖x.1 - x.2‖ * (φ (σ i) x.1 * φ (j_1 i) x.1 * (φ (σ j) x.2 * φ (j_1 j) x.2))) * ∏ k ∈ {i, j}ᶜ, ∫ (x : Space), φ (σ k) x * φ (j_1 k) x) * sg j_1 = …
    unfold xf; rw [integral_sub ((dm _ _).s2 (dm _ _)) (((dm _ _).s2 (dm _ _)).const_mul _), integral_const_mul]
    --> ⊢ … = (∫ (a : Space × Space), 1 / ‖a.1 - a.2‖ * (φ (σ i) a.1 * φ (σ i) a.1 * (φ (σ j) a.2 * φ (σ j) a.2))) - … * ∫ (a : Space × Space), 1 / ‖a.1 - a.2‖ * (φ (σ i) a.1 * φ (σ j) a.1 * (φ (σ j) a.2 * φ (σ i) a.2))
    have Z τ (b : τ ∈ G) (e : τ ≠ σ ∧ τ ≠ σ * Equiv.swap i j) := P a b {i,j}ᶜ fun h => by
      --> τ : Equiv.Perm (Fin N);  b : τ ∈ G;  e : τ ≠ σ ∧ τ ≠ σ * Equiv.swap i j;  h : ∀ k ∈ {i, j}ᶜ, σ k = τ k
      --> ⊢ False
      simp only [mem_compl, mem_insert, mem_singleton] at h
      --> h : ∀ (k : Fin N), ¬(k = i ∨ k = j) → σ k = τ k
      have q k (z : k = i ∨ k = j) : τ k = σ i ∨ τ k = σ j := by
        obtain ⟨m, hm⟩ := σ.surjective (τ k); have := @Equiv.injective _ _ τ m k; have h := h m; clear * - this h hm z; /-> m : Fin N;  hm : σ m = τ k;  this : τ m = τ k → m = k;  h : ¬(m = i ∨ m = j) → σ m = τ m -/ grind
      have t := @Equiv.injective _ _ τ i j; have qj := q j (.inr rfl)
      --> t : τ i = τ j → i = j;  qj : τ j = σ i ∨ τ j = σ j
      rcases q i (.inl rfl) with r | r
      --> r : τ i = σ i
      · exact e.1 (Equiv.ext fun k => by have h := h k; clear * - h r t qj ne; /-> k : Fin N;  h : ¬(k = i ∨ k = j) → σ k = τ k  ⊢ τ k = σ k -/ grind)
      --> r : τ i = σ j
      · exact e.2 (Equiv.ext fun k => by have h := h k; rw [Equiv.Perm.mul_apply, Equiv.swap_apply_def]; clear * - h r t qj ne; /-> k : Fin N;  h : ¬(k = i ∨ k = j) → σ k = τ k  ⊢ τ k = σ (if k = i then j else if k = j then i else k) -/ grind)
    --> Z : ∀ τ ∈ G, τ ≠ σ ∧ τ ≠ σ * Equiv.swap i j → ∏ k ∈ {i, j}ᶜ, ∫ (x : Space), φ (σ k) x * φ (τ k) x = 0
    simp only [mG a]; split_ifs with s
    --> s : ↑i < up ↔ ↑j < up
    --> ⊢ ∑ j_1 ∈ G, sg σ * ((∫ (x : Space × Space), 1 / ‖x.1 - x.2‖ * (φ (σ i) x.1 * φ (j_1 i) x.1 * (φ (σ j) x.2 * φ (j_1 j) x.2))) * ∏ k ∈ {i, j}ᶜ, ∫ (x : Space), φ (σ k) x * φ (j_1 k) x) * sg j_1 = (∫ (a : Space × Space), 1 / ‖a.1 - a.2‖ * (φ (σ i) a.1 * φ (σ i) a.1 * (φ (σ j) a.2 * φ (σ j) a.2))) - 1 * ∫ (a : Space × Space), 1 / ‖a.1 - a.2‖ * (φ (σ i) a.1 * φ (σ j) a.1 * (φ (σ j) a.2 * φ (σ i) a.2))
    · rw [sum_eq_add_of_mem σ _ a (SGs σ s a) (by simpa using ne) fun τ b e => by rw [Z τ b e]; /-> τ : Equiv.Perm (Fin N);  b : τ ∈ G;  e : τ ≠ σ ∧ τ ≠ σ * Equiv.swap i j  ⊢ sg σ * ((∫ (x : Space × Space), 1 / ‖x.1 - x.2‖ * (φ (σ i) x.1 * φ (τ i) x.1 * (φ (σ j) x.2 * φ (τ j) x.2))) * 0) * sg τ = 0 -/ simp]
      rw [prod_eq_one fun k _ => o1 _, prod_eq_one fun k m => by simp at m; simp [Equiv.swap_apply_of_ne_of_ne m.1 m.2, o1], sgs σ ne]
      --> ⊢ sg σ * ((∫ (x : Space × Space), 1 / ‖x.1 - x.2‖ * (φ (σ i) x.1 * φ (σ i) x.1 * (φ (σ j) x.2 * φ (σ j) x.2))) * 1) * sg σ + sg σ * ((∫ (x : Space × Space), 1 / ‖x.1 - x.2‖ * (φ (σ i) x.1 * φ ((σ * Equiv.swap i j) i) x.1 * (φ (σ j) x.2 * φ ((σ * Equiv.swap i j) j) x.2))) * 1) * -sg σ = …
      simp only [Equiv.Perm.mul_apply, Equiv.swap_apply_left, Equiv.swap_apply_right, mul_neg, mul_right_comm (sg σ) _ (sg σ), sg2]; /-> ⊢ 1 * … + -(1 * ((∫ (x : Space × Space), 1 / ‖x.1 - x.2‖ * (φ (σ i) x.1 * φ (σ j) x.1 * (φ (σ j) x.2 * φ (σ i) x.2))) * 1)) = (∫ (x : Space × Space), 1 / ‖x.1 - x.2‖ * (φ (σ i) x.1 * φ (σ i) x.1 * (φ (σ j) x.2 * φ (σ j) x.2))) - 1 * ∫ (x : Space × Space), 1 / ‖x.1 - x.2‖ * (φ (σ i) x.1 * φ (σ j) x.1 * (φ (σ j) x.2 * φ (σ i) x.2)) -/ ring
    --> s : ¬(↑i < up ↔ ↑j < up)
    --> ⊢ ∑ j_1 ∈ G, sg σ * ((∫ (x : Space × Space), 1 / ‖x.1 - x.2‖ * (φ (σ i) x.1 * φ (j_1 i) x.1 * (φ (σ j) x.2 * φ (j_1 j) x.2))) * ∏ k ∈ {i, j}ᶜ, ∫ (x : Space), φ (σ k) x * φ (j_1 k) x) * sg j_1 = (∫ (a : Space × Space), 1 / ‖a.1 - a.2‖ * (φ (σ i) a.1 * φ (σ i) a.1 * (φ (σ j) a.2 * φ (σ j) a.2))) - 0 * ∫ (a : Space × Space), 1 / ‖a.1 - a.2‖ * (φ (σ i) a.1 * φ (σ j) a.1 * (φ (σ j) a.2 * φ (σ i) a.2))
    · rw [sum_eq_single_of_mem σ a fun τ b e => by rw [Z τ b ⟨e, fun h => s (by have := mG b i; rw [h, Equiv.Perm.mul_apply, Equiv.swap_apply_left, mG a] at this; exact this.symm)⟩]; /-> τ : Equiv.Perm (Fin N);  b : τ ∈ G;  e : τ ≠ σ  ⊢ sg σ * ((∫ (x : Space × Space), 1 / ‖x.1 - x.2‖ * (φ (σ i) x.1 * φ (τ i) x.1 * (φ (σ j) x.2 * φ (τ j) x.2))) * 0) * sg τ = 0 -/ simp]
      --> ⊢ sg σ * ((∫ (x : Space × Space), 1 / ‖x.1 - x.2‖ * (φ (σ i) x.1 * φ (σ i) x.1 * (φ (σ j) x.2 * φ (σ j) x.2))) * ∏ k ∈ {i, j}ᶜ, ∫ (x : Space), φ (σ k) x * φ (σ k) x) * sg σ = …
      simp only [o1, prod_const_one]; rw [mul_right_comm, sg2]; /-> ⊢ 1 * (… * 1) = (∫ (x : Space × Space), 1 / ‖x.1 - x.2‖ * (φ (σ i) x.1 * φ (σ i) x.1 * (φ (σ j) x.2 * φ (σ j) x.2))) - … -/ ring
  have sp i x : ψ x = ∑ σ ∈ G, sg σ * (φ (σ i) (x i) * ∏ k ∈ {i}ᶜ, φ (σ k) (x k)) := by simp only [ψ, ← prod_mul_prod_compl {i}, prod_singleton]
  have dp i k x : pd ψ i k x = ∑ σ ∈ G, sg σ * (d (σ i) k (x i) * ∏ k ∈ {i}ᶜ, φ (σ k) (x k)) := by
    have a := pd_hd cψ i k x
    --> a : HD k (fun u => ψ (Function.update x i u)) fun u => pd ψ i k (Function.update x i u)
    have e u : ψ (Function.update x i u) = ∑ σ ∈ G, sg σ * (φ (σ i) u * ∏ k ∈ {i}ᶜ, φ (σ k) (x k)) := by
      rw [sp i, Function.update_self]; refine sum_congr rfl fun σ _ => ?_; congr 2; /-> σ : Equiv.Perm (Fin N);  x✝ : σ ∈ G  ⊢ ∏ k ∈ {i}ᶜ, φ (σ k) (Function.update x i u k) = ∏ k ∈ {i}ᶜ, φ (σ k) (x k) -/ exact prod_congr rfl fun l m => by simp at m; /-> l : Fin N;  m : ¬l = i  ⊢ φ (σ l) (Function.update x i u l) = φ (σ l) (x l) -/ simp [m]
    simp only [e] at a
    --> a : HD k (fun u => ∑ σ ∈ G, sg σ * (φ (σ i) u * ∏ k ∈ {i}ᶜ, φ (σ k) (x k))) …
    simpa using (a (x i)).unique (HD.sum G (fun σ => (((n (σ i)).c k).mul (.const k _)).sm (sg σ)) (x i))
  have hV i := h1 i (Vn nu) φ fun a b => (Vn_hi nu fun A => .of ((dm a b).s1 A)).1
  --> hV : ∀ (i : Fin N), HI (fun x => Vn nu (x i) * (∑ σ ∈ G, sg σ * (φ (σ i) (x i) * ∏ k ∈ {i}ᶜ, φ (σ k) (x k))) ^ 2) (∑ σ ∈ G, ∫ (x : Space), Vn nu x * (φ (σ i) x * φ (σ i) x))
  simp only [← sp] at hV
  --> hV : ∀ (i : Fin N), HI (fun x => Vn nu (x i) * ψ x ^ 2) (∑ σ ∈ G, ∫ (x : Space), Vn nu x * (φ (σ i) x * φ (σ i) x))
  have hT i k := h1 i (fun _ => 1) (d · k) fun a b => (((n a).b k).mul ((n b).b k).tm).int.const_mul 1
  --> hT : ∀ (i : Fin N) (k : Fin 3), HI (fun x => 1 * (∑ σ ∈ G, sg σ * (d (σ i) k (x i) * ∏ k ∈ {i}ᶜ, φ (σ k) (x k))) ^ 2) (∑ σ ∈ G, ∫ (x : Space), 1 * (d (σ i) k x * d (σ i) k x))
  simp only [← dp, one_mul] at hT
  --> hT : ∀ (i : Fin N) (k : Fin 3), HI (fun x => pd ψ i k x ^ 2) (∑ x ∈ G, ∫ (x_1 : Space), d (x i) k x_1 * d (x i) k x_1)
  have p : (0:ℝ) < G.card := Nat.cast_pos.2 (card_pos.2 ⟨1, by simp [G, SG]⟩)
  refine cutoff cψ (fun i j ne s x => ?_) h0 p hT (((((HI.sm univ fun i => HI.sm univ (h2 i)).mul (1/2)).sub (HI.sm univ hV)).add (h0.mul (nuclearRepulsion nu))).to (fun x => ?_) rfl) ?_
  --> i j : Fin N;  ne : i ≠ j;  s : ↑i < up ↔ ↑j < up;  x : Fin N → Space
  --> ⊢ ψ (x ∘ ⇑(Equiv.swap i j)) = -ψ x
  · simp only [ψ, ← sum_neg_distrib]
    --> ⊢ ∑ σ ∈ G, sg σ * ∏ i_1, φ (σ i_1) ((x ∘ ⇑(Equiv.swap i j)) i_1) = ∑ x_1 ∈ G, -(sg x_1 * ∏ i, φ (x_1 i) (x i))
    refine sum_nbij' (· * Equiv.swap i j) (· * Equiv.swap i j) (fun σ => SGs σ s) (fun σ => SGs σ s) (by simp) (by simp) fun σ _ => ?_
    --> σ : Equiv.Perm (Fin N);  x✝ : σ ∈ G
    --> ⊢ … = -(sg (σ * Equiv.swap i j) * ∏ i_1, φ ((σ * Equiv.swap i j) i_1) (x i_1))
    rw [sgs σ ne, ← Equiv.prod_comp (Equiv.swap i j)]; /-> ⊢ sg σ * ∏ i_1, φ (σ ((Equiv.swap i j) i_1)) ((x ∘ ⇑(Equiv.swap i j)) ((Equiv.swap i j) i_1)) = -(-sg σ * …) -/ simp
  --> x : Cf N
  --> ⊢ 1 / 2 * ∑ i, ∑ i_1, 1 / ‖x i - x i_1‖ * ψ x ^ 2 - ∑ i, Vn nu (x i) * ψ x ^ 2 + nuclearRepulsion nu * ψ x ^ 2 = (coulomb nu x + nuclearRepulsion nu) * ψ x ^ 2
  · simp only [← sum_mul]; rw [PS_eq _ fun i j => by rw [norm_sub_rev]]; simp [coulomb, PS, Vn]; /-> ⊢ 2⁻¹ * ((2 * ∑ x_1, ∑ x_2 < x_1, ‖x x_1 - x x_2‖⁻¹) * ψ x ^ 2) - (∑ i, (List.map (fun n => n.1 / ‖x i - n.2‖) nu).sum) * ψ x ^ 2 + nuclearRepulsion nu * ψ x ^ 2 = (∑ x_1, ∑ x_2 < x_1, ‖x x_1 - x x_2‖⁻¹ - ∑ i, (List.map (fun n => n.1 / ‖x i - n.2‖) nu).sum + nuclearRepulsion nu) * ψ x ^ 2 -/ ring
  --> ⊢ (1 / 2 * ∑ i, ∑ k, ∑ x ∈ G, ∫ (x_1 : Space), d (x i) k x_1 * d (x i) k x_1) + (((1 / 2 * ∑ i, ∑ i_1, ∑ σ ∈ G, ∫ (p : Space × Space), xf (φ (σ i)) (φ (σ i_1)) (if ↑(σ i) < up ↔ ↑(σ i_1) < up then 1 else 0) p) - ∑ i, ∑ σ ∈ G, ∫ (x : Space), Vn nu x * (φ (σ i) x * φ (σ i) x)) + nuclearRepulsion nu * ↑(#G)) < B * ↑(#G)
  have r1 (f : Fin N → ℝ) : ∑ i, ∑ σ ∈ G, f (σ i) = G.card * ∑ i, f i := by rw [sum_comm]; /-> ⊢ ∑ y ∈ G, ∑ x, f (y x) = ↑(#G) * ∑ i, f i -/ simp [Equiv.sum_comp]
  have r2 (f : Fin N → Fin N → ℝ) : ∑ i, ∑ j, ∑ σ ∈ G, f (σ i) (σ j) = G.card * ∑ i, ∑ j, f i j := by
    rw [← r1]; refine sum_congr rfl fun i _ => ?_; rw [sum_comm]; /-> i : Fin N;  x✝ : i ∈ univ  ⊢ ∑ y ∈ G, ∑ x, f (y i) (y x) = ∑ σ ∈ G, ∑ j, f (σ i) j -/ simp [Equiv.sum_comp]
  rw [r2 fun i j => ∫ p, xf (φ i) (φ j) (if (i.val < up ↔ j.val < up) then 1 else 0) p, r1 fun i => ∫ x, Vn nu x * (φ i x * φ i x)]
  --> ⊢ … + ((1 / 2 * (↑(#G) * ∑ i, ∑ j, ∫ (p : Space × Space), xf (φ i) (φ j) (if ↑i < up ↔ ↑j < up then 1 else 0) p) - ↑(#G) * ∑ i, ∫ (x : Space), Vn nu x * (φ i x * φ i x)) + nuclearRepulsion nu * ↑(#G)) < B * ↑(#G)
  simp only [sum_comm (s := (univ : Finset (Fin 3))) (t := G)]
  --> ⊢ (1 / 2 * ∑ x, ∑ y ∈ G, ∑ x_1, ∫ (x_2 : Space), d (y x) x_1 x_2 * d (y x) x_1 x_2) + … < B * ↑(#G)
  rw [r1 fun i => ∑ k, ∫ x, d i k x * d i k x]
  --> ⊢ 1 / 2 * (↑(#G) * ∑ i, ∑ k, ∫ (x : Space), d i k x * d i k x) + … < B * ↑(#G)
  linarith [mul_lt_mul_of_pos_left l p]
end
def bil (m n : ℕ) (M : ℕ → ℕ → ℝ) (c d : ℕ → ℝ) := ∑ i ∈ range m, ∑ j ∈ range n, c i * M i j * d j
def lin (n : ℕ) (c : ℕ → ℝ) (f : ℕ → Space → ℝ) (x : Space) := ∑ i ∈ range n, c i * f i x
lemma lin_lin (m n) (c : ℕ → ℝ) (C : ℕ → ℕ → ℝ) (f) : lin m c (fun i => lin n (C i) f) = lin n (fun a => ∑ i ∈ range m, c i * C i a) f := by
  ext x; simp only [lin, mul_sum, sum_mul]; rw [sum_comm]; sring
lemma gs (m : ℕ) (b : ℕ → Space → ℝ) (S u : ℕ → ℕ → ℝ) (h : ∀ i j, HI (fun x => b i x * b j x) (S i j))
    (e : ∀ i a, u i a = (if i = a then 1 else 0) - ∑ j ∈ range i, (∑ c ∈ range m, S i c * u j c) / bil m m S (u j) (u j) * u j a)
    (p : ∀ i < m, 0 < bil m m S (u i) (u i)) (i j) (hi : i < m) (hj : j < m) :
    ∫ x, lin m (fun a => u i a / √(bil m m S (u i) (u i))) b x * lin m (fun a => u j a / √(bil m m S (u j) (u j))) b x = if i = j then 1 else 0 := by
  have H c d : ∫ x, lin m c b x * lin m d b x = bil m m S c d := (HI.bil1 _ _ b b c d h).2
  have sy c d : bil m m S c d = bil m m S d c := by simp only [← H, mul_comm]
  have o i : i < m → ∀ j < i, bil m m S (u i) (u j) = 0 := by
    induction i using Nat.strong_induction_on with | _ i ih => ?_
    --> ih : ∀ m_1 < i, m_1 < m → ∀ j < m_1, bil m m S (u m_1) (u j) = 0
    intro hi j hj
    --> hj✝ : j✝ < m;  hi : i < m;  hj : j < i
    have r c : ∑ a ∈ range m, c a * ∑ l ∈ range m, S a l * u j l = bil m m S c (u j) := by simp only [bil, mul_sum, mul_assoc]
    rw [← r]; simp only [e i, sub_mul, sum_sub_distrib, sum_mul]; rw [sum_comm]; simp only [mul_assoc, ← mul_sum]
    --> ⊢ ∑ x ∈ range m, (if i = x then 1 else 0) * ∑ l ∈ range m, S x l * u j l - ∑ x ∈ range i, (∑ c ∈ range m, S i c * u x c) / bil m m S (u x) (u x) * ∑ i ∈ range m, u x i * ∑ l ∈ range m, S i l * u j l = 0
    rw [sum_eq_single_of_mem j (mem_range.2 hj) fun k a n => ?_]
    --> ⊢ … - (∑ c ∈ range m, S i c * u j c) / bil m m S (u j) (u j) * ∑ i ∈ range m, u j i * ∑ l ∈ range m, S i l * u j l = 0
    · rw [r (u j), div_mul_cancel₀ _ (p j (by omega)).ne']; /-> ⊢ ∑ x ∈ range m, (if i = x then 1 else 0) * ∑ l ∈ range m, S x l * u j l - ∑ c ∈ range m, S i c * u j c = 0 -/ simp [hi]
    --> k : ℕ;  a : k ∈ range i;  n : k ≠ j
    --> ⊢ (∑ c ∈ range m, S i c * u k c) / bil m m S (u k) (u k) * ∑ i ∈ range m, u k i * ∑ l ∈ range m, S i l * u j l = 0
    rw [r]; rw [mem_range] at a
    --> a : k < i  ⊢ (∑ c ∈ range m, S i c * u k c) / bil m m S (u k) (u k) * bil m m S (u k) (u j) = 0
    rcases lt_or_gt_of_ne n with l | l
    --> l : k < j
    · rw [sy (u k) (u j), ih j hj (by omega) k l, mul_zero]
    --> l : j < k
    · rw [ih k a (by omega) j l, mul_zero]
  have sc (c d : ℕ → ℝ) (s t : ℝ) : bil m m S (fun a => c a/s) (fun a => d a/t) = bil m m S c d/(s*t) := by simp only [bil, sum_div]; /-> ⊢ ∑ x ∈ range m, ∑ x_1 ∈ range m, c x / s * S x x_1 * (d x_1 / t) = ∑ x ∈ range m, ∑ i ∈ range m, c x * S x i * d i / (s * t) -/ sring
  rw [H, sc]
  --> ⊢ bil m m S (u i) (u j) / (√(bil m m S (u i) (u i)) * √(bil m m S (u j) (u j))) = if i = j then 1 else 0
  rcases lt_trichotomy i j with l | rfl | l
  --> l : i < j
  · rw [sy (u i) (u j), o j hj i l]; /-> ⊢ 0 / (√(bil m m S (u i) (u i)) * √(bil m m S (u j) (u j))) = if i = j then 1 else 0 -/ simp [l.ne]
  --> hj : i < m
  --> ⊢ bil m m S (u i) (u i) / (√(bil m m S (u i) (u i)) * √(bil m m S (u i) (u i))) = if i = i then 1 else 0
  · rw [mul_self_sqrt (p i hi).le, div_self (p i hi).ne']; /-> ⊢ 1 = if i = i then 1 else 0 -/ simp
  --> l : j < i
  · rw [o i hi j l]; simp [l.ne']
def Ga.kin (g h : Ga) := (g.mul h).m1 g * (g.mul h).tot
lemma Ga.hkin {g h : Ga} (a : 0 < g.a) (b : 0 < h.a) : HI (fun x => ∑ k, g.D k x * h.D k x) (g.kin h) :=
  ((Ga.green a (Ga.nice b)).add (Ga.hm1 (g := g.mul h) (add_pos a b) g)).to (fun x => by rw [Ga.ev_mul (add_pos a b)]; ring) (zero_add _)
lemma Ga.mul_comm (g h : Ga) : g.mul h = h.mul g := by
  simp only [Ga.mul, Numerics.mc, Numerics.mx, dd_eq]; congr 1 <;> ring_nf
lemma upper (nu) (n : ℕ) (g : ℕ → Ga) (p : ∀ a, 0 < (g a).a) (C P : ℕ → ℕ → ℝ) (hP : ∀ a b, P a b = ∑ i ∈ range 14, C i a * C i b)
    (o : ∀ i j, i < 14 → j < 14 → ∫ x, lin n (C i) (fun a => (g a).ev) x * lin n (C j) (fun a => (g a).ev) x = if i = j then 1 else 0) {B : ℝ}
    (V : ℕ → ℕ → ℝ) (hV : ∀ a b, HI (fun x => Vn nu x * ((g a).mul (g b)).ev x) (V a b))
    (l : (∑ a ∈ range n, ∑ b ∈ range n, P a b * (g a).kin (g b)) - 2 * (∑ a ∈ range n, ∑ b ∈ range n, P a b * V a b) +
      (tri n fun a b => tri n fun c d => (2*P a b*P c d - (P a c*P b d+P a d*P b c)/2) * ((g a).mul (g b)).eri ((g c).mul (g d))) + nuclearRepulsion nu < B) :
    ∃ φ, (molecule 28 14 nu).IsState φ ∧ (molecule 28 14 nu).energy φ < B := by
  let f i := lin n (C i) fun a => (g a).ev
  let d i k := lin n (C i) fun a => (g a).D k
  have ni i : Nice (f i) (d i) := Nice.sum _ _ fun a => Ga.nice (p a)
  have em a b := Ga.ev_mul (add_pos (p a) (p b))
  --> em : ∀ (a b : ℕ) (p : Space), ((g a).mul (g b)).ev p = (g a).ev p * (g b).ev p
  refine slater 14 nu (φ := fun i => f (i.val%14)) (fun i => ni _) (fun i => .sum fun a _ => contDiff_const.mul ?_) (fun i j s => ?_) (lt_of_eq_of_lt ?_ l)
  --> i : Fin 28;  a : ℕ;  x✝ : a ∈ range n  ⊢ ContDiff ℝ (↑⊤) ((fun a => (g a).ev) a)
  · unfold Ga.ev Ga.r2; simp only [dd_eq]; /-> ⊢ ContDiff ℝ ↑⊤ fun p => (g a).c * rexp (-((g a).a * ((p.ofLp 0 - (g a).x) ^ 2 + (p.ofLp 1 - (g a).y) ^ 2 + (p.ofLp 2 - (g a).z) ^ 2))) -/ fun_prop
  --> i j : Fin 28;  s : ↑i < 14 ↔ ↑j < 14
  --> ⊢ ∫ (x : Space), f (↑i % 14) x * f (↑j % 14) x = if i = j then 1 else 0
  · rw [o _ _ (by omega) (by omega)]; /-> ⊢ (if ↑i % 14 = ↑j % 14 then 1 else 0) = if i = j then 1 else 0 -/ exact if_congr (by omega) rfl rfl
  have sp (F : ℕ → Prop → ℝ) : ∑ i : Fin 28, F (i.val%14) (i.val<14) = ∑ i ∈ range 14, (F i True + F i False) := by
    rw [← sum_range fun i => F (i%14) (i<14), sum_range_add _ 14 14, ← sum_add_distrib]
    --> ⊢ ∑ x ∈ range 14, (F (x % 14) (x < 14) + F ((14 + x) % 14) (14 + x < 14)) = …
    exact sum_congr rfl fun i m => by rw [mem_range] at m; /-> i : ℕ;  m : i < 14  ⊢ F (i % 14) (i < 14) + F ((14 + i) % 14) (14 + i < 14) = F i True + F i False -/ simp [m, Nat.mod_eq_of_lt m]
  have tr (M : ℕ → ℕ → ℝ) : ∑ i ∈ range 14, bil n n M (C i) (C i) = ∑ a ∈ range n, ∑ b ∈ range n, P a b * M a b := by
    simp only [bil, hP, sum_mul]; rw [sum_comm]; refine sum_congr rfl fun _ _ => ?_; rw [sum_comm]; /-> x✝ : x✝¹ ∈ range n  ⊢ ∑ y ∈ range n, ∑ x ∈ range 14, C x x✝¹ * M x✝¹ y * C x y = ∑ x ∈ range n, ∑ i ∈ range 14, C i x✝¹ * C i x * M x✝¹ x -/ sring
  have e1 i : ∑ k, ∫ x, d i k x * d i k x = bil n n (fun a b => (g a).kin (g b)) (C i) (C i) := by
    have I k a b := HI.of (((Ga.nice (p a)).b k).mul ((Ga.nice (p b)).b k).tm).int
    --> I : ∀ (k : Fin 3) (a b : ℕ), HI (fun x => (g a).D k x * (g b).D k x) (∫ (x : Space), (g a).D k x * (g b).D k x)
    refine (sum_congr rfl fun k _ => (HI.bil1 _ _ _ _ (C i) (C i) (I k)).2).trans ?_
    --> ⊢ ∑ k, ∑ i_1 ∈ range n, ∑ j ∈ range n, (C i i_1 * ∫ (x : Space), (g i_1).D k x * (g j).D k x) * C i j = …
    rw [sum_comm]; refine sum_congr rfl fun a _ => ?_; rw [sum_comm]; refine sum_congr rfl fun b _ => ?_
    --> a : ℕ;  x✝¹ : a ∈ range n;  b : ℕ;  x✝ : b ∈ range n
    --> ⊢ ∑ x, (C i a * ∫ (x_1 : Space), (g a).D x x_1 * (g b).D x x_1) * C i b = C i a * (fun a b => (g a).kin (g b)) a b * C i b
    rw [← sum_mul, ← mul_sum, ← (HI.sm univ (I · a b)).2, (Ga.hkin (p a) (p b)).2]
  have e2 i : ∫ x, Vn nu x * (f i x * f i x) = bil n n V (C i) (C i) := (HI.bil _ _ _ _ _ (C i) (C i) (by simpa only [em] using hV)).2
  simp only [e1, e2]
  rw [sp fun i _ => bil n n _ (C i) (C i), sp fun i _ => bil n n _ (C i) (C i)]; simp only [sum_add_distrib, tr]
  congr 2
  --> ⊢ 1 / 2 * (∑ a ∈ range n, ∑ b ∈ range n, P a b * (g a).kin (g b) + ∑ a ∈ range n, ∑ b ∈ range n, P a b * (g a).kin (g b)) - (∑ a ∈ range n, ∑ b ∈ range n, P a b * V a b + ∑ a ∈ range n, ∑ b ∈ range n, P a b * V a b) = ∑ a ∈ range n, ∑ b ∈ range n, P a b * (g a).kin (g b) - 2 * ∑ a ∈ range n, ∑ b ∈ range n, P a b * V a b
  · ring
  --> ⊢ 1 / 2 * ∑ i, ∑ j, ∫ (p : Space × Space), xf (f (↑i % 14)) (f (↑j % 14)) (if ↑i < 14 ↔ ↑j < 14 then 1 else 0) p = tri n fun a b => tri n fun c d => (2 * P a b * P c d - (P a c * P b d + P a d * P b c) / 2) * ((g a).mul (g b)).eri ((g c).mul (g d))
  have dm i j := (ni i).a.mul (ni j).a.tm
  --> dm : ∀ (i j : ℕ), Dec fun x => f i x * f j x
  have I i j c : HI (xf (f i) (f j) c) _ := .of (((dm _ _).s2 (dm _ _)).sub (((dm _ _).s2 (dm _ _)).const_mul c))
  --> I : ∀ (i j : ℕ) (c : ℝ), HI (xf (f i) (f j) c) (∫ (x : Space × Space), xf (f i) (f j) c x)
  have sy a b : P a b = P b a := by simp only [hP, mul_comm]
  rw [tri_eq _ _ fun a b => by congr 1; ext c d; rw [Ga.mul_comm (g a), sy a b]; /-> ni : ∀ (i : ℕ), Nice (f i) (d✝ i);  e1 : ∀ (i : ℕ), ∑ k, ∫ (x : Space), d✝ i k x * d✝ i k x = bil n n (fun a b => (g a).kin (g b)) (C i) (C i);  a b c d : ℕ  ⊢ (2 * P b a * P c d - (P a c * P b d + P a d * P b c) / 2) * ((g b).mul (g a)).eri ((g c).mul (g d)) = (2 * P b a * P c d - (P b c * P a d + P b d * P a c) / 2) * ((g b).mul (g a)).eri ((g c).mul (g d)) -/ ring]
  --> ⊢ … = ∑ i ∈ range n, ∑ j ∈ range n, tri n fun c d => (2 * P i j * P c d - (P i c * P j d + P i d * P j c) / 2) * ((g i).mul (g j)).eri ((g c).mul (g d))
  rw [sum_congr rfl fun a _ => sum_congr rfl fun b _ => tri_eq n (fun c d => (2*P a b*P c d - (P a c*P b d+P a d*P b c)/2) * ((g a).mul (g b)).eri ((g c).mul (g d))) fun c d => by rw [Ga.mul_comm (g c), sy c d]; /-> ni : ∀ (i : ℕ), Nice (f i) (d✝ i);  e1 : ∀ (i : ℕ), ∑ k, ∫ (x : Space), d✝ i k x * d✝ i k x = bil n n (fun a b => (g a).kin (g b)) (C i) (C i);  a : ℕ;  x✝¹ : a ∈ range n;  b : ℕ;  x✝ : b ∈ range n;  c d : ℕ  ⊢ (2 * P a b * P d c - (P a c * P b d + P a d * P b c) / 2) * ((g a).mul (g b)).eri ((g d).mul (g c)) = (2 * P a b * P d c - (P a d * P b c + P a c * P b d) / 2) * ((g a).mul (g b)).eri ((g d).mul (g c)) -/ ring]
  --> ⊢ … = ∑ a ∈ range n, ∑ b ∈ range n, ∑ i ∈ range n, ∑ j ∈ range n, (2 * P a b * P i j - (P a i * P b j + P a j * P b i) / 2) * ((g a).mul (g b)).eri ((g i).mul (g j))
  refine ((HI.sm univ fun i => HI.sm univ fun j => I _ _ _).mul (1/2)).2.symm.trans
    ((HI.sm _ fun a => .sm _ fun b => .sm _ fun c => .sm _ fun d => (Ga.heri (g := (g a).mul (g b)) (h := (g c).mul (g d)) (add_pos (p a) (p b)) (add_pos (p c) (p d))).mul _).to (fun x => ?_) rfl).2
  --> x : Space × Space
  --> ⊢ ∑ i ∈ range n, ∑ i_1 ∈ range n, ∑ i_2 ∈ range n, ∑ i_3 ∈ range n, (2 * P i i_1 * P i_2 i_3 - (P i i_2 * P i_1 i_3 + P i i_3 * P i_1 i_2) / 2) * (1 / ‖x.1 - x.2‖ * (((g i).mul (g i_1)).ev x.1 * ((g i_2).mul (g i_3)).ev x.2)) = 1 / 2 * ∑ i, ∑ i_1, xf (f (↑i % 14)) (f (↑i_1 % 14)) (if ↑i < 14 ↔ ↑i_1 < 14 then 1 else 0) x
  let γ (x y : Space) := ∑ a ∈ range n, ∑ b ∈ range n, P a b * ((g a).ev x * (g b).ev y)
  have hγ x y : γ x y = ∑ i ∈ range 14, f i x * f i y := by simp only [γ, ← tr, bil, f, lin, sum_mul_sum]; /-> ⊢ ∑ i ∈ range 14, ∑ x_1 ∈ range n, ∑ x_2 ∈ range n, C i x_1 * ((g x_1).ev x * (g x_2).ev y) * C i x_2 = ∑ x_1 ∈ range 14, ∑ i ∈ range n, ∑ j ∈ range n, C x_1 i * (g i).ev x * (C x_1 j * (g j).ev y) -/ sring
  trans 1/‖x.1-x.2‖ * (2*(γ x.1 x.1*γ x.2 x.2) - (γ x.1 x.2*γ x.1 x.2 + γ x.1 x.2^2)/2)
  --> ⊢ … = 1 / ‖x.1 - x.2‖ * (2 * (γ x.1 x.1 * γ x.2 x.2) - (γ x.1 x.2 * γ x.1 x.2 + γ x.1 x.2 ^ 2) / 2)
  · have a : γ x.1 x.1*γ x.2 x.2 = ∑ a ∈ range n, ∑ b ∈ range n, ∑ c ∈ range n, ∑ d ∈ range n, P a b * ((g a).ev x.1 * (g b).ev x.1) * (P c d * ((g c).ev x.2 * (g d).ev x.2)) := by
      simp only [γ, sum_mul]; /-> ⊢ ∑ x_1 ∈ range n, ∑ i ∈ range n, P x_1 i * ((g x_1).ev x.1 * (g i).ev x.1) * ∑ a ∈ range n, ∑ b ∈ range n, P a b * ((g a).ev x.2 * (g b).ev x.2) = … -/ simp only [mul_sum]
    have b : γ x.1 x.2^2 = ∑ a ∈ range n, ∑ b ∈ range n, ∑ c ∈ range n, ∑ d ∈ range n, P a d * ((g a).ev x.1 * (g d).ev x.2) * (P b c * ((g b).ev x.1 * (g c).ev x.2)) := by
      simp only [γ, sq, sum_mul_sum]; /-> ⊢ ∑ x_1 ∈ range n, ∑ x_2 ∈ range n, ∑ i ∈ range n, ∑ j ∈ range n, P x_1 i * ((g x_1).ev x.1 * (g i).ev x.2) * (P x_2 j * ((g x_2).ev x.1 * (g j).ev x.2)) = … -/ exact sum_congr rfl fun _ _ => sum_congr rfl fun _ _ => sum_comm
    rw [a, b]; simp only [γ, sum_mul_sum]; simp only [mul_sum, ← sum_add_distrib, ← sum_sub_distrib, sum_div, em]; sring
  --> ⊢ 1 / ‖x.1 - x.2‖ * (2 * (γ x.1 x.1 * γ x.2 x.2) - (γ x.1 x.2 * γ x.1 x.2 + γ x.1 x.2 ^ 2) / 2) = …
  have s2 (F : ℕ → ℕ → ℝ → ℝ) : ∑ i : Fin 28, ∑ j : Fin 28, F (i.val%14) (j.val%14) (if (i.val < 14 ↔ j.val < 14) then 1 else 0) = ∑ i ∈ range 14, ∑ j ∈ range 14, 2*(F i j 1+F i j 0) := by
    classical
    have := sp fun i a => ∑ j : Fin 28, F i (j.val%14) (@ite _ (a ↔ j.val<14) (Classical.propDecidable _) 1 0)
    --> this : ∑ i, ∑ j, F (↑i % 14) (↑j % 14) (if ↑i < 14 ↔ ↑j < 14 then 1 else 0) = ∑ i ∈ range 14, (∑ j, F i (↑j % 14) (if True ↔ ↑j < 14 then 1 else 0) + ∑ j, F i (↑j % 14) (if False ↔ ↑j < 14 then 1 else 0))
    refine Eq.trans (by congr!) (this.trans (sum_congr rfl fun i _ => ?_))
    --> i : ℕ;  x✝ : i ∈ range 14
    --> ⊢ ∑ j, F i (↑j % 14) (if True ↔ ↑j < 14 then 1 else 0) + ∑ j, F i (↑j % 14) (if False ↔ ↑j < 14 then 1 else 0) = …
    have t a := sp fun j b => F i j (@ite _ (a ↔ b) (Classical.propDecidable _) 1 0)
    --> t : ∀ (a : Prop), ∑ i_1, F i (↑i_1 % 14) (if a ↔ ↑i_1 < 14 then 1 else 0) = ∑ i_1 ∈ range 14, (F i i_1 (if a ↔ True then 1 else 0) + F i i_1 (if a ↔ False then 1 else 0))
    rw [t, t, ← sum_add_distrib]; /-> ⊢ ∑ x ∈ range 14, (F i x (if True ↔ True then 1 else 0) + F i x (if True ↔ False then 1 else 0) + (F i x (if False ↔ True then 1 else 0) + F i x (if False ↔ False then 1 else 0))) = … -/ exact sum_congr rfl fun j _ => by simp; /-> j : ℕ;  x✝ : j ∈ range 14  ⊢ F i j 1 + F i j 0 + (F i j 0 + F i j 1) = 2 * (F i j 1 + F i j 0) -/ ring
  rw [s2 fun i j c => xf (f i) (f j) c x]
  --> ⊢ … = 1 / 2 * ∑ i ∈ range 14, ∑ j ∈ range 14, 2 * (xf (f i) (f j) 1 x + xf (f i) (f j) 0 x)
  simp only [hγ, sq, sum_mul_sum]; simp only [mul_sum, ← sum_add_distrib, ← sum_sub_distrib, sum_div, xf]; sring
open MeasureTheory Finset Real
lemma HI.lin {X ι : Type} [MeasureSpace X] (s : Finset ι) (c : ι → ℝ) (f : ι → X → ℝ) (g : X → ℝ) {a : ι → ℝ} (h : ∀ i, HI (fun x => f i x * g x) (a i)) :
    HI (fun x => (∑ i ∈ s, c i * f i x) * g x) (∑ i ∈ s, c i * a i) := (HI.sm s fun i => (h i).mul (c i)).to (by simp [sum_mul, mul_assoc]) rfl
lemma HI.fub' {f : Space × Space → ℝ} {a} (h : HI f a) : HI (fun x => ∫ y, f (x,y)) a := (h.mp (t := Prod.swap) Measure.measurePreserving_swap).fub
lemma Dec.tf {f : Space → ℝ} (h : Dec f) : Tm fun p : Space × Space => f p.1 := h.bd.elim fun C b => .of_bd h.1.fst' C fun _ => b _
lemma rho_ge {g : Space × Space → ℝ} (a : Dec g) {χ T : Space → ℝ} (b : Dec χ) (c : Dec T) : 2 * (∫ p, g p * (χ p.1 * T p.2)) - ∫ x, T x * T x ≤ rho g χ := by
  have h1 := (HI.of (a.mul (b.ten c).tm).int).fub
  --> h1 : HI (fun x => ∫ (y : Space), g (y, x) * (χ (y, x).1 * T (y, x).2)) (∫ (x : Space × Space), g x * (χ x.1 * T x.2))
  simp only [← mul_assoc, integral_mul_const] at h1 ⊢
  --> h1 : HI (fun x => (∫ (a : Space), g (a, x) * χ a) * T x) (∫ (x : Space × Space), g x * χ x.1 * T x.2)
  --> ⊢ (2 * ∫ (p : Space × Space), g p * χ p.1 * T p.2) - ∫ (x : Space), T x * T x ≤ rho g χ
  have h2 := (HI.of (a.mul b.tf).int).fub.1
  --> h2 : Integrable (fun x => ∫ (y : Space), g (y, x) * χ (y, x).1) volume
  obtain ⟨C, k⟩ := a.bd
  --> C : ℝ;  k : ∀ (x : Space × Space), |g x| ≤ C
  have h3 := h2.bdd_mul h2.1 (.of_forall fun v => norm_integral_le_of_norm_le (b.int.norm.const_mul C) (.of_forall fun u => by rw [norm_mul]; gcongr; /-> v u : Space  ⊢ ‖g (u, v)‖ ≤ C -/ exact k _))
  --> h3 : Integrable (fun x => (∫ (y : Space), g (y, x) * χ (y, x).1) * ∫ (y : Space), g (y, x) * χ (y, x).1) volume
  simp only [rho, sq]
  --> ⊢ … ≤ ∫ (v : Space), (∫ (u : Space), g (u, v) * χ u) * ∫ (u : Space), g (u, v) * χ u
  exact ((h1.mul 2).sub (hi% fun x => T x * T x)).le (.of h3) fun v => by nlinarith [sq_nonneg (T v - ∫ u, g (u,v) * χ u)]
section
variable {ι R : Type} [Fintype ι] [Fintype R]
lemma rho_sum (G : R → Space × Space → ℝ) (a : ∀ r, Dec (G r)) (E : R → ι × ι → ℝ) (φ : ι → Space → ℝ) (b : ∀ i, Dec (φ i)) {χ} (c : Dec χ) (y : ι → ℝ) :
    2 * (∑ p : ι × ι, y p.1 * ∫ u, (∑ r, E r p * G r u) * (χ u.1 * φ p.2 u.2)) - ∑ i, ∑ k, y i * (∑ r, ∑ j, ∑ l, E r (i,j) * (∫ x, φ j x * φ l x) * E r (k,l)) * y k ≤ ∑ r, rho (G r) χ := by
  refine le_trans (le_of_eq ?_) (sum_le_sum fun r _ => rho_ge (a r) c (T := fun x => ∑ p : ι × ι, (E r p * y p.1) * φ p.2 x) (by fun_prop))
  --> ⊢ … = ∑ i, ((2 * ∫ (p : Space × Space), G i p * (χ p.1 * ∑ p_1, E i p_1 * y p_1.1 * φ p_1.2 p.2)) - ∫ (x : Space), (∑ p, E i p * y p.1 * φ p.2 x) * ∑ p, E i p * y p.1 * φ p.2 x)
  have I r j := HI.of ((a r).mul (c.ten (b j)).tm).int
  --> I : ∀ (r : R) (j : ι), HI (fun x => G r x * (χ x.1 * φ j x.2)) (∫ (x : Space × Space), G r x * (χ x.1 * φ j x.2))
  rw [sum_sub_distrib, ← mul_sum]; congr 1
  --> ⊢ 2 * … = 2 * ∑ i, …
  · rw [sum_congr rfl fun p _ => congrArg (y p.1 * ·) (HI.lin univ (E · p) G _ (I · p.2)).2]; congr 1
    --> ⊢ ∑ p, y p.1 * ∑ i, E i p * ∫ (x : Space × Space), G i x * (χ x.1 * φ p.2 x.2) = …
    simp only [mul_sum]; rw [sum_comm]; refine sum_congr rfl fun r _ => ?_
    --> r : R;  x✝ : r ∈ univ
    --> ⊢ ∑ x, y x.1 * (E r x * ∫ (x_1 : Space × Space), G r x_1 * (χ x_1.1 * φ x.2 x_1.2)) = ∫ (p : Space × Space), ∑ i, G r p * (χ p.1 * (E r i * y i.1 * φ i.2 p.2))
    exact ((HI.sm univ fun p : ι × ι => ((I r p.2).mul _).mul _).to (fun _ => by sring) rfl).2.symm
  --> ⊢ … = ∑ x, ∫ (x_1 : Space), (∑ p, E x p * y p.1 * φ p.2 x_1) * ∑ p, E x p * y p.1 * φ p.2 x_1
  · rw [sum_congr rfl fun r _ => (HI.bil1 univ univ (fun p : ι × ι => φ p.2) (fun p : ι × ι => φ p.2) (fun p => E r p * y p.1) (fun p => E r p * y p.1) fun p q => .of ((b _).mul (b _).tm).int).2]
    --> ⊢ … = ∑ r, ∑ i, ∑ j, (E r i * y i.1 * ∫ (x : Space), φ i.2 x * φ j.2 x) * (E r j * y j.1)
    simp only [Fintype.sum_prod_type, mul_sum, sum_mul]; symm
    --> ⊢ ∑ x, ∑ x_1, ∑ x_2, ∑ x_3, ∑ x_4, (E x (x_1, x_2) * y x_1 * ∫ (x : Space), φ x_2 x * φ x_4 x) * (E x (x_3, x_4) * y x_3) = ∑ x, ∑ x_1, ∑ x_2, ∑ x_3, ∑ i, y x * ((E x_2 (x, x_3) * ∫ (x : Space), φ x_3 x * φ i x) * E x_2 (x_1, i)) * y x_1
    rw [sum_comm]; refine sum_congr rfl fun i _ => ?_; symm
    --> i : ι;  x✝ : i ∈ univ
    --> ⊢ ∑ x, ∑ x_1, ∑ x_2, ∑ i_1, y i * ((E x_1 (i, x_2) * ∫ (x : Space), φ x_2 x * φ i_1 x) * E x_1 (x, i_1)) * y x = ∑ x, ∑ x_1, ∑ x_2, ∑ x_3, (E x (i, x_1) * y i * ∫ (x : Space), φ x_1 x * φ x_3 x) * (E x (x_2, x_3) * y x_2)
    rw [sum_comm]; refine sum_congr rfl fun r _ => ?_
    --> r : R;  x✝ : r ∈ univ
    --> ⊢ ∑ x, ∑ x_1, ∑ i_1, y i * ((E r (i, x_1) * ∫ (x : Space), φ x_1 x * φ i_1 x) * E r (x, i_1)) * y x = ∑ x, ∑ x_1, ∑ x_2, (E r (i, x) * y i * ∫ (x_3 : Space), φ x x_3 * φ x_2 x_3) * (E r (x_1, x_2) * y x_1)
    rw [sum_comm]; /-> ⊢ ∑ y_1, ∑ x, ∑ i_1, y i * ((E r (i, y_1) * ∫ (x : Space), φ y_1 x * φ i_1 x) * E r (x, i_1)) * y x = … -/ sring
set_option maxHeartbeats 2000000 in
lemma pq [DecidableEq ι] {N} {ψ : Cf N → ℝ} (hψ : Dec ψ) {s t} (d : ∀ i ∈ s, i ∉ t) (hs : Anti s ψ) (ht : Anti t ψ)
    (v : Space × Space → ℝ) (vc : Continuous v) (vb : ∃ C, ∀ u, |v u| ≤ C) (v0 : ∀ u, 0 ≤ v u) (vs : ∀ u : Space × Space, v u.swap = v u)
    (φ : ι → Space → ℝ) (hφ : ∀ i, Dec (φ i)) (L b A : ι → ι → ℝ) (Ls : ∀ i j, L i j = L j i) (b0 : ∀ i j, 0 < b i j) (E : ι × ι → ι × ι → ℝ) (Z : ι × ι → ℝ)
    (S : ι → ι → ℝ) (hS : ∀ i j, ∫ x, φ i x * φ j x = S i j) (W W2 : ι × ι → ι × ι → ℝ)
    (hW : ∀ p q : ι × ι, HI (fun u => v u * (φ p.1 u.1 * φ q.1 u.1 * (φ p.2 u.2 * φ q.2 u.2))) (W p q))
    (hW2 : ∀ p q : ι × ι, HI (fun u => v u * v u * (φ p.1 u.1 * φ q.1 u.1 * (φ p.2 u.2 * φ q.2 u.2))) (W2 p q))
    (h1 : ∀ c : ι × ι → ℝ, 0 ≤ ∑ p, ∑ q, c p * ((∑ r, 1 * E r p * E r q) - (L p.1 p.2 * L q.1 q.2 * W p q + if p = q then b p.1 p.2+b p.2 p.1 else 0)) * c q)
    (h2 : ∀ c : ι × ι → ℝ, 0 ≤ ∑ p, ∑ q, c p * ((∑ r, Z r * E r p * E r q) - (L p.1 p.2 * L q.1 q.2 * W2 p q + (L p.1 p.2 * (b q.1 q.2+b q.2 q.1) + L q.1 q.2 * (b p.1 p.2+b p.2 p.1)) * W p q + (b p.1 p.2+b p.2 p.1)*(b q.1 q.2+b q.2 q.1)*(S p.1 q.1*S p.2 q.2))) * c q)
    (h3 : ∀ y : ι → ℝ, 0 ≤ ∑ i, ∑ k, y i * ((if i = k then ∑ j, (b i j+2*b j i)*S j j else 0) - (∑ r, ∑ j, ∑ l, E r (i,j) * S j l * E r (k,l)) - A i k) * y k)
    (h4 : ∀ y : ι → ℝ, 0 ≤ ∑ i, ∑ k, y i * ((if i = k then ∑ j, (b i j+2*b j i)*S j j else 0) - (∑ r, ∑ j, ∑ l, E r (j,i) * S j l * E r (l,k)) - A i k) * y k)
    (U : ι → Space → ℝ) (hU : ∀ i x, U i x = ∑ j, L i j * ∫ y, v (x,y) * (φ j y * φ j y))
    (Φ : (Space → ℝ) → ℝ) (hΦ : ∀ χ, Dec χ → Φ χ ≤ 2 * (∑ i, (∫ x, φ i x * χ x) * ∫ x, φ i x * U i x * χ x) + ∑ i, ∑ k, (∫ x, φ i x * χ x) * A i k * ∫ x, φ k x * χ x) :
    NN fun x => (∑ i ∈ s, ∑ j ∈ t, v (x i, x j) + ∑ r, Z r) * ψ x^2 - (d1 ψ s Φ x + d1 ψ t Φ x) := by
  obtain ⟨C, vb⟩ := vb
  --> C : ℝ;  vb : ∀ (u : Space × Space), |v u| ≤ C
  have vt : Tm v := .of_bd vc C vb
  let F (p : ι × ι) (u : Space × Space) := φ p.1 u.1 * φ p.2 u.2
  have hF p : Dec (F p) := (hφ _).ten (hφ _)
  let β (p : ι × ι) := b p.1 p.2+b p.2 p.1
  have β0 p : 0 < β p := add_pos (b0 _ _) (b0 _ _)
  let g (p : ι × ι) u := (L p.1 p.2 * v u + β p) * F p u
  have hg p : Dec (g p) := .mul' (by fun_prop) (hF p)
  have sb {κ : Type} [Fintype κ] (c : κ → ℝ) (M K : κ → κ → ℝ) : ∑ p, ∑ q, c p * (M p q-K p q) * c q = ∑ p, ∑ q, c p * M p q * c q - ∑ p, ∑ q, c p * K p q * c q := by simp only [mul_sub, sub_mul, sum_sub_distrib]
  have sq' (z c : ι × ι → ℝ) : ∑ p, ∑ q, c p * (∑ r, z r * E r p * E r q) * c q = ∑ r, z r * (∑ p, E r p * c p)^2 := by
    simp only [sq, sum_mul_sum]; simp only [mul_sum, sum_mul]; symm; rw [sum_comm]; refine sum_congr rfl fun _ _ => ?_; rw [sum_comm]; /-> x✝¹ : ι × ι;  x✝ : x✝¹ ∈ univ  ⊢ ∑ y, ∑ x, z x * (E x x✝¹ * c x✝¹ * (E x y * c y)) = ∑ x, ∑ i, c x✝¹ * (z i * E i x✝¹ * E i x) * c x -/ sring
  have IW (c : ι × ι → ℝ) := HI.bil univ univ v (fun p u => L p.1 p.2 * F p u) (fun p u => L p.1 p.2 * F p u) c c fun p q => ((hW p q).mul (L p.1 p.2*L q.1 q.2)).to (fun u => by simp only [F]; ring) rfl
  --> IW : ∀ (c : ι × ι → ℝ), HI (fun x => v x * ((∑ i, c i * (L i.1 i.2 * F i x)) * ∑ j, c j * (L j.1 j.2 * F j x))) (∑ i, ∑ j, c i * (L i.1 i.2 * L j.1 j.2 * W i j) * c j)
  have k1 (c : ι × ι → ℝ) : ∑ p, ∑ q, c p * (L p.1 p.2*L q.1 q.2*W p q) * c q + ∑ p, β p * c p^2 ≤ ∑ r, (∑ p, E r p * c p)^2 := by
    have := h1 c; rw [sb, sq', sub_nonneg] at this; simp only [one_mul] at this; refine le_trans (le_of_eq ?_) this
    --> this : ∑ p, ∑ q, c p * (L p.1 p.2 * L q.1 q.2 * W p q + if p = q then b p.1 p.2 + b p.2 p.1 else 0) * c q ≤ ∑ x, (∑ p, E x p * c p) ^ 2
    --> ⊢ … = ∑ p, ∑ q, c p * (L p.1 p.2 * L q.1 q.2 * W p q + if p = q then b p.1 p.2 + b p.2 p.1 else 0) * c q
    rw [← sum_add_distrib]; refine sum_congr rfl fun p _ => ?_; simp [mul_add, add_mul, sum_add_distrib, β]; /-> p : ι × ι;  x✝ : p ∈ univ  ⊢ b p.1 p.2 * c p ^ 2 + b p.2 p.1 * c p ^ 2 = c p * b p.1 p.2 * c p + c p * b p.2 p.1 * c p -/ ring
  have un : IsUnit (Matrix.of E) := Matrix.mulVec_injective_iff_isUnit.1 <| (injective_iff_map_eq_zero (Matrix.of E).mulVecLin).2 fun c h => by
    --> c : ι × ι → ℝ;  h : (Matrix.of E).mulVecLin c = 0  ⊢ c = 0
    have e r : ∑ p, E r p * c p = 0 := congrFun h r
    have a := k1 c; simp only [e, zero_pow two_ne_zero, sum_const_zero] at a
    --> a : ∑ p, ∑ q, c p * (L p.1 p.2 * L q.1 q.2 * W p q) * c q + ∑ p, β p * c p ^ 2 ≤ 0
    have b := HI.zero.le (IW c) fun u => mul_nonneg (v0 u) (mul_self_nonneg _)
    --> b0 : ∀ (i j : ι), 0 < b✝ i j
    --> h1 : ∀ (c : ι × ι → ℝ), 0 ≤ ∑ p, ∑ q, c p * (∑ r, 1 * E r p * E r q - (L p.1 p.2 * L q.1 q.2 * W p q + if p = q then b✝ p.1 p.2 + b✝ p.2 p.1 else 0)) * c q
    --> h2 : ∀ (c : ι × ι → ℝ), 0 ≤ ∑ p, ∑ q, c p * (∑ r, Z r * E r p * E r q - (L p.1 p.2 * L q.1 q.2 * W2 p q + (L p.1 p.2 * (b✝ q.1 q.2 + b✝ q.2 q.1) + L q.1 q.2 * (b✝ p.1 p.2 + b✝ p.2 p.1)) * W p q + (b✝ p.1 p.2 + b✝ p.2 p.1) * (b✝ q.1 q.2 + b✝ q.2 q.1) * (S p.1 q.1 * S p.2 q.2))) * c q
    --> h3 : ∀ (y : ι → ℝ), 0 ≤ ∑ i, ∑ k, y i * ((if i = k then ∑ j, (b✝ i j + 2 * b✝ j i) * S j j else 0) - … - A i k) * y k
    --> h4 : ∀ (y : ι → ℝ), 0 ≤ ∑ i, ∑ k, y i * ((if i = k then ∑ j, (b✝ i j + 2 * b✝ j i) * S j j else 0) - … - A i k) * y k
    --> b : 0 ≤ ∑ i, ∑ j, c i * (L i.1 i.2 * L j.1 j.2 * W i j) * c j
    funext p; by_contra n
    --> p : ι × ι;  n : ¬c p = 0 p  ⊢ False
    have := sum_pos' (s := univ) (fun p _ => mul_nonneg (β0 p).le (sq_nonneg (c p))) ⟨p, mem_univ _, mul_pos (β0 p) (sq_pos_iff.2 n)⟩
    --> this : 0 < ∑ i, β i * c i ^ 2
    linarith
  obtain ⟨B, e1, e2⟩ := isUnit_iff_exists.1 un
  --> B : Matrix (ι × ι) (ι × ι) ℝ;  e1 : Matrix.of E * B = 1;  e2 : B * Matrix.of E = 1
  have EB r q : ∑ p, E r p * B p q = if r = q then 1 else 0 := congrFun₂ e1 r q
  have BE r q : ∑ p, B r p * E p q = if r = q then 1 else 0 := congrFun₂ e2 r q
  let G r u := ∑ p, B p r * g p u
  have hG r : Dec (G r) := .sum _ fun p => .mul' (.const _) (hg p)
  have EG p u : ∑ r, E r p * G r u = g p u := by
    have this r q : E r p * (B q r * g q u) = B q r * E r p * g q u := by ring
    simp only [G, mul_sum]; rw [sum_comm]; simp only [this, ← sum_mul, BE]; /-> ⊢ ∑ x, (if x = p then 1 else 0) * g x u = g p u -/ simp
  have nG r : ∫ u, G r u^2 ≤ Z r := by
    have a := h2; simp only [sb, sq', sub_nonneg] at a; have a := a (B · r); simp only [EB] at a
    --> a✝ : ∀ (c : ι × ι → ℝ), ∑ p, ∑ q, c p * (L p.1 p.2 * L q.1 q.2 * W2 p q + (L p.1 p.2 * (b q.1 q.2 + b q.2 q.1) + L q.1 q.2 * (b p.1 p.2 + b p.2 p.1)) * W p q + (b p.1 p.2 + b p.2 p.1) * (b q.1 q.2 + b q.2 q.1) * (S p.1 q.1 * S p.2 q.2)) * c q ≤ ∑ r, Z r * (∑ p, E r p * c p) ^ 2
    --> a : ∑ p, ∑ q, B p r * (L p.1 p.2 * L q.1 q.2 * W2 p q + (L p.1 p.2 * (b q.1 q.2 + b q.2 q.1) + L q.1 q.2 * (b p.1 p.2 + b p.2 p.1)) * W p q + (b p.1 p.2 + b p.2 p.1) * (b q.1 q.2 + b q.2 q.1) * (S p.1 q.1 * S p.2 q.2)) * B q r ≤ ∑ x, Z x * (if x = r then 1 else 0) ^ 2
    have I i j : HI _ _ := ⟨((hφ i).mul (hφ j).tm).int, hS i j⟩
    --> I : ∀ (i j : ι), HI (fun x => φ i x * φ j x) (S i j)
    refine le_trans (le_of_eq ?_) (a.trans_eq (by simp)); simp only [sq]
    --> ⊢ ∫ (u : Space × Space), G r u * G r u = ∑ p, ∑ q, B p r * (L p.1 p.2 * L q.1 q.2 * W2 p q + (L p.1 p.2 * (b q.1 q.2 + b q.2 q.1) + L q.1 q.2 * (b p.1 p.2 + b p.2 p.1)) * W p q + (b p.1 p.2 + b p.2 p.1) * (b q.1 q.2 + b q.2 q.1) * (S p.1 q.1 * S p.2 q.2)) * B q r
    exact (HI.bil1 univ univ g g _ _ fun p q => ((((hW2 p q).mul _).add ((hW p q).mul _)).add (((I _ _).ten (I _ _)).mul _)).to (fun u => by simp only [g, F, β]; ring) rfl).2
  have two (χ) (h : Dec χ) : ∑ r, (∫ u, G r u * χ u)^2 ≤ (∫ u, v u * χ u^2) + ∑ p, β p * (∫ u, F p u * χ u)^2 := by
    let T r := ∫ u, G r u * χ u
    let c p := ∑ r, B p r * T r
    have e r : ∑ p, E r p * c p = T r := by simp only [c, mul_sum]; rw [sum_comm]; simp only [← mul_assoc, ← sum_mul, EB]; /-> ⊢ ∑ x, (if r = x then 1 else 0) * T x = T r -/ simp
    have a := k1 c; simp only [e] at a
    --> a : ∑ p, ∑ q, c p * (L p.1 p.2 * L q.1 q.2 * W p q) * c q + ∑ p, β p * c p ^ 2 ≤ ∑ x, T x ^ 2
    have I p := HI.of ((hg p).mul h.tm).int
    --> I : ∀ (p : ι × ι), HI (fun x => g p x * χ x) (∫ (x : Space × Space), g p x * χ x)
    have J p := HI.of ((hF p).mul h.tm).int
    --> J : ∀ (p : ι × ι), HI (fun x => F p x * χ x) (∫ (x : Space × Space), F p x * χ x)
    have e : ∑ r, T r^2 = ∑ p, c p * ∫ u, g p u * χ u := by
      simp only [c, sum_mul]; rw [sum_comm]; refine sum_congr rfl fun r _ => ?_
      --> r : ι × ι;  x✝ : r ∈ univ  ⊢ T r ^ 2 = ∑ x, B x r * T r * ∫ (u : Space × Space), g x u * χ u
      rw [sq]; refine (congrArg (T r * ·) (HI.lin univ (B · r) g χ I).2).trans ?_; simp only [mul_sum]; /-> ⊢ ∑ i, T r * (B i r * ∫ (x : Space × Space), g i x * χ x) = … -/ sring
    have q := ((((HI.lin univ c g χ I).sub (HI.lin univ (fun p => c p * β p) F χ J)).mul 2).sub (IW c)).le (.of (Dec.mul' vt h.sq).int) fun u => by
      --> u : Space × Space
      --> ⊢ 2 * ((∑ i, c i * g i u) * χ u - (∑ i, c i * β i * F i u) * χ u) - v u * ((∑ i, c i * (L i.1 i.2 * F i u)) * ∑ j, c j * (L j.1 j.2 * F j u)) ≤ v u * χ u ^ 2
      have : ∑ p, c p * g p u = v u * ∑ p, c p * (L p.1 p.2 * F p u) + ∑ p, c p * β p * F p u := by simp only [mul_sum, ← sum_add_distrib, g]; /-> ⊢ ∑ x, c x * ((L x.1 x.2 * v u + β x) * F x u) = ∑ x, (v u * (c x * (L x.1 x.2 * F x u)) + c x * β x * F x u) -/ sring
      rw [this]; /-> ⊢ 2 * ((v u * ∑ p, c p * (L p.1 p.2 * F p u) + ∑ p, c p * β p * F p u) * χ u - (∑ i, c i * β i * F i u) * χ u) - … ≤ v u * χ u ^ 2 -/ linarith [mul_nonneg (v0 u) (sq_nonneg (χ u - ∑ p, c p * (L p.1 p.2 * F p u)))]
    --> q : 2 * ((∑ i, c i * ∫ (x : Space × Space), g i x * χ x) - ∑ i, c i * β i * ∫ (x : Space × Space), F i x * χ x) - ∑ i, ∑ j, c i * (L i.1 i.2 * L j.1 j.2 * W i j) * c j ≤ ∫ (x : Space × Space), v x * χ x ^ 2
    have r : 2 * ∑ p, c p * β p * ∫ u, F p u * χ u ≤ ∑ p, β p * c p^2 + ∑ p, β p * (∫ u, F p u * χ u)^2 := by
      rw [mul_sum, ← sum_add_distrib]; /-> ⊢ ∑ i, 2 * (c i * β i * ∫ (u : Space × Space), F i u * χ u) ≤ ∑ x, (β x * c x ^ 2 + β x * (∫ (u : Space × Space), F x u * χ u) ^ 2) -/ exact sum_le_sum fun p _ => by linarith [mul_nonneg (β0 p).le (sq_nonneg (c p - ∫ u, F p u * χ u))]
    change ∑ r, T r^2 ≤ _; /-> ⊢ ∑ r, T r ^ 2 ≤ (∫ (u : Space × Space), v u * χ u ^ 2) + ∑ p, β p * (∫ (u : Space × Space), F p u * χ u) ^ 2 -/ linarith
  have one (G : ι × ι → Space × Space → ℝ) (hG : ∀ r, Dec (G r)) (E : ι × ι → ι × ι → ℝ) (e : ∀ p u, ∑ r, E r p * G r u = g p u)
      (h3 : ∀ y : ι → ℝ, 0 ≤ ∑ i, ∑ k, y i * ((if i = k then ∑ j, (b i j+2*b j i)*S j j else 0) - (∑ r, ∑ j, ∑ l, E r (i,j) * S j l * E r (k,l)) - A i k) * y k) (s x) :
      d1 ψ s Φ x + ∑ p : ι × ι, b p.1 p.2 * (S p.2 p.2 * d1 ψ s (fun χ => (∫ u, φ p.1 u * χ u)^2) x) ≤ ∑ r, d1 ψ s (rho (G r)) x := by
    have K χ (h : Dec χ) : Φ χ + ∑ p : ι × ι, b p.1 p.2 * (S p.2 p.2 * (∫ u, φ p.1 u * χ u)^2) ≤ ∑ r, rho (G r) χ := by
      obtain ⟨y, hy⟩ : ∃ y : ι → ℝ, ∀ i, ∫ u, φ i u * χ u = y i := ⟨_, fun _ => rfl⟩
      have a := rho_sum G hG E φ hφ h y
      --> a : (2 * ∑ p, y p.1 * ∫ (u : Space × Space), (∑ r, E r p * G r u) * (χ u.1 * φ p.2 u.2)) - ∑ i, ∑ k, (y i * ∑ r, ∑ j, ∑ l, (E r (i, j) * ∫ (x : Space), φ j x * φ l x) * E r (k, l)) * y k ≤ ∑ r, rho (G r) χ
      have a2 := hΦ χ h
      --> a2 : Φ χ ≤ (2 * ∑ i, (∫ (x : Space), φ i x * χ x) * ∫ (x : Space), φ i x * U i x * χ x) + ∑ i, ∑ k, (∫ (x : Space), φ i x * χ x) * A i k * ∫ (x : Space), φ k x * χ x
      have a3 := h3 y; rw [sb, sb] at a3
      --> a3 : 0 ≤ ∑ p, ∑ q, (y p * if p = q then ∑ j, (b p j + 2 * b j p) * S j j else 0) * y q - ∑ p, ∑ q, (y p * ∑ r, ∑ j, ∑ l, E r (p, j) * S j l * E r (q, l)) * y q - ∑ p, ∑ q, y p * A p q * y q
      simp only [e, hS, hy] at a a2 ⊢
      --> a : (2 * ∑ x, y x.1 * ∫ (u : Space × Space), g x u * (χ u.1 * φ x.2 u.2)) - ∑ x, ∑ x_1, (y x * ∑ x_2, ∑ x_3, ∑ x_4, E x_2 (x, x_3) * S x_3 x_4 * E x_2 (x_1, x_4)) * y x_1 ≤ ∑ r, rho (G r) χ
      --> a2 : Φ χ ≤ (2 * ∑ x, y x * ∫ (x_1 : Space), φ x x_1 * U x x_1 * χ x_1) + ∑ x, ∑ x_1, y x * A x x_1 * y x_1
      --> ⊢ Φ χ + ∑ x, b x.1 x.2 * (S x.2 x.2 * y x.1 ^ 2) ≤ ∑ r, rho (G r) χ
      have u i : ∑ j, ∫ u, g (i,j) u * (χ u.1 * φ j u.2) = (∫ x, φ i x * U i x * χ x) + ∑ j, β (i,j) * (y i * S j j) := by
        have I j := HI.of ((hg (i,j)).mul (h.ten (hφ j)).tm).int
        --> I : ∀ (j : ι), HI (fun x => g (i, j) x * (χ x.1 * φ j x.2)) (∫ (x : Space × Space), g (i, j) x * (χ x.1 * φ j x.2))
        have J j := ((HI.mk ((hφ i).mul h.tm).int (hy i)).ten ⟨((hφ j).mul (hφ j).tm).int, hS j j⟩).mul (β (i,j))
        --> J : ∀ (j : ι), HI (fun x => β (i, j) * (φ i x.1 * χ x.1 * (φ j x.2 * φ j x.2))) (β (i, j) * (y i * S j j))
        have := (HI.sm univ fun j => (((I j).sub (J j)).to (g := fun u => φ i u.1 * χ u.1 * L i j * (v u * (φ j u.2 * φ j u.2))) (fun u => by simp only [g, F]; ring) rfl).fub').to (g := fun x => φ i x * U i x * χ x) (fun x => by simp only [hU, integral_const_mul, mul_sum, sum_mul]; sring) rfl
        --> this : HI (fun x => φ i x * U i x * χ x) (∑ i_1, ((∫ (x : Space × Space), g (i, i_1) x * (χ x.1 * φ i_1 x.2)) - β (i, i_1) * (y i * S i_1 i_1)))
        rw [this.2]; /-> ⊢ … = ∑ i_1, ((∫ (x : Space × Space), g (i, i_1) x * (χ x.1 * φ i_1 x.2)) - β (i, i_1) * (y i * S i_1 i_1)) + ∑ j, β (i, j) * (y i * S j j) -/ simp
      rw [Fintype.sum_prod_type] at a; simp only [← mul_sum, u, mul_add, sum_add_distrib] at a
      --> a : (2 * ∑ x, y x * ∫ (x_1 : Space), φ x x_1 * U x x_1 * χ x_1) + 2 * ∑ x, y x * ∑ j, β (x, j) * (y x * S j j) - … ≤ ∑ r, rho (G r) χ
      have : ∑ i, ∑ k, y i * (if i = k then ∑ j, (b i j+2*b j i)*S j j else 0) * y k = 2 * ∑ i, y i * ∑ j, β (i,j) * (y i * S j j) - ∑ p : ι × ι, b p.1 p.2 * (S p.2 p.2 * y p.1^2) := by
        simp only [mul_ite, ite_mul, mul_zero, zero_mul, sum_ite_eq, mem_univ, if_true, Fintype.sum_prod_type, mul_sum, sum_mul, ← sum_sub_distrib, β]; /-> ⊢ ∑ x, ∑ i, y x * ((b x i + 2 * b i x) * S i i) * y x = ∑ x, ∑ x_1, (2 * (y x * ((b x x_1 + b x_1 x) * (y x * S x_1 x_1))) - b x x_1 * (S x_1 x_1 * y x ^ 2)) -/ sring
      linarith
    have := sum_le_sum (s := s) fun i _ => mul_le_mul_of_nonneg_left (K _ (hψ.u1 i x)) (ww_nn (x i))
    --> this : ∑ i ∈ s, ww (x i) * ((Φ fun u => ψ (Function.update x i u)) + ∑ p, b p.1 p.2 * (S p.2 p.2 * (∫ (u : Space), φ p.1 u * ψ (Function.update x i u)) ^ 2)) ≤ ∑ i ∈ s, ww (x i) * ∑ r, rho (G r) fun u => ψ (Function.update x i u)
    simp only [d1, mul_add, sum_add_distrib, mul_sum, sum_comm (s := s) (t := (univ : Finset (ι × ι)))] at this ⊢
    --> this : (∑ x_1 ∈ s, ww (x x_1) * Φ fun u => ψ (Function.update x x_1 u)) + ∑ y, ∑ x_1 ∈ s, ww (x x_1) * (b y.1 y.2 * (S y.2 y.2 * (∫ (u : Space), φ y.1 u * ψ (Function.update x x_1 u)) ^ 2)) ≤ ∑ y, ∑ x_1 ∈ s, ww (x x_1) * rho (G y) fun u => ψ (Function.update x x_1 u)
    --> ⊢ (∑ i ∈ s, ww (x i) * Φ fun u => ψ (Function.update x i u)) + ∑ x_1, ∑ i ∈ s, b x_1.1 x_1.2 * (S x_1.2 x_1.2 * (ww (x i) * (∫ (u : Space), φ x_1.1 u * ψ (Function.update x i u)) ^ 2)) ≤ ∑ r, ∑ i ∈ s, ww (x i) * rho (G r) fun u => ψ (Function.update x i u)
    refine le_trans (le_of_eq ?_) this; congr 1; /-> ⊢ … = ∑ y, ∑ x_1 ∈ s, ww (x x_1) * (b y.1 y.2 * (S y.2 y.2 * (∫ (u : Space), φ y.1 u * ψ (Function.update x x_1 u)) ^ 2)) -/ sring
  have n1 := NN.sum univ fun r _ => qcond hψ.l2n d hs ht (hG r).l2'
  --> n1 : NN fun x => ∑ i, ((∫ (u : Space × Space), G i u ^ 2) * ψ x ^ 2 - d1 ψ s (rho (G i)) x - d1 ψ t (rho fun p => G i p.swap) x + d2 ψ s t (fun χ => (∫ (u : Space × Space), G i u * χ u) ^ 2) x)
  have n2 := NN.sum univ fun (p : ι × ι) _ => (gcond hψ.l2n hψ.1 d ht (hφ p.1) (hφ p.2) hψ.u2).mul (b0 p.1 p.2).le
  --> n2 : NN fun x => ∑ i, b i.1 i.2 * ((∫ (u : Space), φ i.2 u ^ 2) * d1 ψ s (fun χ => (∫ (u : Space), φ i.1 u * χ u) ^ 2) x - d2 ψ s t (fun χ => (∫ (u : Space × Space), φ i.1 u.1 * φ i.2 u.2 * χ u) ^ 2) x)
  have n3 := NN.sum univ fun (p : ι × ι) _ => (gcond hψ.l2n hψ.1 (fun i a b => d i b a) hs (hφ p.1) (hφ p.2) hψ.u2).mul (b0 p.1 p.2).le
  --> n3 : NN fun x => ∑ i, b i.1 i.2 * ((∫ (u : Space), φ i.2 u ^ 2) * d1 ψ t (fun χ => (∫ (u : Space), φ i.1 u * χ u) ^ 2) x - d2 ψ t s (fun χ => (∫ (u : Space × Space), φ i.1 u.1 * φ i.2 u.2 * χ u) ^ 2) x)
  have ne {i j} (a : i ∈ s) (b : j ∈ t) : i ≠ j := fun e => d i a (e ▸ b)
  have n4 : NN fun x => (∑ i ∈ s, ∑ j ∈ t, v (x i, x j)) * ψ x^2 - d2 ψ s t (fun χ => ∫ u, v u * χ u^2) x := by
    simp only [d2, sum_mul, ← sum_sub_distrib]; refine .sum _ fun i a => .sum _ fun j b => ?_
    --> b0 : ∀ (i j : ι), 0 < b✝ i j
    --> h1 : ∀ (c : ι × ι → ℝ), 0 ≤ ∑ p, ∑ q, c p * (∑ r, 1 * E r p * E r q - (L p.1 p.2 * L q.1 q.2 * W p q + if p = q then b✝ p.1 p.2 + b✝ p.2 p.1 else 0)) * c q
    --> h2 : ∀ (c : ι × ι → ℝ), 0 ≤ ∑ p, ∑ q, c p * (∑ r, Z r * E r p * E r q - (L p.1 p.2 * L q.1 q.2 * W2 p q + (L p.1 p.2 * (b✝ q.1 q.2 + b✝ q.2 q.1) + L q.1 q.2 * (b✝ p.1 p.2 + b✝ p.2 p.1)) * W p q + (b✝ p.1 p.2 + b✝ p.2 p.1) * (b✝ q.1 q.2 + b✝ q.2 q.1) * (S p.1 q.1 * S p.2 q.2))) * c q
    --> h3 : ∀ (y : ι → ℝ), 0 ≤ ∑ i, ∑ k, y i * ((if i = k then ∑ j, (b✝ i j + 2 * b✝ j i) * S j j else 0) - … - A i k) * y k
    --> h4 : ∀ (y : ι → ℝ), 0 ≤ ∑ i, ∑ k, y i * ((if i = k then ∑ j, (b✝ i j + 2 * b✝ j i) * S j j else 0) - … - A i k) * y k
    --> one : ∀ (G : ι × ι → Space × Space → ℝ), (∀ (r : ι × ι), Dec (G r)) → ∀ (E : ι × ι → ι × ι → ℝ), … → (∀ (y : ι → ℝ), 0 ≤ ∑ i, ∑ k, y i * ((if i = k then ∑ j, (b✝ i j + 2 * b✝ j i) * S j j else 0) - … - A i k) * y k) → ∀ (s : Finset (Fin N)) (x : Cf N), d1 ψ s Φ x + ∑ p, b✝ p.1 p.2 * … ≤ ∑ r, d1 ψ s (rho (G r)) x
    --> n2 : NN fun x => ∑ i, b✝ i.1 i.2 * …;  n3 : NN fun x => ∑ i, b✝ i.1 i.2 * …;  i : Fin N;  a : i ∈ s
    --> j : Fin N;  b : j ∈ t
    --> ⊢ NN fun x => v (x i, x j) * ψ x ^ 2 - ww (x i) * ww (x j) * ∫ (u : Space × Space), v u * ψ (up2 i j x u) ^ 2
    have I := HI.of (hψ.sq.mul' (.of_bd (f := fun x : Cf N => v (x i, x j)) (by fun_prop) C fun _ => vb _)).int
    --> I : HI (fun x => v (x i, x j) * ψ x ^ 2) (∫ (x : Cf N), v (x i, x j) * ψ x ^ 2)
    simpa only [(slot2 (ne a b)).gu] using (I.sub ((slot2 (ne a b)).key ww2 I)).nn (by simp)
  refine (((n1.add n2).add n3).add n4).mono fun x => ?_
  --> x : Cf N  ⊢ (long)
  have o1 := one G hG E EG h3 s x
  --> o1 : d1 ψ s Φ x + ∑ p, b p.1 p.2 * (S p.2 p.2 * d1 ψ s (fun χ => (∫ (u : Space), φ p.1 u * χ u) ^ 2) x) ≤ ∑ r, d1 ψ s (rho (G r)) x
  --> ⊢ (long)
  have o2 := one (fun r u => G r u.swap) (fun r => (hG r).sw) (fun r p => E r p.swap) (fun p u => by rw [EG]; simp only [g, F, β, vs, Prod.fst_swap, Prod.snd_swap, Ls p.1]; ring) h4 t x
  --> o2 : d1 ψ t Φ x + ∑ p, b p.1 p.2 * (S p.2 p.2 * d1 ψ t (fun χ => (∫ (u : Space), φ p.1 u * χ u) ^ 2) x) ≤ ∑ r, d1 ψ t (rho fun u => G r u.swap) x
  --> ⊢ (long)
  have o3 := mul_le_mul_of_nonneg_right (sum_le_sum (s := univ) fun r _ => nG r) (sq_nonneg (ψ x))
  --> o3 : (∑ i, ∫ (u : Space × Space), G i u ^ 2) * ψ x ^ 2 ≤ (∑ i, Z i) * ψ x ^ 2  ⊢ (long)
  have sw (p : ι × ι) : d2 ψ t s (fun χ => (∫ u, F p.swap u * χ u)^2) x = d2 ψ s t (fun χ => (∫ u, F p u * χ u)^2) x := by
    unfold d2; rw [sum_comm]; refine sum_congr rfl fun i a => sum_congr rfl fun j b => ?_
    --> b0 : ∀ (i j : ι), 0 < b✝ i j
    --> h1 : ∀ (c : ι × ι → ℝ), 0 ≤ ∑ p, ∑ q, c p * (∑ r, 1 * E r p * E r q - (L p.1 p.2 * L q.1 q.2 * W p q + if p = q then b✝ p.1 p.2 + b✝ p.2 p.1 else 0)) * c q
    --> h2 : ∀ (c : ι × ι → ℝ), 0 ≤ ∑ p, ∑ q, c p * (∑ r, Z r * E r p * E r q - (L p.1 p.2 * L q.1 q.2 * W2 p q + (L p.1 p.2 * (b✝ q.1 q.2 + b✝ q.2 q.1) + L q.1 q.2 * (b✝ p.1 p.2 + b✝ p.2 p.1)) * W p q + (b✝ p.1 p.2 + b✝ p.2 p.1) * (b✝ q.1 q.2 + b✝ q.2 q.1) * (S p.1 q.1 * S p.2 q.2))) * c q
    --> h3 : ∀ (y : ι → ℝ), 0 ≤ ∑ i, ∑ k, y i * ((if i = k then ∑ j, (b✝ i j + 2 * b✝ j i) * S j j else 0) - … - A i k) * y k
    --> h4 : ∀ (y : ι → ℝ), 0 ≤ ∑ i, ∑ k, y i * ((if i = k then ∑ j, (b✝ i j + 2 * b✝ j i) * S j j else 0) - … - A i k) * y k
    --> one : ∀ (G : ι × ι → Space × Space → ℝ), (∀ (r : ι × ι), Dec (G r)) → ∀ (E : ι × ι → ι × ι → ℝ), … → (∀ (y : ι → ℝ), 0 ≤ ∑ i, ∑ k, y i * ((if i = k then ∑ j, (b✝ i j + 2 * b✝ j i) * S j j else 0) - … - A i k) * y k) → ∀ (s : Finset (Fin N)) (x : Cf N), d1 ψ s Φ x + ∑ p, b✝ p.1 p.2 * … ≤ ∑ r, d1 ψ s (rho (G r)) x
    --> n2 : NN fun x => ∑ i, b✝ i.1 i.2 * …;  n3 : NN fun x => ∑ i, b✝ i.1 i.2 * …
    --> o1 : d1 ψ s Φ x + ∑ p, b✝ p.1 p.2 * … ≤ ∑ r, d1 ψ s (rho (G r)) x
    --> o2 : d1 ψ t Φ x + ∑ p, b✝ p.1 p.2 * … ≤ …;  i : Fin N;  a : i ∈ s;  j : Fin N;  b : j ∈ t
    --> ⊢ (ww (x j) * ww (x i) * … fun u => ψ (up2 j i x u)) = ww (x i) * ww (x j) * … fun u => ψ (up2 i j x u)
    dsimp only; rw [mul_comm (ww _), Measure.volume_eq_prod, ← integral_prod_swap]; /-> ⊢ ww (x i) * ww (x j) * (∫ (z : Space × Space), F p.swap z.swap * ψ (up2 j i x z.swap) ∂volume.prod volume) ^ 2 = ww (x i) * ww (x j) * (∫ (u : Space × Space), F p u * ψ (up2 i j x u) ∂volume.prod volume) ^ 2 -/ simp [F, up2, Function.update_comm (ne a b), mul_comm]
  have o4 : ∑ r, d2 ψ s t (fun χ => (∫ u, G r u * χ u)^2) x ≤ d2 ψ s t (fun χ => ∫ u, v u * χ u^2) x + (∑ p : ι × ι, b p.1 p.2 * d2 ψ s t (fun χ => (∫ u, F p u * χ u)^2) x + ∑ p : ι × ι, b p.1 p.2 * d2 ψ t s (fun χ => (∫ u, F p u * χ u)^2) x) := by
    rw [← (Equiv.prodComm ι ι).sum_comp fun p => b p.1 p.2 * d2 ψ t s _ x]; simp only [Equiv.prodComm_apply, sw, ← sum_add_distrib, ← add_mul]
    --> ⊢ … ≤ … + ∑ x_1, (b x_1.1 x_1.2 + b x_1.swap.1 x_1.swap.2) * d2 ψ s t (fun χ => (∫ (u : Space × Space), F x_1 u * χ u) ^ 2) x
    simp only [d2, mul_sum, sum_comm (s := (univ : Finset (ι × ι))) (t := s), sum_comm (s := (univ : Finset (ι × ι))) (t := t), ← sum_add_distrib]
    --> ⊢ ∑ x_1 ∈ s, ∑ y ∈ t, ∑ x_2, ww (x x_1) * ww (x y) * (∫ (u : Space × Space), G x_2 u * ψ (up2 x_1 y x u)) ^ 2 ≤ ∑ x_1 ∈ s, ∑ x_2 ∈ t, ((ww (x x_1) * ww (x x_2) * ∫ (u : Space × Space), v u * ψ (up2 x_1 x_2 x u) ^ 2) + ∑ x_3, (b x_3.1 x_3.2 + b x_3.swap.1 x_3.swap.2) * (ww (x x_1) * ww (x x_2) * (∫ (u : Space × Space), F x_3 u * ψ (up2 x_1 x_2 x u)) ^ 2))
    refine sum_le_sum fun i a => sum_le_sum fun j b => (mul_le_mul_of_nonneg_left (two _ (hψ.u2 i j x (ne a b))) (mul_nonneg (ww_nn (x i)) (ww_nn (x j)))).trans' (mul_sum _ _ _).ge |>.trans_eq ?_
    --> b0 : ∀ (i j : ι), 0 < b✝ i j
    --> h1 : ∀ (c : ι × ι → ℝ), 0 ≤ ∑ p, ∑ q, c p * (∑ r, 1 * E r p * E r q - (L p.1 p.2 * L q.1 q.2 * W p q + if p = q then b✝ p.1 p.2 + b✝ p.2 p.1 else 0)) * c q
    --> h2 : ∀ (c : ι × ι → ℝ), 0 ≤ ∑ p, ∑ q, c p * (∑ r, Z r * E r p * E r q - (L p.1 p.2 * L q.1 q.2 * W2 p q + (L p.1 p.2 * (b✝ q.1 q.2 + b✝ q.2 q.1) + L q.1 q.2 * (b✝ p.1 p.2 + b✝ p.2 p.1)) * W p q + (b✝ p.1 p.2 + b✝ p.2 p.1) * (b✝ q.1 q.2 + b✝ q.2 q.1) * (S p.1 q.1 * S p.2 q.2))) * c q
    --> h3 : ∀ (y : ι → ℝ), 0 ≤ ∑ i, ∑ k, y i * ((if i = k then ∑ j, (b✝ i j + 2 * b✝ j i) * S j j else 0) - … - A i k) * y k
    --> h4 : ∀ (y : ι → ℝ), 0 ≤ ∑ i, ∑ k, y i * ((if i = k then ∑ j, (b✝ i j + 2 * b✝ j i) * S j j else 0) - … - A i k) * y k
    --> one : ∀ (G : ι × ι → Space × Space → ℝ), (∀ (r : ι × ι), Dec (G r)) → ∀ (E : ι × ι → ι × ι → ℝ), … → (∀ (y : ι → ℝ), 0 ≤ ∑ i, ∑ k, y i * ((if i = k then ∑ j, (b✝ i j + 2 * b✝ j i) * S j j else 0) - … - A i k) * y k) → ∀ (s : Finset (Fin N)) (x : Cf N), d1 ψ s Φ x + ∑ p, b✝ p.1 p.2 * … ≤ ∑ r, d1 ψ s (rho (G r)) x
    --> n2 : NN fun x => ∑ i, b✝ i.1 i.2 * …;  n3 : NN fun x => ∑ i, b✝ i.1 i.2 * …
    --> o1 : d1 ψ s Φ x + ∑ p, b✝ p.1 p.2 * … ≤ ∑ r, d1 ψ s (rho (G r)) x
    --> o2 : d1 ψ t Φ x + ∑ p, b✝ p.1 p.2 * … ≤ …;  i : Fin N;  a : i ∈ s;  j : Fin N;  b : j ∈ t
    --> ⊢ ww (x i) * ww (x j) * ((∫ (u : Space × Space), v u * ψ (up2 i j x u) ^ 2) + ∑ p, β p * (∫ (u : Space × Space), F p u * ψ (up2 i j x u)) ^ 2) = (ww (x i) * ww (x j) * ∫ (u : Space × Space), v u * ψ (up2 i j x u) ^ 2) + ∑ x_1, (b✝ x_1.1 x_1.2 + b✝ x_1.swap.1 x_1.swap.2) * (ww (x i) * ww (x j) * (∫ (u : Space × Space), F x_1 u * ψ (up2 i j x u)) ^ 2)
    rw [mul_add, mul_sum]; congr 1; simp only [β, Prod.fst_swap, Prod.snd_swap]; /-> ⊢ ∑ x_1, ww (x i) * ww (x j) * ((b✝ x_1.1 x_1.2 + b✝ x_1.2 x_1.1) * …) = ∑ x_1, (b✝ x_1.1 x_1.2 + b✝ x_1.2 x_1.1) * (ww (x i) * ww (x j) * (∫ (u : Space × Space), F x_1 u * ψ (up2 i j x u)) ^ 2) -/ sring
  have S2 j : ∫ u, φ j u^2 = S j j := by simp only [sq, hS]
  simp only [S2, mul_sub, sum_add_distrib, sum_sub_distrib, ← sum_mul]; simp only [F] at o4
  --> o4 : … ≤ … + (∑ x_1, b x_1.1 x_1.2 * d2 ψ s t (fun χ => (∫ (u : Space × Space), φ x_1.1 u.1 * φ x_1.2 u.2 * χ u) ^ 2) x + ∑ x_1, b x_1.1 x_1.2 * d2 ψ t s (fun χ => (∫ (u : Space × Space), φ x_1.1 u.1 * φ x_1.2 u.2 * χ u) ^ 2) x)
  --> ⊢ (long)
  linarith
end
open MeasureTheory Finset Real
def Mix.rev (m : Mix) (t : ℝ) := ∑ i ∈ range m.n, (m.g i).c * exp (-((m.g i).a*t))
def Ga.rv (g : Ga) (t : ℝ) := if g.c = 0 then 0 else g.c * exp (-(g.a*t))
lemma Ga.rv_eq (g : Ga) (t) : g.rv t = g.c * exp (-(g.a*t)) := by unfold Ga.rv; /-> ⊢ (if g.c = 0 then 0 else g.c * rexp (-(g.a * t))) = g.c * rexp (-(g.a * t)) -/ split_ifs <;> simp [*]
def rok (m : Mix) (k p q s t : ℝ) := k + p/√s + q/s + (∑ i ∈ range m.n, (m.g i).rv s) - max (p/√s/(2*s) + q/s/s + ∑ i ∈ range m.n, (m.g i).a * (m.g i).rv s) 0 * (t-s)
  - (max (-(p/√s)) 0/(s*s) + ∑ i ∈ range m.n, (m.g i).a*(m.g i).a * max (-(m.g i).rv s) 0) * (t-s)^2
lemma tay (v e x w : ℝ) (a : 1-x ≤ e) (b : e ≤ 1-x+w) : v*(1-x) - max (-v) 0 * w ≤ v*e := by
  rcases le_total 0 v with h | h
  --> h : 0 ≤ v
  · rw [max_eq_right (by linarith)]; /-> ⊢ v * (1 - x) - 0 * w ≤ v * e -/ nlinarith
  --> h : v ≤ 0
  · rw [max_eq_left (by linarith)]; /-> ⊢ v * (1 - x) - -v * w ≤ v * e -/ nlinarith
lemma rok_le {m : Mix} {k p q s t u : ℝ} (a : ∀ i < m.n, 0 ≤ (m.g i).a) (hq : 0 ≤ q) (hs : 0 < s) (h1 : s ≤ u) (h2 : u ≤ t) : rok m k p q s t ≤ k+p/√u+q/u+m.rev u := by
  have d := sub_nonneg.2 h1
  --> d : 0 ≤ u - s
  have hu := hs.trans_le h1
  --> hu : 0 < u
  have A : (∑ i ∈ range m.n, (m.g i).rv s) - (∑ i ∈ range m.n, (m.g i).a * (m.g i).rv s)*(u-s) - (∑ i ∈ range m.n, (m.g i).a*(m.g i).a * max (-(m.g i).rv s) 0)*(u-s)^2 ≤ m.rev u := by
    simp only [sum_mul, ← sum_sub_distrib]; refine sum_le_sum fun i h => ?_
    --> i : ℕ;  h : i ∈ range m.n
    --> ⊢ (m.g i).rv s - (m.g i).a * (m.g i).rv s * (u - s) - … * (u - s) ^ 2 ≤ (m.g i).c * rexp (-((m.g i).a * u))
    have p := mul_nonneg (a i (mem_range.1 h)) d
    --> p : 0 ≤ (m.g i).a * (u - s)
    have e (x : ℝ) (h : 0 ≤ x) : exp (-x) ≤ 1-x+x^2 := by
      rw [exp_neg]; refine (inv_anti₀ (by linarith) (add_one_le_exp x)).trans ?_
      --> ⊢ (x + 1)⁻¹ ≤ 1 - x + x ^ 2
      rw [inv_le_iff_one_le_mul₀ (by linarith)]; /-> ⊢ 1 ≤ (1 - x + x ^ 2) * (x + 1) -/ nlinarith [pow_nonneg h 3]
    refine le_trans (le_of_eq (by ring)) ((tay ((m.g i).rv s) _ _ _ (one_sub_le_exp_neg _) (e _ p)).trans_eq ?_)
    --> ⊢ (m.g i).rv s * rexp (-((m.g i).a * (u - s))) = (m.g i).c * rexp (-((m.g i).a * u))
    rw [Ga.rv_eq, mul_assoc, ← exp_add]; congr 2; /-> ⊢ -((m.g i).a * s) + -((m.g i).a * (u - s)) = -((m.g i).a * u) -/ ring
  have B : q/s - q/s/s*(u-s) ≤ q/u := by
    have : q/u - (q/s - q/s/s*(u-s)) = q*(u-s)^2/(u*s*s) := by field_simp; /-> ⊢ q * (s ^ 2 - u * (s - (u - s))) = q * (u - s) ^ 2 -/ ring
    rw [← sub_nonneg, this]; /-> ⊢ 0 ≤ q * (u - s) ^ 2 / (u * s * s) -/ positivity
  have C : p/√s*(1-(u-s)/(2*s)) - max (-(p/√s)) 0 * ((u-s)^2/(s*s)) ≤ p/√u := by
    obtain ⟨r, r0, rfl⟩ : ∃ r, 0 < r ∧ r^2 = s := ⟨√s, by positivity, sq_sqrt hs.le⟩
    --> ⊢ p / √(r ^ 2) * (1 - (u - r ^ 2) / (2 * r ^ 2)) - max (-(p / √(r ^ 2))) 0 * ((u - r ^ 2) ^ 2 / (r ^ 2 * r ^ 2)) ≤ p / √u
    obtain ⟨w, w0, rfl⟩ : ∃ w, 0 ≤ w ∧ (r+w)^2 = u := ⟨√u-r, sub_nonneg.2 (le_sqrt_of_sq_le h1), by simp [hu.le]⟩
    --> ⊢ p / √(r ^ 2) * (1 - ((r + w) ^ 2 - r ^ 2) / (2 * r ^ 2)) - max (-(p / √(r ^ 2))) 0 * (((r + w) ^ 2 - r ^ 2) ^ 2 / (r ^ 2 * r ^ 2)) ≤ p / √((r + w) ^ 2)
    rw [sqrt_sq r0.le, sqrt_sq (by positivity)]
    --> ⊢ p / r * … - max (-(p / r)) 0 * … ≤ p / (r + w)
    refine (tay _ (r/(r+w)) _ _ ?_ ?_).trans_eq (by field_simp) <;> field_simp <;> rw [← sub_nonneg] <;> ring_nf <;> positivity
  have D (x : ℝ) : x*(u-s) ≤ max x 0*(t-s) := mul_le_mul (le_max_left _ _) (by linarith) d (le_max_right _ _)
  have := mul_le_mul_of_nonneg_left (pow_le_pow_left₀ d (sub_le_sub_right h2 s) 2) (show 0 ≤ max (-(p/√s)) 0/(s*s) + ∑ i ∈ range m.n, (m.g i).a*(m.g i).a * max (-(m.g i).rv s) 0 by simp only [← sq]; /-> ⊢ 0 ≤ max (-(p / √s)) 0 / s ^ 2 + ∑ x ∈ range m.n, (m.g x).a ^ 2 * max (-(m.g x).rv s) 0 -/ positivity)
  --> this : (max (-(p / √s)) 0 / (s * s) + ∑ i ∈ range m.n, (m.g i).a * (m.g i).a * max (-(m.g i).rv s) 0) * (u - s) ^ 2 ≤ (max (-(p / √s)) 0 / (s * s) + ∑ i ∈ range m.n, (m.g i).a * (m.g i).a * max (-(m.g i).rv s) 0) * (t - s) ^ 2
  unfold rok; /-> ⊢ k + p / √s + q / s + ∑ i ∈ range m.n, (m.g i).rv s - max (p / √s / (2 * s) + q / s / s + ∑ i ∈ range m.n, (m.g i).a * (m.g i).rv s) 0 * (t - s) - (max (-(p / √s)) 0 / (s * s) + ∑ i ∈ range m.n, (m.g i).a * (m.g i).a * max (-(m.g i).rv s) 0) * (t - s) ^ 2 ≤ k + p / √u + q / u + m.rev u -/ linear_combination A + B + C + this + D (p/√s/(2*s) + q/s/s + ∑ i ∈ range m.n, (m.g i).a * (m.g i).rv s)
def RRec (m : Mix) (k p q : ℝ) (R : ℕ → ℝ → ℝ → ℕ) := ∀ n s t, R n s t = if 0 ≤ rok m k p q s t then 0 else if n = 0 then 1 else R (n-1) s √(s*t) + R (n-1) √(s*t) t
def RTail (m : Mix) (k p q : ℝ) (R : ℕ → ℝ → ℝ → ℕ) (n : ℕ) (s t : ℝ) := (∀ i < m.n, 0 ≤ (m.g i).a) ∧ 0 ≤ q ∧ 0 < s ∧ 0 < t ∧ R n s t = 0 ∧
  0 ≤ k + min p 0/√t + ∑ i ∈ range m.n, if (m.g i).a = 0 then (m.g i).c else min (m.g i).c 0 * exp (-((m.g i).a*t))
def RZero (m : Mix) (k p q s : ℝ) := 0 ≤ q/√s+p ∧ 0 ≤ k + p/√s + q/s + ∑ i ∈ range m.n, min (m.g i).c ((m.g i).rv s)
lemma tail1 (c a : ℝ) {t u : ℝ} (h : 0 ≤ a) (k : t ≤ u) : (if a = 0 then c else min c 0 * exp (-(a*t))) ≤ c * exp (-(a*u)) := by
  split_ifs with e
  --> e : a = 0  ⊢ c ≤ c * rexp (-(a * u))
  · simp [e]
  --> e : ¬a = 0  ⊢ min c 0 * rexp (-(a * t)) ≤ c * rexp (-(a * u))
  exact (mul_le_mul_of_nonpos_left (by gcongr) (min_le_right _ _)).trans (mul_le_mul_of_nonneg_right (min_le_left _ _) (exp_pos _).le)
lemma rad1 {m k p q R n s t} (r : RRec m k p q R) (h : RTail m k p q R n s t) (u) (l : s ≤ u) : 0 ≤ k+p/√u+q/u+m.rev u := by
  obtain ⟨a, hq, hs, ht, z, f⟩ := h
  --> a : ∀ i < m.n, 0 ≤ (m.g i).a;  hq : 0 ≤ q;  hs : 0 < s;  ht : 0 < t;  z : R n s t = 0
  --> f : 0 ≤ k + min p 0 / √t + ∑ i ∈ range m.n, if (m.g i).a = 0 then (m.g i).c else min (m.g i).c 0 * rexp (-((m.g i).a * t))
  have hu := hs.trans_le l
  --> hu : 0 < u
  rcases le_total u t with c | c
  --> c : u ≤ t
  · clear f
    induction n using Nat.strong_induction_on generalizing s t with | _ n ih => ?_
    --> ih : ∀ m_1 < n, ∀ {s t : ℝ}, s ≤ u → 0 < s → 0 < t → R m_1 s t = 0 → u ≤ t → 0 ≤ k + p / √u + q / u + m.rev u
    rw [r] at z; split_ifs at z with o e
    --> o : 0 ≤ rok m k p q s t;  z : 0 = 0
    · exact o.trans (rok_le a hq hs l c)
    --> o : ¬0 ≤ rok m k p q s t;  e : ¬n = 0;  z : R (n - 1) s √(s * t) + R (n - 1) (√(s * t)) t = 0
    have : 0 < √(s*t) := by positivity
    rcases le_total u √(s*t) with w | w
    --> w : u ≤ √(s * t)
    · exact ih (n-1) (by omega) l hs this (by omega) w
    --> w : √(s * t) ≤ u
    · exact ih (n-1) (by omega) w this ht (by omega) c
  --> c : t ≤ u
  have A : _ ≤ m.rev u := sum_le_sum fun i h => tail1 (m.g i).c _ (a i (mem_range.1 h)) c
  --> A : (∑ i ∈ range m.n, if (m.g i).a = 0 then (m.g i).c else min (m.g i).c 0 * rexp (-((m.g i).a * t))) ≤ m.rev u
  have B : min p 0/√t ≤ p/√u := (mul_le_mul_of_nonpos_left (show (√u)⁻¹ ≤ (√t)⁻¹ by gcongr) (min_le_right _ _)).trans (mul_le_mul_of_nonneg_right (min_le_left _ _) (by positivity))
  linarith [div_nonneg hq hu.le]
lemma rad0 {m k p q R n s t} (r : RRec m k p q R) (h : RTail m k p q R n s t ∧ RZero m k p q s) (u) (l : 0 < u) : 0 ≤ k+p/√u+q/u+m.rev u := by
  rcases le_total s u with c | c
  --> c : s ≤ u
  · exact rad1 r h.1 u c
  --> c : u ≤ s
  obtain ⟨⟨a, hq, hs, -⟩, z, f⟩ := h
  --> a : ∀ i < m.n, 0 ≤ (m.g i).a;  hq : 0 ≤ q;  hs : 0 < s;  z : 0 ≤ q / √s + p
  --> f : 0 ≤ k + p / √s + q / s + ∑ i ∈ range m.n, min (m.g i).c ((m.g i).rv s)
  have A : ∑ i ∈ range m.n, min (m.g i).c ((m.g i).rv s) ≤ m.rev u := sum_le_sum fun i h => by
    --> i : ℕ;  h : i ∈ range m.n  ⊢ min (m.g i).c ((m.g i).rv s) ≤ (m.g i).c * rexp (-((m.g i).a * u))
    have := a i (mem_range.1 h); rw [Ga.rv_eq]
    --> this : 0 ≤ (m.g i).a
    --> ⊢ min (m.g i).c ((m.g i).c * rexp (-((m.g i).a * s))) ≤ (m.g i).c * rexp (-((m.g i).a * u))
    rcases le_total 0 (m.g i).c with w | w
    --> w : 0 ≤ (m.g i).c
    · exact (min_le_right _ _).trans (by gcongr)
    --> w : (m.g i).c ≤ 0
    · exact (min_le_left _ _).trans (by nlinarith [exp_le_one_iff.2 (neg_nonpos.2 (mul_nonneg this l.le))])
  have e (x : ℝ) (h : 0 < x) : (q/√x+p)/√x = p/√x+q/x := by rw [add_div, div_div, mul_self_sqrt h.le, add_comm]
  have B : (q/√s+p)/√s ≤ (q/√u+p)/√u := le_trans (b := (q/√s+p)/√u) (by gcongr) (by gcongr)
  rw [e _ l, e _ hs] at B; /-> B : p / √s + q / s ≤ p / √u + q / u -/ linarith
def Mix.At (m : Mix) (o : Ga) := ∀ i, (m.g i).x = o.x ∧ (m.g i).y = o.y ∧ (m.g i).z = o.z
lemma Mix.At.ev {m : Mix} {o} (h : m.At o) (p) : m.ev p = m.rev (o.r2 p) := sum_congr rfl fun i _ => by simp only [Ga.ev, Ga.r2, h i]
lemma Mix.At.add {m k : Mix} {o} (a : m.At o) (b : k.At o) : (m.add k).At o := fun i => by simp only [Mix.add, Ga.ite_eq]; split_ifs; /-> h✝ : i < m.n  ⊢ (m.g i).x = o.x ∧ (m.g i).y = o.y ∧ (m.g i).z = o.z -/ exacts [a _, b _]
lemma Mix.At.mul {m k : Mix} {o} (a : m.At o) (b : k.At o) (p : m.Pos) (q : k.Pos) : (m.mul k).At o := fun i => by
  --> ⊢ ((m.mul k).g i).x = o.x ∧ ((m.mul k).g i).y = o.y ∧ ((m.mul k).g i).z = o.z
  simp only [Mix.mul, Ga.mul, Numerics.mx, a (i/k.n), b (i%k.n), ← add_mul, mul_div_cancel_left₀ _ (add_pos (p _) (q _)).ne', and_self]
def Mix.sh (m : Mix) (s : ℝ) : Mix := ⟨m.n, fun i => ⟨(m.g i).c, (m.g i).a-s, 0,0,0⟩⟩
lemma Mix.sh_nn {m : Mix} {s t} (h : 0 ≤ (m.sh s).rev t) : 0 ≤ m.rev t := (mul_nonneg h (exp_pos (-(s*t))).le).trans_eq (by
  --> ⊢ (m.sh s).rev t * rexp (-(s * t)) = m.rev t
  simp only [rev, sh, sum_mul, mul_assoc, ← exp_add]; congr! 3; /-> x✝ : ℕ;  a✝ : x✝ ∈ range m.n  ⊢ -(((m.g x✝).a - s) * t) + -(s * t) = -((m.g x✝).a * t) -/ ring)
def Box (x y z h : ℝ) (p : Space) := |p 0-x| ≤ h ∧ |p 1-y| ≤ h ∧ |p 2-z| ≤ h
def Ga.val (g : Ga) (x y z : ℝ) := g.rv (Numerics.dd x y z g.x g.y g.z)
def emy (y : ℝ) := exp y - y
def Mix.gd (m : Mix) (x y z : ℝ) (d : Ga → ℝ) := 2 * ∑ i ∈ range m.n, if (m.g i).c = 0 then 0 else (m.g i).a * (m.g i).val x y z * d (m.g i)
structure Af where (l a b c : ℝ)
def Af.lo (f : Af) (x y z h : ℝ) := f.l + f.a*x + f.b*y + f.c*z - h*(|f.a| + |f.b| + |f.c|)
def Mix.af (m : Mix) (x y z h : ℝ) : Af :=
  ⟨(∑ i ∈ range m.n, if (m.g i).c = 0 then 0 else (m.g i).val x y z * if 0 ≤ (m.g i).c then 1-(m.g i).a*(3*h*h) else emy (2*h*(m.g i).a*(|(m.g i).x-x| + |(m.g i).y-y| + |(m.g i).z-z|)))
    - m.gd x y z (·.x-x)*x - m.gd x y z (·.y-y)*y - m.gd x y z (·.z-z)*z, m.gd x y z (·.x-x), m.gd x y z (·.y-y), m.gd x y z (·.z-z)⟩
lemma Box.dot {x y z h p} (k : Box x y z h p) (a b c : ℝ) : |a*(p 0-x)+b*(p 1-y)+c*(p 2-z)| ≤ h*(|a| + |b| + |c|) := by
  refine (abs_add_three _ _ _).trans ?_; obtain ⟨_,_,_⟩ := k; simp only [abs_mul, mul_comm h, add_mul]; gcongr
lemma Mix.af_le {m : Mix} (a : ∀ i, 0 ≤ (m.g i).a) {x y z h X Y W H p} (k : Box x y z h p) (K : Box X Y W H p) : (m.af x y z h).lo X Y W H ≤ m.ev p := by
  have e (f : Af) : f.lo X Y W H ≤ f.l+f.a*p 0+f.b*p 1+f.c*p 2 := by unfold Af.lo; /-> ⊢ f.l + f.a * X + f.b * Y + f.c * W - H * (|f.a| + |f.b| + |f.c|) ≤ … -/ linarith [(abs_le.1 (K.dot f.a f.b f.c)).1]
  refine (e _).trans ?_
  --> ⊢ (m.af x y z h).l + (m.af x y z h).a * p.ofLp 0 + (m.af x y z h).b * p.ofLp 1 + (m.af x y z h).c * p.ofLp 2 ≤ m.ev p
  simp only [af, gd, mul_sum, sum_mul, ← sum_sub_distrib, ← sum_add_distrib]; refine sum_le_sum fun i _ => ?_
  --> i : ℕ;  x✝ : i ∈ range m.n  ⊢ (long)
  have a := a i; generalize m.g i = g at *
  --> g : Ga;  a : 0 ≤ g.a  ⊢ (long)
  by_cases c0 : g.c = 0
  --> c0 : g.c = 0  ⊢ (long)
  · simp [c0, Ga.ev]
  --> c0 : ¬g.c = 0  ⊢ (long)
  simp only [c0, if_false]
  --> ⊢ (g.val x y z * if 0 ≤ g.c then 1 - g.a * (3 * h * h) else emy (2 * h * g.a * (|g.x - x| + |g.y - y| + |g.z - z|))) - 2 * (g.a * g.val x y z * (g.x - x)) * x - 2 * (g.a * g.val x y z * (g.y - y)) * y - 2 * (g.a * g.val x y z * (g.z - z)) * z + 2 * (g.a * g.val x y z * (g.x - x)) * p.ofLp 0 + 2 * (g.a * g.val x y z * (g.y - y)) * p.ofLp 1 + 2 * (g.a * g.val x y z * (g.z - z)) * p.ofLp 2 ≤ g.ev p
  have d := mul_le_mul_of_nonneg_left (k.dot (g.x-x) (g.y-y) (g.z-z)) (show 0 ≤ 2*g.a by positivity)
  --> d : 2 * g.a * |(g.x - x) * (p.ofLp 0 - x) + (g.y - y) * (p.ofLp 1 - y) + (g.z - z) * (p.ofLp 2 - z)| ≤ 2 * g.a * (h * (|g.x - x| + |g.y - y| + |g.z - z|))
  generalize (|g.x-x| + |g.y-y| + |g.z-z|) = L at *
  --> L : ℝ;  d : … ≤ 2 * g.a * (h * L)
  --> ⊢ (g.val x y z * if 0 ≤ g.c then 1 - g.a * (3 * h * h) else emy (2 * h * g.a * L)) - … - … - … + … + … + … ≤ g.ev p
  obtain ⟨u, hu⟩ : ∃ u, u = 2*g.a*((g.x-x)*(p 0-x)+(g.y-y)*(p 1-y)+(g.z-z)*(p 2-z)) := ⟨_, rfl⟩
  have d : |u| ≤ 2*h*g.a*L := by rw [hu, abs_mul, abs_of_nonneg (by positivity)]; /-> ⊢ 2 * g.a * |(g.x - x) * (p.ofLp 0 - x) + (g.y - y) * (p.ofLp 1 - y) + (g.z - z) * (p.ofLp 2 - z)| ≤ 2 * h * g.a * L -/ linarith
  generalize 2*h*g.a*L = T at *
  --> T : ℝ;  d : |u| ≤ T
  --> ⊢ (g.val x y z * if 0 ≤ g.c then 1 - g.a * (3 * h * h) else emy T) - … - … - … + … + … + … ≤ g.ev p
  have q0 := mul_nonneg a (dd_nn (p 0) (p 1) (p 2) x y z)
  --> q0 : 0 ≤ g.a * Numerics.dd (p.ofLp 0) (p.ofLp 1) (p.ofLp 2) x y z
  have q1 : g.a*Numerics.dd (p 0) (p 1) (p 2) x y z ≤ g.a*(3*h*h) := mul_le_mul_of_nonneg_left (by
    --> ⊢ Numerics.dd (p.ofLp 0) (p.ofLp 1) (p.ofLp 2) x y z ≤ 3 * h * h
    have s {v : ℝ} (b : |v| ≤ h) := sq_le_sq' (abs_le.1 b).1 (abs_le.1 b).2
    --> s : ∀ {v : ℝ}, |v| ≤ h → v ^ 2 ≤ h ^ 2
    rw [dd_eq]; linarith [s k.1, s k.2.1, s k.2.2]) a
  have E : g.ev p = g.val x y z * exp (u-g.a*Numerics.dd (p 0) (p 1) (p 2) x y z) := by
    rw [Ga.val, Ga.rv_eq, mul_assoc, ← exp_add, Ga.ev]; congr 2; simp only [Ga.r2, dd_eq, hu]; /-> ⊢ -(g.a * ((p.ofLp 0 - g.x) ^ 2 + (p.ofLp 1 - g.y) ^ 2 + (p.ofLp 2 - g.z) ^ 2)) = -(g.a * ((x - g.x) ^ 2 + (y - g.y) ^ 2 + (z - g.z) ^ 2)) + (2 * g.a * ((g.x - x) * (p.ofLp 0 - x) + (g.y - y) * (p.ofLp 1 - y) + (g.z - z) * (p.ofLp 2 - z)) - g.a * ((p.ofLp 0 - x) ^ 2 + (p.ofLp 1 - y) ^ 2 + (p.ofLp 2 - z) ^ 2)) -/ ring
  generalize g.a*Numerics.dd (p 0) (p 1) (p 2) x y z = q at *
  --> q : ℝ;  q0 : 0 ≤ q;  q1 : q ≤ g.a * (3 * h * h);  E : g.ev p = g.val x y z * rexp (u - q)
  rw [E]; refine le_trans (b := g.val x y z * ((if 0 ≤ g.c then 1-g.a*(3*h*h) else emy T)+u)) (le_of_eq (by rw [hu]; ring)) ?_
  --> ⊢ g.val x y z * ((if 0 ≤ g.c then 1 - g.a * (3 * h * h) else emy T) + u) ≤ g.val x y z * rexp (u - q)
  rw [Ga.val, Ga.rv_eq]; split_ifs with c
  --> c : 0 ≤ g.c
  --> ⊢ g.c * rexp (-(g.a * Numerics.dd x y z g.x g.y g.z)) * (1 - g.a * (3 * h * h) + u) ≤ g.c * rexp (-(g.a * Numerics.dd x y z g.x g.y g.z)) * rexp (u - q)
  · gcongr; /-> ⊢ 1 - g.a * (3 * h * h) + u ≤ rexp (u - q) -/ linarith [add_one_le_exp (u-q)]
  --> c : ¬0 ≤ g.c
  --> ⊢ g.c * rexp (-(g.a * Numerics.dd x y z g.x g.y g.z)) * (emy T + u) ≤ g.c * rexp (-(g.a * Numerics.dd x y z g.x g.y g.z)) * rexp (u - q)
  refine mul_le_mul_of_nonpos_left ((exp_le_exp.2 (sub_le_self _ q0)).trans ?_) (mul_nonpos_of_nonpos_of_nonneg (by linarith) (exp_pos _).le)
  --> ⊢ rexp u ≤ emy T + u
  have A : exp |u| - |u| ≤ exp T - T := by
    have := add_one_le_exp (T-|u|); rw [exp_sub, le_div_iff₀ (exp_pos _)] at this
    --> this : (T - |u| + 1) * rexp |u| ≤ rexp T
    linarith [mul_nonneg (sub_nonneg.2 d) (sub_nonneg.2 (one_le_exp (abs_nonneg u)))]
  unfold emy; rcases le_total 0 u with w | w
  --> w : 0 ≤ u  ⊢ rexp u ≤ rexp T - T + u
  · rw [abs_of_nonneg w] at A; /-> A : rexp u - u ≤ rexp T - T -/ linarith
  --> w : u ≤ 0  ⊢ rexp u ≤ rexp T - T + u
  · rw [abs_of_nonpos w] at A; have := sinh_le_self_iff.2 w; rw [sinh_eq] at this; /-> A : rexp (-u) - -u ≤ rexp T - T;  this : (rexp u - rexp (-u)) / 2 ≤ u -/ linarith
def Mix.far (m : Mix) (L : ℝ) := ∑ i ∈ range m.n, if (m.g i).a = 0 then (m.g i).c else min (m.g i).c 0 * exp (-((m.g i).a*(L*L/2-Numerics.dd 0 0 0 (m.g i).x (m.g i).y (m.g i).z)))
lemma Mix.far_le {m : Mix} (a : ∀ i, 0 ≤ (m.g i).a) {L p} (h : 0 ≤ L) (k : ¬Box 0 0 0 L p) : m.far L ≤ m.ev p := sum_le_sum fun i _ => tail1 _ _ (a i) (by
  --> ⊢ L * L / 2 - Numerics.dd 0 0 0 (m.g i).x (m.g i).y (m.g i).z ≤ (m.g i).r2 p
  have : L^2 ≤ p 0^2+p 1^2+p 2^2 := by
    by_contra c; /-> c : ¬L ^ 2 ≤ p.ofLp 0 ^ 2 + p.ofLp 1 ^ 2 + p.ofLp 2 ^ 2  ⊢ False -/ refine k ⟨?_, ?_, ?_⟩ <;> refine abs_le_of_sq_le_sq ?_ h <;> linarith [sq_nonneg (p 0), sq_nonneg (p 1), sq_nonneg (p 2)]
  simp only [Ga.r2, dd_eq]; /-> ⊢ L * L / 2 - ((0 - (m.g i).x) ^ 2 + (0 - (m.g i).y) ^ 2 + (0 - (m.g i).z) ^ 2) ≤ (p.ofLp 0 - (m.g i).x) ^ 2 + (p.ofLp 1 - (m.g i).y) ^ 2 + (p.ofLp 2 - (m.g i).z) ^ 2 -/ linarith [sq_nonneg (p 0-2*(m.g i).x), sq_nonneg (p 1-2*(m.g i).y), sq_nonneg (p 2-2*(m.g i).z)])
def Cov (G : Space → Prop) (f : Space → ℝ) (x y z h v : ℝ) := 0 ≤ v ∧ (v < 1000000 → ∃ κ : Space → ℝ, HI κ v ∧ (∀ p, 0 ≤ κ p) ∧ ∀ p, Box x y z h p → G p ∧ f p ≤ κ p)
def oct (R : ℝ → ℝ → ℝ → ℝ → ℝ) (x y z h : ℝ) := ∑ i ∈ range 8, R (x+(((i%2 : ℕ):ℝ)-1/2)*h) (y+(((i/2%2 : ℕ):ℝ)-1/2)*h) (z+(((i/4 : ℕ):ℝ)-1/2)*h) (h/2)
def oct2 (R : ℝ → ℝ → ℝ → ℝ → ℝ) (x y z h : ℝ) := ∑ a ∈ range 2, ∑ b ∈ range 4, R (x+((((4*a+b)%2 : ℕ):ℝ)-1/2)*h) (y+((((4*a+b)/2%2 : ℕ):ℝ)-1/2)*h) (z+((((4*a+b)/4 : ℕ):ℝ)-1/2)*h) (h/2)
lemma oct2_eq (R x y z h) : oct2 R x y z h = oct R x y z h := by simp only [oct, oct2, sum_range_succ, sum_range_zero, zero_add, Nat.reduceMul, Nat.reduceAdd]; ring
def ORec (l : ℝ → ℝ → ℝ → ℝ → ℝ) (t : ℝ) (R : ℕ → ℝ → ℝ → ℝ → ℝ → ℝ) := ∀ n x y z h, R n x y z h = if l x y z h ≤ t then l x y z h else if n = 0 then l x y z h else if 1/2 < h then oct2 (R (n-1)) x y z h else oct (R (n-1)) x y z h
lemma ORec.cov {l t R G f} (r : ORec l t R) (c : ∀ x y z h, 0 ≤ h → Cov G f x y z h (l x y z h)) (n) : ∀ x y z h, 0 ≤ h → Cov G f x y z h (R n x y z h) := by
  induction n using Nat.strong_induction_on with | _ n ih => ?_
  --> ih : ∀ m < n, ∀ (x y z h : ℝ), 0 ≤ h → Cov G f x y z h (R m x y z h)
  intro x y z h p; rw [r, oct2_eq, ite_self]; split_ifs
  --> x y z h : ℝ;  p : 0 ≤ h;  h✝ : l x y z h ≤ t  ⊢ Cov G f x y z h (l x y z h)
  · exact c _ _ _ _ p
  --> x y z h : ℝ;  p : 0 ≤ h;  h✝¹ : ¬l x y z h ≤ t;  h✝ : n = 0  ⊢ Cov G f x y z h (l x y z h)
  · exact c _ _ _ _ p
  --> x y z h : ℝ;  p : 0 ≤ h;  h✝¹ : ¬l x y z h ≤ t;  h✝ : ¬n = 0
  --> ⊢ Cov G f x y z h (oct (R (n - 1)) x y z h)
  have I (i : ℕ) := ih (n-1) (by omega) (x+(((i%2 : ℕ):ℝ)-1/2)*h) (y+(((i/2%2 : ℕ):ℝ)-1/2)*h) (z+(((i/4 : ℕ):ℝ)-1/2)*h) (h/2) (by positivity)
  --> I : ∀ (i : ℕ), Cov G f (x + (↑(i % 2) - 1 / 2) * h) (y + (↑(i / 2 % 2) - 1 / 2) * h) (z + (↑(i / 4) - 1 / 2) * h) (h / 2) (R (n - 1) (x + (↑(i % 2) - 1 / 2) * h) (y + (↑(i / 2 % 2) - 1 / 2) * h) (z + (↑(i / 4) - 1 / 2) * h) (h / 2))
  refine ⟨sum_nonneg fun i _ => (I i).1, ?_⟩
  --> ⊢ oct (R (n - 1)) x y z h < 1000000 → ∃ κ, HI κ (oct (R (n - 1)) x y z h) ∧ (∀ (p : Space), 0 ≤ κ p) ∧ ∀ (p : Space), Box x y z h p → G p ∧ f p ≤ κ p
  rw [oct, sum_range]; intro b
  --> b : ∑ i, R (n - 1) (x + (↑(↑i % 2) - 1 / 2) * h) (y + (↑(↑i / 2 % 2) - 1 / 2) * h) (z + (↑(↑i / 4) - 1 / 2) * h) (h / 2) < 1000000
  --> ⊢ ∃ κ, HI κ (∑ i, R (n - 1) (x + (↑(↑i % 2) - 1 / 2) * h) (y + (↑(↑i / 2 % 2) - 1 / 2) * h) (z + (↑(↑i / 4) - 1 / 2) * h) (h / 2)) ∧ …
  choose κ k1 k2 k3 using fun i : Fin 8 => (I i).2 ((single_le_sum (fun (j : Fin 8) _ => (I j).1) (mem_univ i)).trans_lt b)
  --> κ : Fin 8 → Space → ℝ
  --> k1 : ∀ (i : Fin 8), HI (κ i) (R (n - 1) (x + (↑(↑i % 2) - 1 / 2) * h) (y + (↑(↑i / 2 % 2) - 1 / 2) * h) (z + (↑(↑i / 4) - 1 / 2) * h) (h / 2))
  --> k2 : ∀ (i : Fin 8) (p : Space), 0 ≤ κ i p
  --> k3 : ∀ (i : Fin 8) (p : Space), Box (x + (↑(↑i % 2) - 1 / 2) * h) (y + (↑(↑i / 2 % 2) - 1 / 2) * h) (z + (↑(↑i / 4) - 1 / 2) * h) (h / 2) p → G p ∧ f p ≤ κ i p
  refine ⟨_, .sm univ k1, fun p => sum_nonneg fun i _ => k2 i p, fun p B => ?_⟩
  --> p : Space;  B : Box x y z h p  ⊢ G p ∧ f p ≤ ∑ i, κ i p
  have s {u x : ℝ} (b : |u-x| ≤ h) : ∃ j : ℕ, j < 2 ∧ |u-(x+((j:ℝ)-1/2)*h)| ≤ h/2 := by
    simp only [abs_le] at b ⊢; rcases le_total u x with w | w
    --> b : -h ≤ u - x ∧ u - x ≤ h;  w : u ≤ x
    --> ⊢ ∃ j < 2, -(h / 2) ≤ u - (x + (↑j - 1 / 2) * h) ∧ u - (x + (↑j - 1 / 2) * h) ≤ h / 2
    · exact ⟨0, by simp, by push_cast; /-> ⊢ -(h / 2) ≤ u - (x + (0 - 1 / 2) * h) ∧ u - (x + (0 - 1 / 2) * h) ≤ h / 2 -/ constructor <;> linarith⟩
    --> b : -h ≤ u - x ∧ u - x ≤ h;  w : x ≤ u
    --> ⊢ ∃ j < 2, -(h / 2) ≤ u - (x + (↑j - 1 / 2) * h) ∧ u - (x + (↑j - 1 / 2) * h) ≤ h / 2
    · exact ⟨1, by simp, by push_cast; /-> ⊢ -(h / 2) ≤ u - (x + (1 - 1 / 2) * h) ∧ u - (x + (1 - 1 / 2) * h) ≤ h / 2 -/ constructor <;> linarith⟩
  obtain ⟨i, _, a⟩ := s B.1; obtain ⟨j, _, b⟩ := s B.2.1; obtain ⟨k, _, c⟩ := s B.2.2
  --> i : ℕ;  left✝² : i < 2;  a : |p.ofLp 0 - (x + (↑i - 1 / 2) * h)| ≤ h / 2;  j : ℕ;  left✝¹ : j < 2
  --> b : |p.ofLp 1 - (y + (↑j - 1 / 2) * h)| ≤ h / 2;  k : ℕ;  left✝ : k < 2
  --> c : |p.ofLp 2 - (z + (↑k - 1 / 2) * h)| ≤ h / 2
  obtain ⟨m, rfl, rfl, rfl⟩ : ∃ m : Fin 8, m.val%2 = i ∧ m.val/2%2 = j ∧ m.val/4 = k := ⟨⟨i+2*j+4*k, by omega⟩, by dsimp only; /-> ⊢ (i + 2 * j + 4 * k) % 2 = i ∧ (i + 2 * j + 4 * k) / 2 % 2 = j ∧ (i + 2 * j + 4 * k) / 4 = k -/ omega⟩
  exact (k3 m p ⟨a,b,c⟩).imp_right fun h => h.trans (single_le_sum (fun j _ => k2 j p) (mem_univ m))
lemma box_hi (x y z h : ℝ) (p : 0 ≤ h) : ∃ κ : Space → ℝ, HI κ (8*h^3) ∧ (∀ p, 0 ≤ κ p) ∧ ∀ p, Box x y z h p → κ p = 1 := by
  let S : Set Space := WithLp.ofLp ⁻¹' Metric.closedBall ![x,y,z] h
  have m : MeasurableSet S := measurableSet_closedBall.preimage (by fun_prop)
  have v : volume S = ENNReal.ofReal ((2*h)^3) := by rw [(PiLp.volume_preserving_ofLp (Fin 3)).measure_preimage measurableSet_closedBall.nullMeasurableSet, Real.volume_pi_closedBall _ p]; /-> ⊢ ENNReal.ofReal ((2 * h) ^ Fintype.card (Fin 3)) = ENNReal.ofReal ((2 * h) ^ 3) -/ rfl
  refine ⟨S.indicator 1, ⟨(integrable_indicator_iff m).2 (integrableOn_const (by simp [v])), ?_⟩, Set.indicator_nonneg (by simp), fun q b => Set.indicator_of_mem ?_ _⟩
  --> ⊢ ∫ (x : Space), S.indicator 1 x = 8 * h ^ 3
  · rw [integral_indicator_one m, Measure.real, v, ENNReal.toReal_ofReal (by positivity)]; /-> ⊢ (2 * h) ^ 3 = 8 * h ^ 3 -/ ring
  --> q : Space;  b : Box x y z h q  ⊢ q ∈ S
  · refine (dist_pi_le_iff p).2 fun i => ?_; fin_cases i; /-> ⊢ dist (q.ofLp ((fun i => i) ⟨0, ⋯⟩)) (![x, y, z] ((fun i => i) ⟨0, ⋯⟩)) ≤ h -/ exacts [b.1, b.2.1, b.2.2]
def exl (δ fl : ℝ) (d t : Af) (x y z h : ℝ) := if 0 < fl + t.lo x y z h then max (-d.lo x y z h-δ) 0^2 * max (1/(fl+t.lo x y z h)-1) 0 * (8*h^3) else 1000000
lemma low_cov {d t : Mix} (pd : d.Pos) (pt : t.Pos) {δ fl t1 t2 L : ℝ} {n1 n2 : ℕ} {R1 : Af → Af → ℕ → ℝ → ℝ → ℝ → ℝ → ℝ} {R}
    {A1 A2 : ℝ → ℝ → ℝ → ℝ → Af} (a1 : ∀ {x y z h X Y W H p}, Box x y z h p → Box X Y W H p → (A1 x y z h).lo X Y W H ≤ (d.sm (-1)).ev p) (a2 : ∀ {x y z h X Y W H p}, Box x y z h p → Box X Y W H p → (A2 x y z h).lo X Y W H ≤ t.ev p)
    (r1 : ∀ a b, ORec (exl δ fl a b) t1 (R1 a b)) (r : ORec (fun x y z h => R1 (A1 x y z h) (A2 x y z h) n1 x y z h) t2 R)
    (H : 0 ≤ L ∧ R n2 0 0 0 L < 1000000 ∧ 0 < fl+t.far L ∧ 0 ≤ δ+(d.sm (-1)).far L) :
    ∃ κ : Space → ℝ, HI κ (R n2 0 0 0 L) ∧ ∀ p, 0 < fl+t.ev p ∧ max (d.ev p-δ) 0^2 * max (1/(fl+t.ev p)-1) 0 ≤ κ p := by
  classical
  obtain ⟨κ, a, b, c⟩ := (r.cov (G := fun p => 0 < fl+t.ev p) (f := fun p => max (d.ev p-δ) 0^2 * max (1/(fl+t.ev p)-1) 0) (fun x y z h p => by
    --> x y z h : ℝ;  p : 0 ≤ h
    --> ⊢ Cov (fun p => 0 < fl + t.ev p) (fun p => …) x y z h (R1 (A1 x y z h) (A2 x y z h) n1 x y z h)
    have := (r1 (A1 x y z h) (A2 x y z h)).cov (G := fun p => Box x y z h p → 0 < fl+t.ev p) (f := fun p => if Box x y z h p then max (d.ev p-δ) 0^2 * max (1/(fl+t.ev p)-1) 0 else 0) (fun X Y W H P => by
      --> X Y W H : ℝ;  P : 0 ≤ H
      --> ⊢ Cov (fun p => Box x y z h p → 0 < fl + t.ev p) (fun p => if Box x y z h p then … else 0) X Y W H (exl δ fl (A1 x y z h) (A2 x y z h) X Y W H)
      unfold exl; split_ifs with o
      swap; /-> o : ¬0 < fl + (A2 x y z h).lo X Y W H  ⊢ Cov … … X Y W H 1000000 -/ exact ⟨by norm_num, by simp⟩
      --> o : 0 < fl + (A2 x y z h).lo X Y W H
      --> ⊢ Cov … … X Y W H (max (-(A1 x y z h).lo X Y W H - δ) 0 ^ 2 * max (1 / (fl + (A2 x y z h).lo X Y W H) - 1) 0 * (8 * H ^ 3))
      obtain ⟨κ, a, b, c⟩ := box_hi X Y W H P
      --> κ : Space → ℝ;  a : HI κ (8 * H ^ 3);  b : ∀ (p : Space), 0 ≤ κ p
      --> c : ∀ (p : Space), Box X Y W H p → κ p = 1
      refine ⟨by positivity, fun _ => ⟨_, a.mul _, fun p => mul_nonneg (by positivity) (b p), fun p K => ⟨fun k => by linarith [a2 k K], ?_⟩⟩⟩
      --> x✝ : max (-(A1 x y z h).lo X Y W H - δ) 0 ^ 2 * max (1 / (fl + (A2 x y z h).lo X Y W H) - 1) 0 * (8 * H ^ 3) < 1000000
      --> p : Space;  K : Box X Y W H p
      --> ⊢ (fun p => if Box x y z h p then max (d.ev p - δ) 0 ^ 2 * max (1 / (fl + t.ev p) - 1) 0 else 0) p ≤ max (-(A1 x y z h).lo X Y W H - δ) 0 ^ 2 * max (1 / (fl + (A2 x y z h).lo X Y W H) - 1) 0 * κ p
      dsimp only; rw [c p K, mul_one]; split_ifs with k
      swap; /-> k : ¬Box x y z h p  ⊢ 0 ≤ max (-(A1 x y z h).lo X Y W H - δ) 0 ^ 2 * max (1 / (fl + (A2 x y z h).lo X Y W H) - 1) 0 -/ positivity
      --> k : Box x y z h p
      --> ⊢ max (d.ev p - δ) 0 ^ 2 * max (1 / (fl + t.ev p) - 1) 0 ≤ max (-(A1 x y z h).lo X Y W H - δ) 0 ^ 2 * max (1 / (fl + (A2 x y z h).lo X Y W H) - 1) 0
      have u := a2 k K
      --> u : (A2 x y z h).lo X Y W H ≤ t.ev p
      have v := a1 k K
      --> v : (A1 x y z h).lo X Y W H ≤ (d.sm (-1)).ev p
      rw [Mix.ev_sm] at v; gcongr; linarith) n1 x y z h p
    --> this : Cov (fun p => Box x y z h p → 0 < fl + t.ev p) (fun p => if Box x y z h p then max (d.ev p - δ) 0 ^ 2 * max (1 / (fl + t.ev p) - 1) 0 else 0) x y z h (R1 (A1 x y z h) (A2 x y z h) n1 x y z h)
    exact ⟨this.1, fun l => (this.2 l).imp fun κ k => ⟨k.1, k.2.1, fun p b => by simpa only [b, if_true, true_imp_iff] using k.2.2 p b⟩⟩) n2 0 0 0 L H.1).2 H.2.1
  --> κ : Space → ℝ;  a : HI κ (R n2 0 0 0 L);  b : ∀ (p : Space), 0 ≤ κ p
  --> c : ∀ (p : Space), Box 0 0 0 L p → (fun p => 0 < fl + t.ev p) p ∧ (fun p => max (d.ev p - δ) 0 ^ 2 * max (1 / (fl + t.ev p) - 1) 0) p ≤ κ p
  refine ⟨κ, a, fun p => ?_⟩
  --> p : Space
  by_cases k : Box 0 0 0 L p
  --> k : Box 0 0 0 L p
  · exact c p k
  --> k : ¬Box 0 0 0 L p
  have u := Mix.far_le (fun i => (pt i).le) H.1 k
  --> u : t.far L ≤ t.ev p
  have v := Mix.far_le (m := d.sm (-1)) (fun i => (pd i).le) H.1 k
  --> v : (d.sm (-1)).far L ≤ (d.sm (-1)).ev p
  rw [Mix.ev_sm] at v; rw [max_eq_right (by linarith [H.2.2.2])]; /-> v : (d.sm (-1)).far L ≤ -1 * d.ev p  ⊢ 0 < fl + t.ev p ∧ 0 ^ 2 * max (1 / (fl + t.ev p) - 1) 0 ≤ κ p -/ exact ⟨by linarith [H.2.2.1], by simpa using b p⟩
def Mix.cut (m : Mix) (r : ℕ → ℝ) (x y z h : ℝ) : Mix := ⟨m.n, fun i => ⟨if (m.g i).c = 0 ∨ r i+h < |z-(m.g i).z| ∨ r i+h < |y-(m.g i).y| ∨ r i+h < |x-(m.g i).x| then 0 else (m.g i).c, (m.g i).a, (m.g i).x, (m.g i).y, (m.g i).z⟩⟩
def Mix.ce (m : Mix) (r : ℕ → ℝ) := ∑ i ∈ range m.n, max (-(m.g i).c) 0 * exp (-((m.g i).a*r i^2))
def Mix.clo (m : Mix) (r : ℕ → ℝ) (x y z h : ℝ) := ((m.cut r x y z h).af x y z h).lo x y z h - m.ce r
lemma Mix.clo_le {m : Mix} (a : ∀ i, 0 ≤ (m.g i).a) {r : ℕ → ℝ} (hr : ∀ i, 0 ≤ r i) {x y z h p} (k : Box x y z h p) : m.clo r x y z h ≤ m.ev p := by
  refine (sub_le_sub_right (Mix.af_le (m := m.cut r x y z h) a k k) _).trans ?_
  --> ⊢ (m.cut r x y z h).ev p - m.ce r ≤ m.ev p
  simp only [ev, ce, cut, ← sum_sub_distrib]; refine sum_le_sum fun i _ => ?_
  --> i : ℕ;  x✝ : i ∈ range m.n
  --> ⊢ { c := if (m.g i).c = 0 ∨ r i + h < |z - (m.g i).z| ∨ r i + h < |y - (m.g i).y| ∨ r i + h < |x - (m.g i).x| then 0 else (m.g i).c, a := (m.g i).a, x := (m.g i).x, y := (m.g i).y, z := (m.g i).z }.ev p - max (-(m.g i).c) 0 * rexp (-((m.g i).a * r i ^ 2)) ≤ (m.g i).ev p
  have a := a i; have hr := hr i; generalize m.g i = g at *
  --> hr : 0 ≤ r i;  g : Ga;  a : 0 ≤ g.a
  --> ⊢ { c := if g.c = 0 ∨ r i + h < |z - g.z| ∨ r i + h < |y - g.y| ∨ r i + h < |x - g.x| then 0 else g.c, a := g.a, x := g.x, y := g.y, z := g.z }.ev p - max (-g.c) 0 * rexp (-(g.a * r i ^ 2)) ≤ g.ev p
  split_ifs with c
  swap; /-> c : ¬(g.c = 0 ∨ r i + h < |z - g.z| ∨ r i + h < |y - g.y| ∨ r i + h < |x - g.x|)  ⊢ { c := g.c, a := g.a, x := g.x, y := g.y, z := g.z }.ev p - max (-g.c) 0 * rexp (-(g.a * r i ^ 2)) ≤ g.ev p -/ exact sub_le_self _ (by positivity)
  --> c : g.c = 0 ∨ r i + h < |z - g.z| ∨ r i + h < |y - g.y| ∨ r i + h < |x - g.x|
  --> ⊢ { c := 0, a := g.a, x := g.x, y := g.y, z := g.z }.ev p - max (-g.c) 0 * rexp (-(g.a * r i ^ 2)) ≤ g.ev p
  rcases c with c | c
  --> c : g.c = 0
  · simp [Ga.ev, c]
  --> c : r i + h < |z - g.z| ∨ r i + h < |y - g.y| ∨ r i + h < |x - g.x|
  have s {u v w : ℝ} (b : |u-v| ≤ h) (c : r i+h < |v-w|) : r i^2 ≤ (u-w)^2 := by
    rw [← sq_abs (u-w)]; gcongr; /-> ⊢ r i ≤ |u - w| -/ linarith [abs_sub_le v u w, abs_sub_comm u v]
  have : r i^2 ≤ g.r2 p := by
    have := sq_nonneg (p 0-g.x); have := sq_nonneg (p 1-g.y); have := sq_nonneg (p 2-g.z)
    --> this✝¹ : 0 ≤ (p.ofLp 0 - g.x) ^ 2;  this✝ : 0 ≤ (p.ofLp 1 - g.y) ^ 2;  this : 0 ≤ (p.ofLp 2 - g.z) ^ 2
    rw [Ga.r2, dd_eq]; rcases c with c | c | c
    --> c : r i + h < |z - g.z|
    --> ⊢ r i ^ 2 ≤ (p.ofLp 0 - g.x) ^ 2 + (p.ofLp 1 - g.y) ^ 2 + (p.ofLp 2 - g.z) ^ 2
    exacts [by linarith [s k.2.2 c], by linarith [s k.2.1 c], by linarith [s k.1 c]]
  simp only [Ga.ev, zero_mul, zero_sub]; rw [neg_le, ← neg_mul]; gcongr; /-> ⊢ -g.c ≤ max (-g.c) 0 -/ exact le_max_left _ _
lemma ORec.all {t R n L} {G : Space → Prop} {P : ℝ → ℝ → ℝ → ℝ → Prop} [∀ x y z h, Decidable (P x y z h)] (r : ORec (fun x y z h => if P x y z h then 0 else 1000000) t R)
    (H : 0 ≤ L ∧ R n 0 0 0 L < 1000000) (c : ∀ x y z h p, P x y z h → Box x y z h p → G p) (f : ∀ p, ¬Box 0 0 0 L p → G p) (p) : G p := by
  by_cases k : Box 0 0 0 L p
  swap; /-> k : ¬Box 0 0 0 L p -/ exact f p k
  --> k : Box 0 0 0 L p
  obtain ⟨κ, -, -, c⟩ := (r.cov (G := G) (f := fun _ => 0) (fun x y z h p => by
    --> k : Box 0 0 0 L p✝;  x y z h : ℝ;  p : 0 ≤ h
    --> ⊢ Cov G (fun x => 0) x y z h (if P x y z h then 0 else 1000000)
    split_ifs with o
    swap; /-> o : ¬P x y z h  ⊢ Cov G (fun x => 0) x y z h 1000000 -/ exact ⟨by norm_num, by simp⟩
    --> o : P x y z h  ⊢ Cov G (fun x => 0) x y z h 0
    exact ⟨le_rfl, fun _ => ⟨_, .zero, by simp, fun p k => ⟨c _ _ _ _ _ o k, le_rfl⟩⟩⟩) n 0 0 0 L H.1).2 H.2
  --> κ : Space → ℝ;  c : ∀ (p : Space), Box 0 0 0 L p → G p ∧ (fun x => 0) p ≤ κ p
  exact (c p k).1
def tw (i j : ℕ) : ℝ := if j < i then 2 else if i = j then 1 else 0
lemma tw2 (i j) : tw i j + tw j i = 2 := by unfold tw; /-> ⊢ ((if j < i then 2 else if i = j then 1 else 0) + if i < j then 2 else if j = i then 1 else 0) = 2 -/ split_ifs <;> first | omega | norm_num
lemma sum_tw (n) (f : ℕ → ℝ) : ∑ i ∈ range n, ∑ j ∈ range n, tw i j * (f i * f j) = (∑ i ∈ range n, f i) * ∑ i ∈ range n, f i := by
  refine mul_left_cancel₀ two_ne_zero ?_
  --> ⊢ 2 * ∑ i ∈ range n, ∑ j ∈ range n, tw i j * (f i * f j) = 2 * ((∑ i ∈ range n, f i) * ∑ i ∈ range n, f i)
  rw [two_mul, sum_mul_sum]; nth_rw 1 [sum_comm]; simp only [← sum_add_distrib, mul_sum]
  --> ⊢ ∑ x ∈ range n, ∑ x_1 ∈ range n, (tw x_1 x * (f x_1 * f x) + tw x x_1 * (f x * f x_1)) = ∑ x ∈ range n, ∑ i ∈ range n, 2 * (f x * f i)
  exact sum_congr rfl fun i _ => sum_congr rfl fun j _ => by rw [← tw2 i j]; /-> i : ℕ;  x✝¹ : i ∈ range n;  j : ℕ;  x✝ : j ∈ range n  ⊢ tw j i * (f j * f i) + tw i j * (f i * f j) = (tw i j + tw j i) * (f i * f j) -/ ring
def Mix.sq (m : Mix) : Mix := ⟨m.n*m.n, fun i => ((m.mul m).g i).sm (tw (i/m.n) (i%m.n))⟩
lemma Mix.Pos.sq {m : Mix} (a : m.Pos) : m.sq.Pos := a.mul a
lemma Mix.ev_sq {m : Mix} (a : m.Pos) (p) : m.sq.ev p = m.ev p * m.ev p := by
  simp only [ev, ← sum_tw]; rw [← sum_dm]; /-> ⊢ ∑ i ∈ range m.sq.n, (m.sq.g i).ev p = ∑ k ∈ range (m.n * m.n), tw (k / m.n) (k % m.n) * ((m.g (k / m.n)).ev p * (m.g (k % m.n)).ev p) -/ simp only [Mix.sq, mul, Ga.ev_sm, Ga.ev_mul (add_pos (a _) (a _))]
def rem3 (y : ℝ) := if y < 1 then y*y*y else 9*exp y
lemma rem3_le {y Y : ℝ} (h : |y| ≤ Y) : |exp y-(1+y+y^2/2)| ≤ 2/9*rem3 Y := by
  have p := (abs_nonneg y).trans h
  --> p : 0 ≤ Y
  unfold rem3; split_ifs with c
  --> c : Y < 1  ⊢ |rexp y - (1 + y + y ^ 2 / 2)| ≤ 2 / 9 * (Y * Y * Y)
  · have := Real.exp_bound (h.trans c.le) (n := 3) (by simp)
    --> this : |rexp y - ∑ m ∈ range 3, y ^ m / ↑m.factorial| ≤ |y| ^ 3 * (↑(Nat.succ 3) / (↑(Nat.factorial 3) * ↑3))
    norm_num [sum_range_succ, Nat.factorial] at this; /-> this : |rexp y - (1 + y + y ^ 2 / 2)| ≤ |y| ^ 3 * (2 / 9) -/ linarith [pow_le_pow_left₀ (abs_nonneg y) h 3]
  --> c : ¬Y < 1  ⊢ |rexp y - (1 + y + y ^ 2 / 2)| ≤ 2 / 9 * (9 * rexp Y)
  obtain ⟨a, b⟩ := abs_le.1 h
  --> a : -Y ≤ y;  b : y ≤ Y
  have := quadratic_le_exp_of_nonneg p; have := exp_le_exp.2 b; have := sq_le_sq' a b; have := exp_pos y; have := sq_nonneg y
  --> this✝³ : 1 + Y + Y ^ 2 / 2 ≤ rexp Y;  this✝² : rexp y ≤ rexp Y;  this✝¹ : y ^ 2 ≤ Y ^ 2
  --> this✝ : 0 < rexp y;  this : 0 ≤ y ^ 2
  rw [abs_le]; /-> ⊢ -(2 / 9 * (9 * rexp Y)) ≤ rexp y - (1 + y + y ^ 2 / 2) ∧ rexp y - (1 + y + y ^ 2 / 2) ≤ 2 / 9 * (9 * rexp Y) -/ constructor <;> linarith
def Mix.s1 (m : Mix) (t : ℝ) := ∑ i ∈ range m.n, (m.g i).a*(m.g i).rv t
def Mix.s0 (m : Mix) (t H Q : ℝ) := (∑ i ∈ range m.n, (m.g i).rv t) - max (m.s1 t) 0*Q + min (∑ i ∈ range m.n, (m.g i).a*((m.g i).a*(m.g i).rv t)) 0*(H*H/2) - 2/9*∑ i ∈ range m.n, |(m.g i).rv t| * rem3 ((m.g i).a*H)
def raf (m : ℕ → Mix) (o : ℕ → Ga) (x y z h : ℝ) : Af :=
  let t a := Numerics.dd x y z (o a).x (o a).y (o a).z
  let d (f : Ga → ℝ) := 2*∑ a ∈ range 7, (m a).s1 (t a)*f (o a)
  ⟨(∑ a ∈ range 7, (m a).s0 (t a) (2*h*(|(o a).x-x| + |(o a).y-y| + |(o a).z-z|)+3*h*h) (3*h*h)) - d (·.x-x)*x - d (·.y-y)*y - d (·.z-z)*z, d (·.x-x), d (·.y-y), d (·.z-z)⟩
lemma raf_le {m : ℕ → Mix} {o : ℕ → Ga} (n : ℕ) (hn : ∀ a, (m a).n = n) (P : ∀ a, (m a).Pos) (A : ∀ a, (m a).At (o a)) {x y z h X Y W H p} (k : Box x y z h p) (K : Box X Y W H p) :
    (raf m o x y z h).lo X Y W H ≤ (Mix.flat 7 n m).ev p := by
  have e (f : Af) : f.lo X Y W H ≤ f.l+f.a*p 0+f.b*p 1+f.c*p 2 := by unfold Af.lo; linarith [(abs_le.1 (K.dot f.a f.b f.c)).1]
  refine (e _).trans ?_
  --> ⊢ (raf m o x y z h).l + (raf m o x y z h).a * p.ofLp 0 + (raf m o x y z h).b * p.ofLp 1 + (raf m o x y z h).c * p.ofLp 2 ≤ (Mix.flat 7 n m).ev p
  rw [Mix.ev_flat _ _ _ _ hn]; simp only [raf, mul_sum, sum_mul, ← sum_sub_distrib, ← sum_add_distrib]; refine sum_le_sum fun a _ => ?_
  --> a : ℕ;  x✝ : a ∈ range 7  ⊢ (long)
  rw [(A a).ev]; have P := P a; generalize m a = m at *; generalize o a = g
  --> hn : ∀ (a : ℕ), (m✝ a).n = n;  P✝ : ∀ (a : ℕ), (m✝ a).Pos;  A : ∀ (a : ℕ), (m✝ a).At (o a);  m : Mix
  --> P : m.Pos;  g : Ga  ⊢ (long)
  have d := abs_le.1 (k.dot (g.x-x) (g.y-y) (g.z-z))
  --> d : -(h * (|g.x - x| + |g.y - y| + |g.z - z|)) ≤ (g.x - x) * (p.ofLp 0 - x) + (g.y - y) * (p.ofLp 1 - y) + (g.z - z) * (p.ofLp 2 - z) ∧ (g.x - x) * (p.ofLp 0 - x) + (g.y - y) * (p.ofLp 1 - y) + (g.z - z) * (p.ofLp 2 - z) ≤ h * (|g.x - x| + |g.y - y| + |g.z - z|)
  --> ⊢ (long)
  have q0 := dd_nn (p 0) (p 1) (p 2) x y z
  --> q0 : 0 ≤ Numerics.dd (p.ofLp 0) (p.ofLp 1) (p.ofLp 2) x y z  ⊢ (long)
  have q1 : Numerics.dd (p 0) (p 1) (p 2) x y z ≤ 3*h*h := by
    have s {v : ℝ} (b : |v| ≤ h) := sq_le_sq' (abs_le.1 b).1 (abs_le.1 b).2
    --> s : ∀ {v : ℝ}, |v| ≤ h → v ^ 2 ≤ h ^ 2
    rw [dd_eq]; /-> ⊢ (p.ofLp 0 - x) ^ 2 + (p.ofLp 1 - y) ^ 2 + (p.ofLp 2 - z) ^ 2 ≤ 3 * h * h -/ linarith [s k.1, s k.2.1, s k.2.2]
  obtain ⟨u, hu⟩ : ∃ u, u = 2*((g.x-x)*(p 0-x)+(g.y-y)*(p 1-y)+(g.z-z)*(p 2-z)) - Numerics.dd (p 0) (p 1) (p 2) x y z := ⟨_, rfl⟩
  rw [show g.r2 p = Numerics.dd x y z g.x g.y g.z - u by simp only [hu, Ga.r2, dd_eq]; /-> ⊢ (p.ofLp 0 - g.x) ^ 2 + (p.ofLp 1 - g.y) ^ 2 + (p.ofLp 2 - g.z) ^ 2 = (x - g.x) ^ 2 + (y - g.y) ^ 2 + (z - g.z) ^ 2 - (2 * ((g.x - x) * (p.ofLp 0 - x) + (g.y - y) * (p.ofLp 1 - y) + (g.z - z) * (p.ofLp 2 - z)) - ((p.ofLp 0 - x) ^ 2 + (p.ofLp 1 - y) ^ 2 + (p.ofLp 2 - z) ^ 2)) -/ ring]
  have b : |u| ≤ 2*h*(|g.x-x| + |g.y-y| + |g.z-z|)+3*h*h := abs_le.2 ⟨by linarith [d.1], by linarith [d.2]⟩
  generalize 2*h*(|g.x-x| + |g.y-y| + |g.z-z|)+3*h*h = T at *; generalize Numerics.dd x y z g.x g.y g.z = t
  --> T : ℝ;  b : |u| ≤ T;  t : ℝ
  --> ⊢ m.s0 t T (3 * h * h) - 2 * (m.s1 t * (g.x - x)) * x - 2 * (m.s1 t * (g.y - y)) * y - 2 * (m.s1 t * (g.z - z)) * z + 2 * (m.s1 t * (g.x - x)) * p.ofLp 0 + 2 * (m.s1 t * (g.y - y)) * p.ofLp 1 + 2 * (m.s1 t * (g.z - z)) * p.ofLp 2 ≤ m.rev (t - u)
  have s : (∑ i ∈ range m.n, (m.g i).rv t) + m.s1 t*u + (∑ i ∈ range m.n, (m.g i).a*((m.g i).a*(m.g i).rv t))*(u^2/2) - 2/9*∑ i ∈ range m.n, |(m.g i).rv t| * rem3 ((m.g i).a*T) ≤ m.rev (t-u) := by
    simp only [Mix.s1, mul_sum, sum_mul, ← sum_sub_distrib, ← sum_add_distrib]; refine sum_le_sum fun i _ => ?_
    --> i : ℕ;  x✝ : i ∈ range m.n
    --> ⊢ (m.g i).rv t + (m.g i).a * (m.g i).rv t * u + … * (u ^ 2 / 2) - 2 / 9 * (|(m.g i).rv t| * rem3 ((m.g i).a * T)) ≤ (m.g i).c * rexp (-((m.g i).a * (t - u)))
    have := mul_le_mul_of_nonneg_left (rem3_le (y := (m.g i).a*u) (Y := (m.g i).a*T) (by rw [abs_mul, abs_of_pos (P i)]; exact mul_le_mul_of_nonneg_left b (P i).le)) (abs_nonneg ((m.g i).rv t))
    --> this : |(m.g i).rv t| * |rexp ((m.g i).a * u) - (1 + (m.g i).a * u + ((m.g i).a * u) ^ 2 / 2)| ≤ |(m.g i).rv t| * (2 / 9 * rem3 ((m.g i).a * T))
    rw [← abs_mul] at this
    --> this : |(m.g i).rv t * (rexp ((m.g i).a * u) - …)| ≤ …
    rw [show (m.g i).c*exp (-((m.g i).a*(t-u))) = (m.g i).rv t*exp ((m.g i).a*u) by rw [Ga.rv_eq, mul_assoc, ← exp_add]; congr 2; /-> ⊢ -((m.g i).a * (t - u)) = -((m.g i).a * t) + (m.g i).a * u -/ ring]
    --> ⊢ … ≤ (m.g i).rv t * rexp ((m.g i).a * u)
    linarith [(abs_le.1 this).1]
  have r (S : ℝ) : min S 0*T^2 ≤ S*u^2 := (mul_le_mul_of_nonpos_left (sq_le_sq' (abs_le.1 b).1 (abs_le.1 b).2) (min_le_right _ _)).trans (mul_le_mul_of_nonneg_right (min_le_left _ _) (sq_nonneg _))
  unfold Mix.s0
  linear_combination s + r (∑ i ∈ range m.n, (m.g i).a*((m.g i).a*(m.g i).rv t))/2 + mul_le_mul (le_max_left (m.s1 t) 0) q1 q0 (le_max_right _ _) - m.s1 t*hu
open MeasureTheory Finset Real
set_option maxHeartbeats 1000000
structure Ker where
  n : ℕ
  c : ℕ → ℝ
  e : ℕ → Ga
  b : ℕ → ℝ
namespace Ker
variable (v : Ker)
def tm (k : ℕ) (p : Space × Space) := v.c k * ((v.e k).ev p.1 * (v.e k).ev p.2) * (gau (v.b k) p.1).ev p.2
def ev (p : Space × Space) := ∑ k ∈ range v.n, v.tm k p
def Pos := ∀ k, 0 < (v.e k).a ∧ 0 < v.b k
def sq : Ker := ⟨v.n*v.n, fun k => tw (k/v.n) (k%v.n) * v.c (k/v.n) * v.c (k%v.n), fun k => (v.e (k/v.n)).mul (v.e (k%v.n)), fun k => v.b (k/v.n) + v.b (k%v.n)⟩
def app (m : Mix) : Mix := .flat v.n m.n fun k => ⟨m.n, fun i => ((((m.g i).mul (v.e k)).cv (v.b k)).mul (v.e k)).sm (v.c k)⟩
variable {v}
lemma Pos.sq (h : v.Pos) : v.sq.Pos := fun _ => ⟨add_pos (h _).1 (h _).1, add_pos (h _).2 (h _).2⟩
lemma Pos.app (h : v.Pos) {m : Mix} (p : m.Pos) : (v.app m).Pos := fun _ => add_pos (Ga.cv_pos (g := Ga.mul _ _) (add_pos (p _) (h _).1) (h _).2) (h _).1
lemma ev_sq (h : v.Pos) (p) : v.sq.ev p = v.ev p * v.ev p := by
  simp only [ev, ← sum_tw]; rw [← sum_dm]; refine sum_congr rfl fun k _ => ?_
  --> k : ℕ;  x✝ : k ∈ range (v.n * v.n)
  --> ⊢ v.sq.tm k p = tw (k / v.n) (k % v.n) * (v.tm (k / v.n) p * v.tm (k % v.n) p)
  simp only [tm, sq, Ga.ev_mul (add_pos (h _).1 (h _).1), gau_ev, add_mul, neg_add, exp_add]; ring
lemma cont : Continuous v.ev := by unfold ev tm; simp only [gau_ev]; /-> ⊢ Continuous fun p => ∑ x ∈ range v.n, v.c x * ((v.e x).ev p.1 * (v.e x).ev p.2) * rexp (-(v.b x * ‖p.2 - p.1‖ ^ 2)) -/ fun_prop
lemma sym (p : Space × Space) : v.ev p.swap = v.ev p := by simp only [ev, tm, gau_ev, Prod.fst_swap, Prod.snd_swap, norm_sub_rev p.1]; /-> ⊢ ∑ k ∈ range v.n, v.c k * ((v.e k).ev p.2 * (v.e k).ev p.1) * rexp (-(v.b k * ‖p.2 - p.1‖ ^ 2)) = ∑ k ∈ range v.n, v.c k * ((v.e k).ev p.1 * (v.e k).ev p.2) * rexp (-(v.b k * ‖p.2 - p.1‖ ^ 2)) -/ sring
lemma bd (h : v.Pos) : ∃ C, ∀ p, |v.ev p| ≤ C := ⟨∑ k ∈ range v.n, |v.c k| * (|(v.e k).c| * |(v.e k).c|) * |1|, fun p => (abs_sum_le_sum_abs _ _).trans (sum_le_sum fun k _ => by
  --> ⊢ |v.tm k p| ≤ |v.c k| * (|(v.e k).c| * |(v.e k).c|) * |1|
  simp only [tm, abs_mul]; gcongr _ * (?_ * ?_) * ?_; /-> ⊢ |(v.e k).ev p.1| ≤ |(v.e k).c| -/ exacts [Ga.bd (h k).1.le _, Ga.bd (h k).1.le _, Ga.bd (g := gau _ _) (h k).2.le _])⟩
lemma happ (h : v.Pos) {m : Mix} (p : m.Pos) (x) : HI (fun y => v.ev (x,y) * m.ev y) ((v.app m).ev x) := by
  rw [app, Mix.ev_flat _ _ _ _ (by intro; rfl)]; simp only [ev, Mix.ev, sum_mul_sum]
  --> ⊢ HI (fun y => ∑ i ∈ range v.n, ∑ j ∈ range m.n, v.tm i (x, y) * (m.g j).ev y) (∑ i ∈ range v.n, ∑ x_1 ∈ range m.n, (((((m.g x_1).mul (v.e i)).cv (v.b i)).mul (v.e i)).sm (v.c i)).ev x)
  refine .sm _ fun k => .sm _ fun i => ?_
  --> k i : ℕ
  --> ⊢ HI (fun y => v.tm k (x, y) * (m.g i).ev y) ((((((m.g i).mul (v.e k)).cv (v.b k)).mul (v.e k)).sm (v.c k)).ev x)
  have q : 0 < ((m.g i).mul (v.e k)).a := add_pos (p i) (h k).1
  exact ((Ga.hcv (add_pos q (h k).2) x).mul (v.c k*(v.e k).ev x)).to (fun y => by rw [Ga.ev_mul q, tm]; ring) (by rw [Ga.ev_sm, Ga.ev_mul (add_pos (Ga.cv_pos q (h k).2) (h k).1)]; /-> ⊢ v.c k * (v.e k).ev x * (((m.g i).mul (v.e k)).cv (v.b k)).ev x = v.c k * ((((m.g i).mul (v.e k)).cv (v.b k)).ev x * (v.e k).ev x) -/ ring)
lemma hw (h : v.Pos) {l m : Mix} (q : l.Pos) (p : m.Pos) : HI (fun u => v.ev u * (l.ev u.1 * m.ev u.2)) (l.ip (v.app m)) := by
  have I := HI.of ((q.dec.ten p.dec).mul' ((bd h).elim (Tm.of_bd cont))).int
  --> I : HI (fun x => v.ev x * (l.ev x.1 * m.ev x.2)) (∫ (x : Space × Space), v.ev x * (l.ev x.1 * m.ev x.2))
  refine ⟨I.1, I.fub'.2.symm.trans ((Mix.hip q (h.app p)).to (fun x => ?_) rfl).2⟩
  --> x : Space  ⊢ l.ev x * (v.app m).ev x = ∫ (y : Space), v.ev (x, y) * (l.ev (x, y).1 * m.ev (x, y).2)
  exact (((happ h p x).mul _).to (fun _ => by ring) rfl).2.symm
def of (t : Mix) (b w : ℕ → ℝ) : Ker := ⟨t.n, fun k => w k * (t.g k).c * Numerics.vol ((t.g k).a+b k+b k), fun k => ⟨1, (t.g k).a*b k/((t.g k).a+b k+b k), (t.g k).x, (t.g k).y, (t.g k).z⟩, fun k => b k*b k/((t.g k).a+b k+b k)⟩
lemma of_pos {t : Mix} {b w : ℕ → ℝ} (p : t.Pos) (q : ∀ k, 0 < b k) : (of t b w).Pos := fun k => by have := p k; have := q k; simp only [of]; /-> this✝ : 0 < (t.g k).a;  this : 0 < b k  ⊢ 0 < (t.g k).a * b k / ((t.g k).a + b k + b k) ∧ 0 < b k * b k / ((t.g k).a + b k + b k) -/ constructor <;> positivity
lemma of_hi {t : Mix} {b w : ℕ → ℝ} (p : t.Pos) (q : ∀ k, 0 < b k) (k x y) : HI (fun z => w k * (t.g k).ev z * ((gau (b k) x).ev z * (gau (b k) y).ev z)) ((of t b w).tm k (x,y)) := by
  have p := p k; have q := q k
  --> p : 0 < (t.g k).a;  q : 0 < b k
  refine ((Ga.hcv (g := (t.g k).mul (gau (b k) x)) (add_pos (add_pos p q) q) y).mul (w k)).to (fun z => by rw [Ga.ev_mul (add_pos p q)]; ring) ?_
  --> ⊢ w k * (((t.g k).mul (gau (b k) x)).cv (b k)).ev y = (of t b w).tm k (x, y)
  simp only [tm, of, Ga.ev, Ga.cv, Ga.mul, gau, Numerics.mc, Numerics.mx, Ga.r2, dd_eq]
  have (w c v a b d e f : ℝ) (h : a+b = d+e+f) : w*(c*1*exp a*v*exp b) = w*c*v*(1*exp d*(1*exp e))*(1*exp f) := by
    have := congrArg exp h; simp only [exp_add] at this; /-> this : rexp a * rexp b = rexp d * rexp e * rexp f -/ linear_combination w*c*v*this
  apply this; field_simp; ring
def W (v : Ker) (φ : ℕ → Mix) (i k j l : ℕ) := if min i k ≤ max i k ∧ min j l ≤ max j l then ((φ (max i k)).mul (φ (min i k))).ip (v.app ((φ (max j l)).mul (φ (min j l)))) else 0
lemma hW (h : v.Pos) {φ : ℕ → Mix} (p : ∀ i, (φ i).Pos) (i k j l) : HI (fun u => v.ev u * ((φ i).ev u.1 * (φ k).ev u.1 * ((φ j).ev u.2 * (φ l).ev u.2))) (v.W φ i k j l) := by
  have e i k x : ((φ (max i k)).mul (φ (min i k))).ev x = (φ i).ev x * (φ k).ev x := by rw [Mix.ev_mul (p _) (p _)]; /-> ⊢ (φ (max i k)).ev x * (φ (min i k)).ev x = (φ i).ev x * (φ k).ev x -/ rcases le_total i k with c | c <;> simp [c, mul_comm]
  rw [W, if_pos ⟨min_le_max, min_le_max⟩]; /-> ⊢ HI … (((φ (max i k)).mul (φ (min i k))).ip (v.app ((φ (max j l)).mul (φ (min j l))))) -/ exact (hw h ((p _).mul (p _)) ((p _).mul (p _))).to (fun _ => by rw [e, e]) rfl
end Ker
lemma psd_fin {n M} (h : Numerics.psd n M) (y : Fin n → ℝ) : 0 ≤ ∑ i : Fin n, ∑ k : Fin n, y i * M i k * y k := by
  simpa [sum_range] using h fun i => if k : i < n then y ⟨i,k⟩ else 0
def psd2 (n : ℕ) (M : ℕ → ℕ → ℕ → ℕ → ℝ) := Numerics.psd (n*n) fun p q => M (p/n) (p%n) (q/n) (q%n)
lemma psd2.fin {n M} (h : psd2 n M) (y : Fin n × Fin n → ℝ) : 0 ≤ ∑ p : Fin n × Fin n, ∑ q : Fin n × Fin n, y p * M p.1 p.2 q.1 q.2 * y q := by
  simp only [← finProdFinEquiv.symm.sum_comp]; /-> ⊢ 0 ≤ ∑ i, ∑ i_1, y (finProdFinEquiv.symm i) * M ↑(finProdFinEquiv.symm i).1 ↑(finProdFinEquiv.symm i).2 ↑(finProdFinEquiv.symm i_1).1 ↑(finProdFinEquiv.symm i_1).2 * y (finProdFinEquiv.symm i_1) -/ exact psd_fin h _
lemma cs1 {f g : Space → ℝ} (a : Dec f) (b : Dec g) : (∫ x, f x*g x)^2 ≤ (∫ x, f x^2) * ∫ x, g x^2 := by
  have := discrim_le_zero (a := ∫ x, f x^2) (b := 2*∫ x, f x*g x) (c := ∫ x, g x^2) fun t => by
    --> t : ℝ
    --> ⊢ 0 ≤ (∫ (x : Space), f x ^ 2) * (t * t) + (2 * ∫ (x : Space), f x * g x) * t + ∫ (x : Space), g x ^ 2
    have := HI.zero.le ((((hi% fun x => f x^2).mul (t*t)).add ((hi% fun x => f x*g x).mul (2*t))).add (hi% fun x => g x^2)) fun x => by linarith [sq_nonneg (t*f x+g x)]
    --> this : 0 ≤ ((t * t * ∫ (x : Space), f x ^ 2) + 2 * t * ∫ (x : Space), f x * g x) + ∫ (x : Space), g x ^ 2
    linarith
  --> this : discrim (∫ (x : Space), f x ^ 2) (2 * ∫ (x : Space), f x * g x) (∫ (x : Space), g x ^ 2) ≤ 0
  unfold discrim at this; /-> this : (2 * ∫ (x : Space), f x * g x) ^ 2 - (4 * ∫ (x : Space), f x ^ 2) * ∫ (x : Space), g x ^ 2 ≤ 0 -/ linarith
def pqU (v : Ker) (n m : ℕ) (φ : ℕ → Mix) (L : ℕ → ℝ) : Mix := .flat n (v.n*(m*m)) fun j => (v.app (φ j).sq).sm (L j)
def PQ (v : Ker) (n m : ℕ) (φ T G : ℕ → Mix) (L b A Z : ℕ → ℕ → ℝ) (E : ℕ → ℕ → ℕ → ℕ → ℝ) (ε : ℕ → ℝ) :=
  (psd2 n fun i j k l => (∑ r ∈ range n, ∑ s ∈ range n, 1 * E r s i j * E r s k l) - (L i j*L k l*v.W φ i k j l + if i = k ∧ j = l then b i j+b j i else 0)) ∧
  (psd2 n fun i j k l => (∑ r ∈ range n, ∑ s ∈ range n, Z r s * E r s i j * E r s k l) - (L i j*L k l*v.sq.W φ i k j l + (L i j*(b k l+b l k)+L k l*(b i j+b j i))*v.W φ i k j l + (b i j+b j i)*(b k l+b l k)*((φ i).ip (φ k)*(φ j).ip (φ l)))) ∧
  (Numerics.psd n fun i k => (if i = k then ∑ j ∈ range n, (b i j+2*b j i)*(φ j).ip (φ j) else 0) - (∑ r ∈ range n, ∑ s ∈ range n, ∑ j ∈ range n, ∑ l ∈ range n, E r s i j*(φ j).ip (φ l)*E r s k l) - A i k) ∧
  (Numerics.psd n fun i k => (if i = k then ∑ j ∈ range n, (b i j+2*b j i)*(φ j).ip (φ j) else 0) - (∑ r ∈ range n, ∑ s ∈ range n, ∑ j ∈ range n, ∑ l ∈ range n, E r s j i*(φ j).ip (φ l)*E r s l k) - A i k) ∧
  ∀ i < n, 0 ≤ ε i ∧ (φ i).nn * (2*((φ i).l1^2*((pqU v n m φ (L i)).add ((T i).sm (-1))).nn + (((φ i).mul (T i)).add ((G i).sm (-1))).nn)) ≤ ε i^2
def pqF (n : ℕ) (φ G : ℕ → Mix) (A : ℕ → ℕ → ℝ) (ε : ℕ → ℝ) (χ : Space → ℝ) :=
  2 * (∑ i ∈ range n, (∫ x, (φ i).ev x * χ x) * ∫ x, (G i).ev x * χ x) + bil n n A (fun i => ∫ x, (φ i).ev x * χ x) (fun i => ∫ x, (φ i).ev x * χ x) - 2 * (∑ i ∈ range n, ε i) * ∫ x, χ x^2
lemma PQ.nn {v n m φ T G L b A Z E ε} (h : PQ v n m φ T G L b A Z E ε) (pv : v.Pos) (v0 : ∀ u, 0 ≤ v.ev u) (pφ : ∀ i, (φ i).Pos) (nφ : ∀ i, (φ i).n = m) (pT : ∀ i, (T i).Pos) (pG : ∀ i, (G i).Pos)
    (Ls : ∀ i j, L i j = L j i) (b0 : ∀ i j, 0 < b i j) {N} {ψ : Cf N → ℝ} (hψ : Dec ψ) {s} (hs : Anti s ψ) (ht : Anti sᶜ ψ) :
    NN fun x => (PS (fun i j => v.ev (x i, x j)) + ∑ r ∈ range n, ∑ s ∈ range n, Z r s) * ψ x^2 - d1 ψ univ (pqF n φ G A ε) x := by
  obtain ⟨h1, h2, h3, h4, h5⟩ := h
  --> h1 : psd2 n fun i j k l => ∑ r ∈ range n, ∑ s ∈ range n, 1 * E r s i j * E r s k l - (L i j * L k l * v.W φ i k j l + if i = k ∧ j = l then b i j + b j i else 0)
  --> h2 : psd2 n fun i j k l => ∑ r ∈ range n, ∑ s ∈ range n, Z r s * E r s i j * E r s k l - (L i j * L k l * v.sq.W φ i k j l + (L i j * (b k l + b l k) + L k l * (b i j + b j i)) * v.W φ i k j l + (b i j + b j i) * (b k l + b l k) * ((φ i).ip (φ k) * (φ j).ip (φ l)))
  --> h3 : Numerics.psd n fun i k => (if i = k then ∑ j ∈ range n, (b i j + 2 * b j i) * (φ j).ip (φ j) else 0) - ∑ r ∈ range n, ∑ s ∈ range n, ∑ j ∈ range n, ∑ l ∈ range n, E r s i j * (φ j).ip (φ l) * E r s k l - A i k
  --> h4 : Numerics.psd n fun i k => (if i = k then ∑ j ∈ range n, (b i j + 2 * b j i) * (φ j).ip (φ j) else 0) - ∑ r ∈ range n, ∑ s ∈ range n, ∑ j ∈ range n, ∑ l ∈ range n, E r s j i * (φ j).ip (φ l) * E r s l k - A i k
  --> h5 : ∀ i < n, 0 ≤ ε i ∧ (φ i).nn * (2 * ((φ i).l1 ^ 2 * ((pqU v n m φ (L i)).add ((T i).sm (-1))).nn + (((φ i).mul (T i)).add ((G i).sm (-1))).nn)) ≤ ε i ^ 2
  refine (pq (ι := Fin n) hψ (by simp) hs ht v.ev Ker.cont (Ker.bd pv) v0 Ker.sym (fun i => (φ i).ev) (fun i => (pφ i).dec) (L · ·) (b · ·) (A · ·) (fun _ _ => Ls _ _) (fun _ _ => b0 _ _)
    (fun r p => E r.1 r.2 p.1 p.2) (fun r => Z r.1 r.2) _ (fun i j => (Mix.hip (pφ i) (pφ j)).2) (fun p q => v.W φ p.1 q.1 p.2 q.2) (fun p q => v.sq.W φ p.1 q.1 p.2 q.2)
    (fun p q => Ker.hW pv pφ _ _ _ _) (fun p q => by simpa only [Ker.ev_sq pv] using Ker.hW pv.sq pφ p.1 q.1 p.2 q.2)
    (fun c => by simpa only [Fintype.sum_prod_type, sum_range, Prod.ext_iff, Fin.ext_iff] using h1.fin c)
    (fun c => by simpa only [Fintype.sum_prod_type, sum_range] using h2.fin c)
    (fun c => by simpa only [Fintype.sum_prod_type, sum_range, Fin.ext_iff] using psd_fin h3 c)
    (fun c => by simpa only [Fintype.sum_prod_type, sum_range, Fin.ext_iff] using psd_fin h4 c)
    (fun i => (pqU v n m φ (L i)).ev) (fun i x => ?_) (pqF n φ G A ε) (fun χ d => ?_)).mono fun x => ?_
  --> i : Fin n;  x : Space
  --> ⊢ (pqU v n m φ (L ↑i)).ev x = ∑ j, L ↑i ↑j * ∫ (y : Space), v.ev (x, y) * ((φ ↑j).ev y * (φ ↑j).ev y)
  · rw [pqU, Mix.ev_flat _ _ _ _ fun j => by rw [← nφ j]; rfl, sum_range]
    --> ⊢ ∑ i_1, ((v.app (φ ↑i_1).sq).sm (L ↑i ↑i_1)).ev x = …
    simp only [Mix.ev_sm, ← (Ker.happ pv (pφ _).sq x).2, Mix.ev_sq (pφ _)]
  --> χ : Space → ℝ;  d : Dec χ
  --> ⊢ pqF n φ G A ε χ ≤ (2 * ∑ i, (∫ (x : Space), (φ ↑i).ev x * χ x) * ∫ (x : Space), (φ ↑i).ev x * (pqU v n m φ (L ↑i)).ev x * χ x) + ∑ i, ∑ k, (∫ (x : Space), (φ ↑i).ev x * χ x) * A ↑i ↑k * ∫ (x : Space), (φ ↑k).ev x * χ x
  · have K (i : Fin n) : 2*((∫ x, (φ i).ev x * χ x) * ∫ x, (G i).ev x * χ x) - 2*ε i * ∫ x, χ x^2 ≤ 2*((∫ x, (φ i).ev x * χ x) * ∫ x, (φ i).ev x * (pqU v n m φ (L i)).ev x * χ x) := by
      have pU : (pqU v n m φ (L i)).Pos := fun _ => pv.app (pφ _).sq _
      obtain ⟨e0, e⟩ := h5 i i.2
      --> e0 : 0 ≤ ε ↑i
      --> e : (φ ↑i).nn * (2 * ((φ ↑i).l1 ^ 2 * ((pqU v n m φ (L ↑i)).add ((T ↑i).sm (-1))).nn + (((φ ↑i).mul (T ↑i)).add ((G ↑i).sm (-1))).nn)) ≤ ε ↑i ^ 2
      generalize pqU v n m φ (L i) = U at *
      --> U : Mix;  pU : U.Pos
      --> e : (φ ↑i).nn * (2 * ((φ ↑i).l1 ^ 2 * (U.add ((T ↑i).sm (-1))).nn + …)) ≤ ε ↑i ^ 2
      --> ⊢ … ≤ 2 * ((∫ (x : Space), (φ ↑i).ev x * χ x) * ∫ (x : Space), (φ ↑i).ev x * U.ev x * χ x)
      have a := (pφ i).dec; have g := (pG i).dec; have u := a.mul pU.dec.tm
      --> a : Dec (φ ↑i).ev;  g : Dec (G ↑i).ev;  u : Dec fun x => (φ ↑i).ev x * U.ev x
      have q := (HI.of (g.sub u).sq.int).le ((((Mix.hnn (pU.add ((pT i).sm (-1)))).mul ((φ i).l1^2)).add (Mix.hnn (((pφ i).mul (pT i)).add ((pG i).sm (-1))))).mul 2) fun x => by
        --> x : Space
        --> ⊢ ((G ↑i).ev x - (φ ↑i).ev x * U.ev x) ^ 2 ≤ 2 * ((φ ↑i).l1 ^ 2 * (U.add ((T ↑i).sm (-1))).ev x ^ 2 + (((φ ↑i).mul (T ↑i)).add ((G ↑i).sm (-1))).ev x ^ 2)
        have := abs_le.1 (Mix.bd (pφ i) x)
        --> this : -(φ ↑i).l1 ≤ (φ ↑i).ev x ∧ (φ ↑i).ev x ≤ (φ ↑i).l1
        simp only [Mix.ev_add, Mix.ev_sm, Mix.ev_mul (pφ i) (pT i)]
        --> ⊢ … ≤ 2 * ((φ ↑i).l1 ^ 2 * (U.ev x + -1 * (T ↑i).ev x) ^ 2 + ((φ ↑i).ev x * (T ↑i).ev x + -1 * (G ↑i).ev x) ^ 2)
        linarith [mul_le_mul_of_nonneg_right (sq_le_sq' this.1 this.2) (sq_nonneg (U.ev x-(T i).ev x)), sq_nonneg ((φ i).ev x*(U.ev x-2*(T i).ev x)+(G i).ev x)]
      --> q : ∫ (x : Space), ((G ↑i).ev x - (φ ↑i).ev x * U.ev x) ^ 2 ≤ 2 * ((φ ↑i).l1 ^ 2 * (U.add ((T ↑i).sm (-1))).nn + (((φ ↑i).mul (T ↑i)).add ((G ↑i).sm (-1))).nn)
      have c := mul_le_mul (cs1 a d) ((cs1 (g.sub u) d).trans (mul_le_mul_of_nonneg_right q (by positivity))) (sq_nonneg _) (by positivity)
      --> c : (∫ (x : Space), (φ ↑i).ev x * χ x) ^ 2 * (∫ (x : Space), ((G ↑i).ev x - (φ ↑i).ev x * U.ev x) * χ x) ^ 2 ≤ ((∫ (x : Space), (φ ↑i).ev x ^ 2) * ∫ (x : Space), χ x ^ 2) * (2 * ((φ ↑i).l1 ^ 2 * (U.add ((T ↑i).sm (-1))).nn + (((φ ↑i).mul (T ↑i)).add ((G ↑i).sm (-1))).nn) * ∫ (x : Space), χ x ^ 2)
      rw [(Mix.hnn (pφ i)).2] at c; simp only [sub_mul] at c; rw [isub (g.mul d.tm) (u.mul d.tm), ← mul_pow] at c
      --> c : ((∫ (x : Space), (φ ↑i).ev x * χ x) * ((∫ (x : Space), (G ↑i).ev x * χ x) - ∫ (x : Space), (φ ↑i).ev x * U.ev x * χ x)) ^ 2 ≤ ((φ ↑i).nn * ∫ (x : Space), χ x ^ 2) * …
      have := le_of_sq_le_sq (c.trans (c := (ε i * ∫ x, χ x^2)^2) (by linarith [mul_le_mul_of_nonneg_right e (sq_nonneg (∫ x, χ x^2))])) (by positivity)
      --> this : (∫ (x : Space), (φ ↑i).ev x * χ x) * ((∫ (x : Space), (G ↑i).ev x * χ x) - ∫ (x : Space), (φ ↑i).ev x * U.ev x * χ x) ≤ ε ↑i * ∫ (x : Space), χ x ^ 2
      linarith
    have := sum_le_sum (s := univ) fun i _ => K i
    --> this : ∑ i, (2 * ((∫ (x : Space), (φ ↑i).ev x * χ x) * ∫ (x : Space), (G ↑i).ev x * χ x) - 2 * ε ↑i * ∫ (x : Space), χ x ^ 2) ≤ ∑ i, 2 * ((∫ (x : Space), (φ ↑i).ev x * χ x) * ∫ (x : Space), (φ ↑i).ev x * (pqU v n m φ (L ↑i)).ev x * χ x)
    simp only [sum_sub_distrib, ← sum_mul, ← mul_sum] at this; simp only [pqF, bil, sum_range]; /-> this : (2 * ∑ i, (∫ (x : Space), (φ ↑i).ev x * χ x) * ∫ (x : Space), (G ↑i).ev x * χ x) - (2 * ∑ i, ε ↑i) * ∫ (x : Space), χ x ^ 2 ≤ 2 * ∑ i, (∫ (x : Space), (φ ↑i).ev x * χ x) * …  ⊢ ((2 * ∑ i, (∫ (x : Space), (φ ↑i).ev x * χ x) * ∫ (x : Space), (G ↑i).ev x * χ x) + ∑ i, ∑ i_1, (∫ (x : Space), (φ ↑i).ev x * χ x) * A ↑i ↑i_1 * ∫ (x : Space), (φ ↑i_1).ev x * χ x) - (2 * ∑ i, ε ↑i) * ∫ (x : Space), χ x ^ 2 ≤ … -/ linarith
  --> x : Cf N
  --> ⊢ (∑ i ∈ s, ∑ j ∈ sᶜ, v.ev (x i, x j) + ∑ r, Z ↑r.1 ↑r.2) * ψ x ^ 2 - (d1 ψ s (pqF n φ G A ε) x + d1 ψ sᶜ (pqF n φ G A ε) x) ≤ …
  simp only [d1, sum_add_sum_compl, Fintype.sum_prod_type, sum_range]; gcongr (?_ + _) * _ - _
  --> ⊢ ∑ i ∈ s, ∑ j ∈ sᶜ, v.ev (x i, x j) ≤ PS fun i j => v.ev (x i, x j)
  let f (i j : Fin N) := if j < i then v.ev (x i, x j) else 0
  have f0 i j : 0 ≤ f i j := by simp only [f]; split_ifs; /-> h✝ : j < i  ⊢ 0 ≤ v.ev (x i, x j) -/ exacts [v0 _, le_rfl]
  calc _ = ∑ i ∈ s, ∑ j ∈ sᶜ, f i j + ∑ i ∈ sᶜ, ∑ j ∈ s, f i j := by
        rw [sum_comm (s := sᶜ)]; simp only [← sum_add_distrib]; refine sum_congr rfl fun i a => sum_congr rfl fun j b => ?_
        --> b0 : ∀ (i j : ℕ), 0 < b✝ i j
        --> h1 : psd2 n fun i j k l => … - (L i j * L k l * v.W φ i k j l + if i = k ∧ j = l then b✝ i j + b✝ j i else 0)
        --> h2 : psd2 n fun i j k l => … - (L i j * L k l * v.sq.W φ i k j l + (L i j * (b✝ k l + b✝ l k) + L k l * (b✝ i j + b✝ j i)) * v.W φ i k j l + (b✝ i j + b✝ j i) * (b✝ k l + b✝ l k) * ((φ i).ip (φ k) * (φ j).ip (φ l)))
        --> h3 : Numerics.psd n fun i k => (if i = k then ∑ j ∈ range n, (b✝ i j + 2 * b✝ j i) * (φ j).ip (φ j) else 0) - … - A i k
        --> h4 : Numerics.psd n fun i k => (if i = k then ∑ j ∈ range n, (b✝ i j + 2 * b✝ j i) * (φ j).ip (φ j) else 0) - … - A i k
        --> i : Fin N;  a : i ∈ s;  j : Fin N;  b : j ∈ sᶜ  ⊢ v.ev (x i, x j) = f i j + f j i
        rcases lt_or_gt_of_ne (show i ≠ j from fun e => mem_compl.1 b (e ▸ a)) with l | l <;> simp [f, l, l.not_gt]
        --> l : i < j  ⊢ v.ev (x i, x j) = v.ev (x j, x i)
        exact Ker.sym (x j, x i)
    _ ≤ ∑ i ∈ s, ∑ j, f i j + ∑ i ∈ sᶜ, ∑ j, f i j := add_le_add (sum_le_sum fun i _ => sum_le_univ_sum_of_nonneg (f0 i)) (sum_le_sum fun i _ => sum_le_univ_sum_of_nonneg (f0 i))
    _ = _ := by simp only [sum_add_sum_compl, f, ← sum_filter, filter_gt_eq_Iio, PS]
section
variable {N : ℕ} (x : Cf N)
def PP (b : ℝ) (z : Space) := PS fun i j => (gau b (x i)).ev z * (gau b (x j)).ev z
lemma PP_nn (b z) : 0 ≤ PP x b z := by simp only [PP, PS, gau_ev]; /-> ⊢ 0 ≤ ∑ x_1, ∑ x_2 < x_1, rexp (-(b * ‖z - x x_1‖ ^ 2)) * rexp (-(b * ‖z - x x_2‖ ^ 2)) -/ positivity
lemma PP_eq (b z) : (∑ i, (gau b (x i)).ev z)^2 = 2*PP x b z + ∑ i, (gau (b+b) (x i)).ev z := by
  rw [sq, sum_mul_sum, PS_eq _ fun _ _ => mul_comm _ _]; congr 1; /-> ⊢ ∑ i, (gau b (x i)).ev z * (gau b (x i)).ev z = ∑ i, (gau (b + b) (x i)).ev z -/ simp only [gau_ev, add_mul, neg_add, exp_add]
def PV (b : ℝ) := PS fun i j => Numerics.vol (b+b) * exp (-(b*b/(b+b)*‖x i-x j‖^2))
lemma PP_hi {b : ℝ} (h : 0 < b) : HI (PP x b) (PV x b) := by
  unfold PP PV PS; /-> ⊢ HI (fun z => ∑ i, ∑ j < i, (fun i j => (gau b (x i)).ev z * (gau b (x j)).ev z) i j) (∑ i, ∑ j < i, (fun i j => Numerics.vol (b + b) * rexp (-(b * b / (b + b) * ‖x i - x j‖ ^ 2))) i j) -/ exact .sm _ fun i => .sm _ fun j => (Ga.hcv (g := gau b (x i)) (add_pos h h) (x j)).to (fun _ => rfl) (by dsimp only; rw [norm_sub_rev, nsq]; /-> i j : Fin N  ⊢ ((gau b (x i)).cv b).ev (x j) = Numerics.vol (b + b) * rexp (-(b * b / (b + b) * Numerics.dd ((x j).ofLp 0) ((x j).ofLp 1) ((x j).ofLp 2) ((x i).ofLp 0) ((x i).ofLp 1) ((x i).ofLp 2))) -/ simp [Ga.ev, Ga.cv, gau, Ga.r2])
def pot (d t : Mix) (b : ℝ) := (d.cv b).add ((t.cv (b+b)).sm (-(1/2)))
lemma pot_hi {d t : Mix} (pd : d.Pos) (pt : t.Pos) {b : ℝ} (h : 0 < b) : HI (fun z => d.ev z * (∑ i, (gau b (x i)).ev z) + -(1/2) * (t.ev z * ∑ i, (gau (b+b) (x i)).ev z)) (∑ i, (pot d t b).ev (x i)) := by
  simp only [mul_sum, ← sum_add_distrib, pot, Mix.ev_add, Mix.ev_sm]
  --> ⊢ HI (fun z => ∑ x_1, (d.ev z * (gau b (x x_1)).ev z + -(1 / 2) * (t.ev z * (gau (b + b) (x x_1)).ev z))) (∑ i, ((d.cv b).ev (x i) + -(1 / 2) * (t.cv (b + b)).ev (x i)))
  exact .sm _ fun i => (Mix.hcv pd h _).add ((Mix.hcv pt (add_pos h h) _).mul _)
lemma low_layer {d t : Mix} (pd : d.Pos) (pt : t.Pos) {b δ fl v : ℝ} (h : 0 < b) (hδ : 0 ≤ δ)
    (k : ∃ κ : Space → ℝ, HI κ v ∧ ∀ p, 0 < fl+t.ev p ∧ max (d.ev p-δ) 0^2 * max (1/(fl+t.ev p)-1) 0 ≤ κ p) :
    ∑ i, (pot d t b).ev (x i) - ((d.nn+v)/2 + N*(δ*Numerics.vol b + fl/2*Numerics.vol (b+b))) ≤ PV x b := by
  obtain ⟨κ, a, k⟩ := k
  --> κ : Space → ℝ;  a : HI κ v
  --> k : ∀ (p : Space), 0 < fl + t.ev p ∧ max (d.ev p - δ) 0 ^ 2 * max (1 / (fl + t.ev p) - 1) 0 ≤ κ p
  have G {b : ℝ} (h : 0 < b) : HI (fun z => ∑ i, (gau b (x i)).ev z) (N*Numerics.vol b) := (HI.sm univ fun i => Ga.hi (g := gau b (x i)) h).to (fun _ => rfl) (by simp [Ga.tot, gau])
  refine le_trans (le_of_eq (by ring)) (((((pot_hi x pd pt h).sub (((Mix.hnn pd).add a).mul (1/2))).sub ((G h).mul δ)).sub ((G (add_pos h h)).mul (fl/2))).le (PP_hi x h) fun z => ?_)
  --> z : Space
  --> ⊢ d.ev z * ∑ i, (gau b (x i)).ev z + -(1 / 2) * (t.ev z * ∑ i, (gau (b + b) (x i)).ev z) - 1 / 2 * (d.ev z ^ 2 + κ z) - δ * ∑ i, (gau b (x i)).ev z - fl / 2 * ∑ i, (gau (b + b) (x i)).ev z ≤ PP x b z
  have g b : 0 ≤ ∑ i, (gau b (x i)).ev z := by simp only [gau_ev]; /-> ⊢ 0 ≤ ∑ x_1, rexp (-(b * ‖z - x x_1‖ ^ 2)) -/ positivity
  have K (P F G θ D : ℝ) (p : 0 ≤ P) (g : 0 ≤ G) (t : 0 < θ) (e : F^2 = 2*P+G) : 2*D*F - θ*G - D^2 - D^2*max (1/θ-1) 0 ≤ 2*P := by
    rcases le_total 1 θ with w | w
    --> w : 1 ≤ θ
    · nlinarith [sq_nonneg (F-D), mul_nonneg (sq_nonneg D) (le_max_right (1/θ-1) 0), mul_nonneg g (sub_nonneg.2 w)]
    --> w : θ ≤ 1
    have : θ*(F-D/θ)^2 = θ*F^2-2*D*F+D^2*(1/θ) := by field_simp; /-> ⊢ (θ * F - D) ^ 2 = θ * F * (θ * F - D * 2) + D ^ 2 -/ ring
    rw [e] at this; /-> this : θ * (F - D / θ) ^ 2 = θ * (2 * P + G) - 2 * D * F + D ^ 2 * (1 / θ) -/ linarith [mul_nonneg t.le (sq_nonneg (F-D/θ)), mul_le_mul_of_nonneg_left (le_max_left (1/θ-1) 0) (sq_nonneg D), mul_nonneg p (sub_nonneg.2 w)]
  have D : max (d.ev z-δ) 0^2 ≤ d.ev z^2 := by rw [← sq_abs (d.ev z)]; gcongr; /-> ⊢ max (d.ev z - δ) 0 ≤ |d.ev z| -/ exact max_le (by linarith [le_abs_self (d.ev z)]) (abs_nonneg _)
  linarith [K _ _ _ _ (max (d.ev z-δ) 0) (PP_nn x b z) (g _) (k z).1 (PP_eq x b z), (k z).2, mul_le_mul_of_nonneg_right (le_max_left (d.ev z-δ) 0) (g b)]
lemma pot_flat (a m n : ℕ) (d t : ℕ → Mix) (hd : ∀ i, (d i).n = m) (ht : ∀ i, (t i).n = n) (b p) : (pot (.flat a m d) (.flat a n t) b).ev p = ∑ i ∈ range a, (pot (d i) (t i) b).ev p := by
  simp only [pot, Mix.ev_add, Mix.ev_sm, sum_add_distrib, ← mul_sum]
  --> ⊢ ((Mix.flat a m d).cv b).ev p + -(1 / 2) * ((Mix.flat a n t).cv (b + b)).ev p = ∑ x ∈ range a, ((d x).cv b).ev p + -(1 / 2) * ∑ i ∈ range a, ((t i).cv (b + b)).ev p
  rw [← Mix.ev_flat a m (fun i => (d i).cv b) p hd, ← Mix.ev_flat a n (fun i => (t i).cv (b+b)) p ht]; /-> ⊢ … = (Mix.flat a m fun i => (d i).cv b).ev p + -(1 / 2) * (Mix.flat a n fun i => (t i).cv (b + b)).ev p -/ rfl
def Mix.sel (t : Mix) (l : ℕ → ℕ) (s : ℕ) : Mix := ⟨t.n, fun k => ⟨if l k = s then (t.g k).c else 0, if l k = s then (t.g k).a else 1000, (t.g k).x, (t.g k).y, (t.g k).z⟩⟩
lemma Mix.sel_ev (t : Mix) (l s z) : (t.sel l s).ev z = ∑ k ∈ range t.n, if l k = s then (t.g k).ev z else 0 := sum_congr rfl fun k _ => by by_cases h : l k = s <;> simp [Mix.sel, h, Ga.ev]
lemma sel_hi {t : Mix} (p : t.Pos) {b : ℕ → ℝ} (w : ℕ → ℝ) (q : ∀ k, 0 < b k) {l : ℕ → ℕ} {n} (h : ∀ k < t.n, l k < n) (x y) :
    HI (fun z => ∑ s ∈ range n, w s * (t.sel l s).ev z * ((gau (b s) x).ev z * (gau (b s) y).ev z)) ((Ker.of t (fun k => b (l k)) (fun k => w (l k))).ev (x,y)) :=
  (HI.sm (range t.n) fun k => Ker.of_hi (w := fun k => w (l k)) p (fun k => q (l k)) k x y).to (fun z => by
    --> ⊢ ∑ i ∈ range t.n, w (l i) * (t.g i).ev z * ((gau (b (l i)) x).ev z * (gau (b (l i)) y).ev z) = ∑ s ∈ range n, w s * (t.sel l s).ev z * ((gau (b s) x).ev z * (gau (b s) y).ev z)
    simp only [Mix.sel_ev, mul_sum, sum_mul]; rw [sum_comm]; exact sum_congr rfl fun k m => by simp [h k (mem_range.1 m)]) rfl
lemma high_layer (n m : ℕ) (t c : ℕ → ℕ → Mix) (u : ℕ → Mix) (l : ℕ → ℕ → ℕ) (b w : ℕ → ℝ) (pt : ∀ A s, (t A s).Pos) (pc : ∀ A s, (c A s).Pos) (pu : ∀ A, (u A).Pos) (pb : ∀ s, 0 < b s) (pw : ∀ s, 0 < w s)
    (hl : ∀ A < m, ∀ k < (u A).n, l A k < n)
    (h : ∀ᵐ z, ∀ s < n, (∀ A < m, 0 ≤ (t A s).ev z) ∧ ∑ A ∈ range m, ((t A s).ev z + ((u A).sel (l A) s).ev z) ≤ 1) :
    ∑ A ∈ range m, (∑ s ∈ range n, w s * (∑ i, (pot ((t A s).mul (c A s)) (t A s) (b s)).ev (x i) - 1/2 * ((t A s).mul (c A s)).ip (c A s))
      + PS fun i j => (Ker.of (u A) (fun k => b (l A k)) (fun k => w (l A k))).ev (x i, x j)) ≤ ∑ s ∈ range n, w s * PV x (b s) := by
  refine (HI.sum _ fun A a => (HI.sm _ fun s => ((pot_hi x ((pt A s).mul (pc A s)) (pt A s) (pb s)).sub ((Mix.hip ((pt A s).mul (pc A s)) (pc A s)).mul _)).mul _).add
    (HI.sm _ fun i => HI.sm _ fun j => sel_hi (pu A) w pb (hl A (mem_range.1 a)) (x i) (x j))).lea (HI.sm _ fun s => (PP_hi x (pb s)).mul _) (h.mono fun z h => ?_)
  --> z : Space
  --> h : ∀ s < n, (∀ A < m, 0 ≤ (t A s).ev z) ∧ ∑ A ∈ range m, ((t A s).ev z + ((u A).sel (l A) s).ev z) ≤ 1
  --> ⊢ ∑ i ∈ range m, (∑ i_1 ∈ range n, w i_1 * (((t i i_1).mul (c i i_1)).ev z * ∑ i, (gau (b i_1) (x i)).ev z + -(1 / 2) * ((t i i_1).ev z * ∑ i, (gau (b i_1 + b i_1) (x i)).ev z) - 1 / 2 * (((t i i_1).mul (c i i_1)).ev z * (c i i_1).ev z)) + ∑ i_1, ∑ i_2 < i_1, ∑ s ∈ range n, w s * ((u i).sel (l i) s).ev z * ((gau (b s) (x i_1)).ev z * (gau (b s) (x i_2)).ev z)) ≤ ∑ i ∈ range n, w i * PP x (b i) z
  simp only [sum_comm (s := Iio _) (t := range n), sum_comm (s := univ) (t := range n), ← mul_sum]; simp only [← sum_add_distrib]; rw [sum_comm]
  --> ⊢ ∑ y ∈ range n, ∑ x_1 ∈ range m, (w y * (((t x_1 y).mul (c x_1 y)).ev z * ∑ i, (gau (b y) (x i)).ev z + -(1 / 2) * ((t x_1 y).ev z * ∑ i, (gau (b y + b y) (x i)).ev z) - 1 / 2 * (((t x_1 y).mul (c x_1 y)).ev z * (c x_1 y).ev z)) + w y * ((u x_1).sel (l x_1) y).ev z * ∑ i, (gau (b y) (x i)).ev z * ∑ i < i, (gau (b y) (x i)).ev z) ≤ ∑ i ∈ range n, w i * PP x (b i) z
  refine sum_le_sum fun s a => ?_
  --> s : ℕ;  a : s ∈ range n
  --> ⊢ ∑ x_1 ∈ range m, (w s * (((t x_1 s).mul (c x_1 s)).ev z * ∑ i, (gau (b s) (x i)).ev z + -(1 / 2) * ((t x_1 s).ev z * ∑ i, (gau (b s + b s) (x i)).ev z) - 1 / 2 * (((t x_1 s).mul (c x_1 s)).ev z * (c x_1 s).ev z)) + w s * ((u x_1).sel (l x_1) s).ev z * ∑ i, (gau (b s) (x i)).ev z * ∑ i < i, (gau (b s) (x i)).ev z) ≤ w s * PP x (b s) z
  obtain ⟨h0, h1⟩ := h s (mem_range.1 a)
  --> h0 : ∀ A < m, 0 ≤ (t A s).ev z;  h1 : ∑ A ∈ range m, ((t A s).ev z + ((u A).sel (l A) s).ev z) ≤ 1
  refine le_trans ?_ (mul_le_of_le_one_right (mul_nonneg (pw s).le (PP_nn x _ z)) h1)
  --> ⊢ … ≤ w s * PP x (b s) z * ∑ A ∈ range m, ((t A s).ev z + ((u A).sel (l A) s).ev z)
  rw [mul_sum]; refine sum_le_sum fun A a => ?_
  --> A : ℕ;  a : A ∈ range m
  --> ⊢ w s * (((t A s).mul (c A s)).ev z * ∑ i, (gau (b s) (x i)).ev z + -(1 / 2) * ((t A s).ev z * ∑ i, (gau (b s + b s) (x i)).ev z) - 1 / 2 * (((t A s).mul (c A s)).ev z * (c A s).ev z)) + w s * ((u A).sel (l A) s).ev z * … ≤ w s * PP x (b s) z * …
  have := mul_nonneg (mul_nonneg (pw s).le (h0 A (mem_range.1 a))) (sq_nonneg (∑ i, (gau (b s) (x i)).ev z - (c A s).ev z))
  --> this : 0 ≤ w s * (t A s).ev z * (∑ i, (gau (b s) (x i)).ev z - (c A s).ev z) ^ 2
  rw [sub_sq, PP_eq] at this; rw [Mix.ev_mul (pt A s) (pc A s)]; simp only [PP, PS, ← mul_sum] at this ⊢; /-> this : 0 ≤ w s * (t A s).ev z * (2 * ∑ x_1, (gau (b s) (x x_1)).ev z * ∑ i < x_1, (gau (b s) (x i)).ev z + ∑ i, (gau (b s + b s) (x i)).ev z - (2 * ∑ i, (gau (b s) (x i)).ev z) * (c A s).ev z + (c A s).ev z ^ 2)  ⊢ w s * ((t A s).ev z * (c A s).ev z * ∑ i, (gau (b s) (x i)).ev z + … - 1 / 2 * ((t A s).ev z * (c A s).ev z * (c A s).ev z)) + … ≤ (w s * ∑ i, (gau (b s) (x i)).ev z * ∑ i < i, (gau (b s) (x i)).ev z) * … -/ linarith
end
def sand (m n : ℕ) (M C R : ℕ → ℕ → ℝ) (k l : ℕ) := ∑ i ∈ range m, C i k * ∑ j ∈ range n, M i j * R j l
def mv (K : ℕ) (C : ℕ → ℕ → ℝ) (y : ℕ → ℝ) (i : ℕ) := ∑ k ∈ range K, C i k * y k
lemma bil_sand (m n K M C R y) : bil K K (sand m n M C R) y y = bil m n M (mv K C y) (mv K R y) := by
  simp only [bil, sand, mv, mul_sum, sum_mul]
  --> ⊢ ∑ x ∈ range K, ∑ x_1 ∈ range K, ∑ x_2 ∈ range m, ∑ i ∈ range n, y x * (C x_2 x * (M x_2 i * R i x_1)) * y x_1 = ∑ x ∈ range m, ∑ j ∈ range n, ∑ x_1 ∈ range K, ∑ i ∈ range K, C x i * y i * M x j * (R j x_1 * y x_1)
  rw [sum_comm, sum_comm_cycle]; refine sum_congr rfl fun _ _ => ?_; rw [sum_comm_cycle]; /-> x✝ : x✝¹ ∈ range m  ⊢ ∑ z ∈ range n, ∑ x ∈ range K, ∑ y_1 ∈ range K, y y_1 * (C x✝¹ y_1 * (M x✝¹ z * R z x)) * y x = ∑ j ∈ range n, ∑ x ∈ range K, ∑ i ∈ range K, C x✝¹ i * y i * M x✝¹ j * (R j x * y x) -/ sring
lemma bil_add (m n) (A B : ℕ → ℕ → ℝ) (x y) : bil m n (fun i j => A i j+B i j) x y = bil m n A x y + bil m n B x y := by simp only [bil, ← sum_add_distrib]; sring
lemma bil_sub (m n) (A B : ℕ → ℕ → ℝ) (x y) : bil m n (fun i j => A i j-B i j) x y = bil m n A x y - bil m n B x y := by simp only [bil, ← sum_sub_distrib]; sring
lemma bil_sum (m n s) (A : ℕ → ℕ → ℕ → ℝ) (x y) : bil m n (fun i j => ∑ k ∈ s, A k i j) x y = ∑ k ∈ s, bil m n (A k) x y := by simp only [bil, mul_sum, sum_mul]; /-> ⊢ ∑ x_1 ∈ range m, ∑ x_2 ∈ range n, ∑ i ∈ s, x x_1 * A i x_1 x_2 * y x_2 = ∑ k ∈ s, ∑ i ∈ range m, ∑ j ∈ range n, x i * A k i j * y j -/ rw [sum_comm_cycle]
def dsand (m : ℕ) (d : ℕ → ℝ) (C R : ℕ → ℕ → ℝ) (k l : ℕ) := ∑ i ∈ range m, d i * C i k * R i l
lemma bil_dsand (m K d C R y) : bil K K (dsand m d C R) y y = ∑ i ∈ range m, d i * (mv K C y i * mv K R y i) := by
  simp only [mv, sum_mul_sum]; simp only [bil, dsand, mul_sum, sum_mul]; rw [sum_comm_cycle]; /-> ⊢ ∑ z ∈ range m, ∑ x ∈ range K, ∑ y_1 ∈ range K, y x * (d z * C z x * R z y_1) * y y_1 = ∑ x ∈ range m, ∑ x_1 ∈ range K, ∑ i ∈ range K, d x * (C x x_1 * y x_1 * (R x i * y i)) -/ sring
open MeasureTheory Finset Real
set_option maxHeartbeats 1000000
def bz (x : ℝ) := if 1/1000000 < x then Numerics.erf √x * √(Numerics.PI/(4*x)) else Numerics.boys 0 x
lemma bz_eq (x) : bz x = Numerics.boys 0 x := by
  unfold bz; split_ifs with h
  swap; /-> h : ¬1 / 1000000 < x  ⊢ Numerics.boys 0 x = Numerics.boys 0 x -/ rfl
  --> h : 1 / 1000000 < x  ⊢ Numerics.erf √x * √(Numerics.PI / (4 * x)) = Numerics.boys 0 x
  obtain ⟨r, p, rfl⟩ : ∃ r, 0 < r ∧ r^2 = x := ⟨√x, sqrt_pos.2 (by linarith), sq_sqrt (by linarith)⟩
  --> ⊢ Numerics.erf √(r ^ 2) * √(Numerics.PI / (4 * r ^ 2)) = Numerics.boys 0 (r ^ 2)
  have := intervalIntegral.integral_comp_mul_left (a := 0) (b := 1) (fun t => exp (-t^2)) p.ne'
  --> this : ∫ (x : ℝ) in 0..1, rexp (-(r * x) ^ 2) = r⁻¹ • ∫ (x : ℝ) in r * 0..r * 1, rexp (-x ^ 2)
  simp only [mul_pow, mul_zero, mul_one, smul_eq_mul] at this
  --> this : ∫ (x : ℝ) in 0..1, rexp (-(r ^ 2 * x ^ 2)) = r⁻¹ * ∫ (x : ℝ) in 0..r, rexp (-x ^ 2)
  simp only [Numerics.boys, mul_zero, pow_zero, one_mul, neg_mul, this, sqrt_sq p.le, Numerics.erf, Numerics.PI]
  rw [sqrt_div pi_pos.le, show 4*r^2 = (2*r)^2 by ring, sqrt_sq (by positivity)]; field_simp
def Ga.er (g h : Ga) := g.tot * h.tot * (√(g.a*h.a/(g.a+h.a)) * bz (g.a*h.a/(g.a+h.a) * h.d2 g))
lemma Ga.er_eq {g h : Ga} (a : 0 < g.a) (b : 0 < h.a) : g.eri h = 2/√Numerics.PI * g.er h := by
  simp only [eri, er, cou, cv, bz_eq, tot, vol_eq, Ga.d2, Numerics.PI, sqrt_div pi_pos.le, sqrt_div (mul_pos a b).le, sqrt_mul a.le]
  --> ⊢ h.c * (g.c * (π / (g.a + h.a) * (√π / √(g.a + h.a))) * (2 * π / (g.a * h.a / (g.a + h.a)) * Numerics.boys 0 (g.a * h.a / (g.a + h.a) * Numerics.dd h.x h.y h.z g.x g.y g.z))) = 2 / √π * (g.c * (π / g.a * (√π / √g.a)) * (h.c * (π / h.a * (√π / √h.a))) * (√g.a * √h.a / √(g.a + h.a) * Numerics.boys 0 (g.a * h.a / (g.a + h.a) * Numerics.dd h.x h.y h.z g.x g.y g.z)))
  generalize Numerics.boys _ _ = B; /-> B : ℝ  ⊢ h.c * (… * (2 * π / (g.a * h.a / (g.a + h.a)) * B)) = 2 / √π * (… * (√g.a * √h.a / √(g.a + h.a) * B)) -/ field_simp
def e2 (n : ℕ) (g : ℕ → Ga) (P : ℕ → ℕ → ℝ) := 2/√Numerics.PI * tri n fun a b => tri n fun c d => if a < c then 0 else tw a c * (2*P a b*P c d - (P a c*P b d+P a d*P b c)/2) * ((g a).mul (g b)).er ((g c).mul (g d))
lemma e2_eq (n) {g : ℕ → Ga} (p : ∀ a, 0 < (g a).a) {P : ℕ → ℕ → ℝ} (s : ∀ a b, P a b = P b a) :
    (tri n fun a b => tri n fun c d => (2*P a b*P c d - (P a c*P b d+P a d*P b c)/2) * ((g a).mul (g b)).eri ((g c).mul (g d))) = e2 n g P := by
  have t (f) : tri n f = ∑ u ∈ (range n).sigma fun i => range (i+1), tw u.1 u.2 * f u.1 u.2 := by
    rw [sum_sigma]; refine sum_congr rfl fun i _ => ?_; rw [sum_range_succ, add_comm, mul_sum]; congr 1
    --> i : ℕ;  x✝ : i ∈ range n
    --> ⊢ ∑ i_1 ∈ range i, 2 * f i i_1 = ∑ x ∈ range i, tw ⟨i, x⟩.fst ⟨i, x⟩.snd * f ⟨i, x⟩.fst ⟨i, x⟩.snd
    exacts [sum_congr rfl fun j m => by simp [tw, mem_range.1 m], by simp [tw]]
  have k {ι : Type} (s : Finset ι) (f g : ι → ι → ℝ) (h : ∀ i j, f i j+f j i = g i j+g j i) : ∑ i ∈ s, ∑ j ∈ s, f i j = ∑ i ∈ s, ∑ j ∈ s, g i j := by
    have := sum_congr (rfl : s = s) fun i _ => sum_congr (rfl : s = s) fun j _ => h i j
    --> this : ∑ i ∈ s, ∑ j ∈ s, (f i j + f j i) = ∑ i ∈ s, ∑ j ∈ s, (g i j + g j i)
    simp only [sum_add_distrib] at this; /-> this : ∑ x ∈ s, ∑ x_1 ∈ s, f x x_1 + ∑ x ∈ s, ∑ x_1 ∈ s, f x_1 x = ∑ x ∈ s, ∑ x_1 ∈ s, g x x_1 + ∑ x ∈ s, ∑ x_1 ∈ s, g x_1 x -/ linarith [sum_comm (s := s) (t := s) (f := f), sum_comm (s := s) (t := s) (f := g)]
  have e (g h : Ga) : g.er h = h.er g := by simp only [Ga.er, Ga.d2, dd_eq, sub_sq_comm g.x, sub_sq_comm g.y, sub_sq_comm g.z, mul_comm g.a, add_comm g.a, mul_comm g.tot]
  have r a b c d := Ga.er_eq (g := (g a).mul (g b)) (h := (g c).mul (g d)) (add_pos (p a) (p b)) (add_pos (p c) (p d))
  --> r : ∀ (a b c d : ℕ), ((g a).mul (g b)).eri ((g c).mul (g d)) = 2 / √Numerics.PI * ((g a).mul (g b)).er ((g c).mul (g d))
  have z a c (x y : ℝ) : (if a < c then 0 else tw a c*x*y) = tw a c*x*y := by split_ifs with h; /-> h : a < c  ⊢ 0 = tw a c * x * y -/ exacts [by simp [tw, h.ne, h.not_gt], rfl]
  simp only [e2, t, mul_sum, r, z]; refine k _ _ _ fun ⟨a,b⟩ ⟨c,d⟩ => ?_
  --> x✝¹ x✝ : (_ : ℕ) × ℕ;  a b c d : ℕ  ⊢ (long)
  dsimp only; rw [e ((g c).mul (g d)), s c a, s d b, s c b, s d a, eq_sub_of_add_eq (tw2 a c)]; ring
def fo (t x : ℝ) := t*√t*exp (x*t)
def Ga.fi (g u : Ga) := u.c * fo (1/(g.a+u.a)) (u.a*(-g.a*g.d2 u))
def Ga.pre (g : Ga) := g.c * Numerics.vol 1
lemma Ga.fi_eq (g u : Ga) : (g.mul u).tot = g.pre * g.fi u := by
  simp only [tot, mul, Numerics.mc, pre, fi, fo, Ga.d2, vol_eq, div_one, sqrt_div pi_pos.le, sqrt_div zero_le_one, sqrt_one]; /-> ⊢ g.c * u.c * rexp (-(g.a * u.a / (g.a + u.a) * Numerics.dd g.x g.y g.z u.x u.y u.z)) * (π / (g.a + u.a) * (√π / √(g.a + u.a))) = g.c * (π * √π) * (u.c * (1 / (g.a + u.a) * (1 / √(g.a + u.a)) * rexp (u.a * (-g.a * Numerics.dd g.x g.y g.z u.x u.y u.z) * (1 / (g.a + u.a))))) -/ ring_nf
lemma Ga.hfi {g u : Ga} (h : 0 < g.a+u.a) : HI (fun x => g.ev x*u.ev x) (g.pre*g.fi u) := (Ga.hip h).to (fun _ => rfl) (by rw [ip_eq, fi_eq])
def Ga.iu (g : Ga) (U : Mix) := g.pre * ∑ m ∈ range U.n, g.fi (U.g m)
lemma Ga.hiu {g : Ga} {U : Mix} (a : 0 < g.a) (b : U.Pos) : HI (fun x => g.ev x*U.ev x) (g.iu U) := by
  simp only [Mix.ev, iu, mul_sum]; /-> ⊢ HI (fun x => ∑ i ∈ range U.n, g.ev x * (U.g i).ev x) (∑ i ∈ range U.n, g.pre * g.fi (U.g i)) -/ exact .sm _ fun m => hfi (add_pos a (b m))
def HA (f : Space → ℝ) (a e : ℝ) := ∃ b, HI f b ∧ |b-a| ≤ e
lemma HA.sum (n : ℕ) {f : ℕ → Space → ℝ} {a : ℕ → ℝ} {e} (h : ∀ i, HA (f i) (a i) e) : HA (fun x => ∑ i ∈ range n, f i x) (∑ i ∈ range n, a i) (n*e) := by
  choose b h k using h
  --> b : ℕ → ℝ;  h : ∀ (i : ℕ), HI (f i) (b i);  k : ∀ (i : ℕ), |b i - a i| ≤ e
  exact ⟨_, .sm _ h, by rw [← sum_sub_distrib]; /-> ⊢ |∑ x ∈ range n, (b x - a x)| ≤ ↑n * e -/ exact (abs_sum_le_sum_abs _ _).trans ((sum_le_sum fun i _ => k i).trans (by simp))⟩
lemma HA.add {f g h : Space → ℝ} {a b c e} (p : HA f a e) (q : HI g b) (r : ∀ x, f x+g x = h x) (s : a+b = c) : HA h c e :=
  p.elim fun d k => ⟨_, (k.1.add q).to r rfl, by simpa [← s] using k.2⟩
structure Op where
  (e t : ℝ)
  (U O : Mix)
  kp : ℕ → ℕ → ℕ
namespace Op
variable (H : Op)
def p (h : Ga) (x : Space) := H.e + H.t*h.lap x
def k0 := ∑ m ∈ range H.U.n, ∑ l ∈ range H.U.n, |tw m l - H.kp m l| * |((H.U.g m).mul (H.U.g l)).c|
def V (m : ℕ) (x : Space) := ∑ l ∈ range H.U.n, (H.kp m l : ℝ) * (H.U.g l).ev x
def cum (m : ℕ) := ∑ l ∈ range H.U.n, (H.kp m l : ℝ) * |(H.U.g l).c|
def blk (q : Ga) (m : ℕ) := q.pre * ∑ l ∈ range H.U.n, if H.kp m l = 0 then 0 else (H.kp m l : ℝ) * q.fi (H.U.g l)
def cf (h : Ga) := -(4*H.t*h.a*h.a)
def po (g h k u : Ga) := (2*H.e+6*H.t*(h.a+k.a) + (H.cf h*u.d2 h+H.cf k*u.d2 k)) + 1/(g.a+u.a) *
  ((g.a*((H.cf h*g.d2 h+H.cf k*g.d2 k) - (H.cf h*u.d2 h+H.cf k*u.d2 k)) + (H.cf h+H.cf k)*(3/2+ -g.a*g.d2 u)) - 1/(g.a+u.a)*((H.cf h+H.cf k)*g.a*(-g.a*g.d2 u)))
def sq (g h k : Ga) (tol : ℝ) := (∑ m ∈ range H.U.n, ((if |g.pre*g.fi (H.U.g m)| * H.cum m < tol then 0 else H.blk (g.mul (H.U.g m)) m) - g.pre*g.fi (H.U.g m) * H.po g h k (H.U.g m)))
  + ((H.e+H.t*g.m1 h)*(H.e+H.t*g.m1 k) + H.t*H.t*g.m2 h k + H.k0) * g.tot
def hh (g h : Ga) := (H.e+H.t*g.m1 h)*g.tot - g.iu H.U
variable {H}
lemma hhh (b : H.U.Pos) {g : Ga} (a : 0 < g.a) (h) : HI (fun x => (H.p h x-H.U.ev x)*g.ev x) (H.hh g h) :=
  ((((Ga.hi a).mul H.e).add ((Ga.hm1 a h).mul H.t)).sub (Ga.hiu a b)).to (fun _ => by rw [p]; ring) (by rw [hh]; /-> ⊢ H.e * g.tot + H.t * (g.m1 h * g.tot) - g.iu H.U = (H.e + H.t * g.m1 h) * g.tot - g.iu H.U -/ ring)
lemma hsq (b : H.U.Pos) {g : Ga} (a : 0 < g.a) (h k) {tol} (t0 : 0 ≤ tol) :
    HA (fun x => (H.p h x*H.p k x - H.U.ev x*(H.p h x+H.p k x) + (∑ m ∈ range H.U.n, (H.U.g m).ev x*H.V m x + H.k0))*g.ev x) (H.sq g h k tol) (H.U.n*tol) := by
  refine (HA.sum H.U.n (f := fun m x => ((H.U.g m).ev x*H.V m x - (H.U.g m).ev x*(H.p h x+H.p k x))*g.ev x) (a := fun m => (if |g.pre*g.fi (H.U.g m)| * H.cum m < tol then 0 else H.blk (g.mul (H.U.g m)) m) - g.pre*g.fi (H.U.g m) * H.po g h k (H.U.g m)) fun m => ?_).add
    ((((Ga.hi a).mul (H.e^2+H.k0)).add (((Ga.hm1 a h).add (Ga.hm1 a k)).mul (H.e*H.t))).add ((Ga.hm2 a h k).mul (H.t^2))) (fun x => by simp only [← sum_mul, sum_sub_distrib, Mix.ev, p]; ring) (by rw [Op.sq]; congr 1; /-> ⊢ (H.e ^ 2 + H.k0) * g.tot + H.e * H.t * (g.m1 h * g.tot + g.m1 k * g.tot) + H.t ^ 2 * ((g.m1 h * g.m1 k + g.m2 h k) * g.tot) = ((H.e + H.t * g.m1 h) * (H.e + H.t * g.m1 k) + H.t * H.t * g.m2 h k + H.k0) * g.tot -/ ring)
  --> m : ℕ
  --> ⊢ HA (fun x => ((H.U.g m).ev x * H.V m x - (H.U.g m).ev x * (H.p h x + H.p k x)) * g.ev x) ((if |g.pre * g.fi (H.U.g m)| * H.cum m < tol then 0 else H.blk (g.mul (H.U.g m)) m) - g.pre * g.fi (H.U.g m) * H.po g h k (H.U.g m)) tol
  have q : 0 < (g.mul (H.U.g m)).a := add_pos a (b m)
  have B : HI (fun x => (g.mul (H.U.g m)).ev x * H.V m x) (H.blk (g.mul (H.U.g m)) m) := by
    simp only [V, blk, mul_sum]
    --> ⊢ HI (fun x => ∑ i ∈ range H.U.n, (g.mul (H.U.g m)).ev x * (↑(H.kp m i) * (H.U.g i).ev x)) (∑ i ∈ range H.U.n, (g.mul (H.U.g m)).pre * if H.kp m i = 0 then 0 else ↑(H.kp m i) * (g.mul (H.U.g m)).fi (H.U.g i))
    exact .sm _ fun l => ((Ga.hfi (add_pos q (b l))).mul (H.kp m l)).to (fun _ => by ring) (by split_ifs with z; /-> l : ℕ;  z : H.kp m l = 0  ⊢ ↑(H.kp m l) * ((g.mul (H.U.g m)).pre * (g.mul (H.U.g m)).fi (H.U.g l)) = (g.mul (H.U.g m)).pre * 0 -/ exacts [by simp [z], by ring])
  refine HA.add (a := if |g.pre*g.fi (H.U.g m)| * H.cum m < tol then 0 else H.blk (g.mul (H.U.g m)) m) ⟨_, B, ?_⟩ (((Ga.hi q).mul (-2*H.e)).sub (((Ga.hm1 q h).add (Ga.hm1 q k)).mul H.t)) (fun x => by simp only [Ga.ev_mul q, p]; ring) ?_
  --> ⊢ |H.blk (g.mul (H.U.g m)) m - if … then 0 else H.blk (g.mul (H.U.g m)) m| ≤ tol
  · split_ifs with c
    swap; /-> c : ¬|g.pre * g.fi (H.U.g m)| * H.cum m < tol  ⊢ |H.blk (g.mul (H.U.g m)) m - H.blk (g.mul (H.U.g m)) m| ≤ tol -/ simpa
    --> c : |g.pre * g.fi (H.U.g m)| * H.cum m < tol  ⊢ |H.blk (g.mul (H.U.g m)) m - 0| ≤ tol
    rw [← Ga.fi_eq] at c; generalize g.mul (H.U.g m) = u at *
    --> u : Ga;  q : 0 < u.a;  B : HI (fun x => u.ev x * H.V m x) (H.blk u m);  c : |u.tot| * H.cum m < tol
    --> ⊢ |H.blk u m - 0| ≤ tol
    have I := (Ga.hi (g := {u with c := |u.c|}) q).mul (H.cum m)
    --> I : HI (fun x => H.cum m * { c := |u.c|, a := u.a, x := u.x, y := u.y, z := u.z }.ev x) (H.cum m * { c := |u.c|, a := u.a, x := u.x, y := u.y, z := u.z }.tot)
    rw [sub_zero, ← B.2]; refine (norm_integral_le_of_norm_le (f := fun x => u.ev x*H.V m x) I.1 (.of_forall fun x => ?_)).trans (le_trans (le_of_eq ?_) c.le)
    --> x : Space
    --> ⊢ ‖u.ev x * H.V m x‖ ≤ H.cum m * { c := |u.c|, a := u.a, x := u.x, y := u.y, z := u.z }.ev x
    · have : |H.V m x| ≤ H.cum m := (abs_sum_le_sum_abs _ _).trans (sum_le_sum fun l _ => by rw [abs_mul, Nat.abs_cast]; /-> l : ℕ;  x✝ : l ∈ range H.U.n  ⊢ ↑(H.kp m l) * |(H.U.g l).ev x| ≤ ↑(H.kp m l) * |(H.U.g l).c| -/ exact mul_le_mul_of_nonneg_left (Ga.bd (b l).le x) (by simp))
      rw [norm_eq_abs, abs_mul, mul_comm]; simp only [Ga.ev, Ga.r2, abs_mul, abs_exp]; /-> ⊢ |H.V m x| * (|u.c| * rexp (-(u.a * Numerics.dd (x.ofLp 0) (x.ofLp 1) (x.ofLp 2) u.x u.y u.z))) ≤ H.cum m * (|u.c| * rexp (-(u.a * Numerics.dd (x.ofLp 0) (x.ofLp 1) (x.ofLp 2) u.x u.y u.z))) -/ gcongr
    --> ⊢ ∫ (x : Space), H.cum m * { c := |u.c|, a := u.a, x := u.x, y := u.y, z := u.z }.ev x = |u.tot| * H.cum m
    rw [I.2]; simp only [Ga.tot, abs_mul, abs_of_pos (vol_pos q)]; /-> ⊢ H.cum m * (|u.c| * Numerics.vol u.a) = |u.c| * Numerics.vol u.a * H.cum m -/ ring
  --> ⊢ … + (-2 * H.e * (g.mul (H.U.g m)).tot - H.t * ((g.mul (H.U.g m)).m1 h * (g.mul (H.U.g m)).tot + (g.mul (H.U.g m)).m1 k * (g.mul (H.U.g m)).tot)) = (if |g.pre * g.fi (H.U.g m)| * H.cum m < tol then 0 else H.blk (g.mul (H.U.g m)) m) - …
  rw [sub_eq_add_neg (ite _ _ _)]; congr 1; rw [← Ga.fi_eq]; generalize H.U.g m = u at *; generalize (g.mul u).tot = T
  --> u : Ga;  q : 0 < (g.mul u).a;  B : HI (fun x => (g.mul u).ev x * H.V m x) (H.blk (g.mul u) m);  T : ℝ
  --> ⊢ -2 * H.e * T - H.t * ((g.mul u).m1 h * T + (g.mul u).m1 k * T) = -(T * H.po g h k u)
  have : 0 < g.a+u.a := q
  simp only [po, cf, Ga.m1, Ga.d2, Ga.mul, Numerics.mx, dd_eq]; field_simp; ring
lemma Vle (b : H.U.Pos) (x) : H.U.ev x*H.U.ev x ≤ ∑ m ∈ range H.U.n, (H.U.g m).ev x*H.V m x + H.k0 := by
  rw [Mix.ev, ← sum_tw]; simp only [V, k0, mul_sum, ← sum_add_distrib]; refine sum_le_sum fun m _ => sum_le_sum fun l _ => ?_
  --> m : ℕ;  x✝¹ : m ∈ range H.U.n;  l : ℕ;  x✝ : l ∈ range H.U.n
  --> ⊢ tw m l * ((H.U.g m).ev x * (H.U.g l).ev x) ≤ (H.U.g m).ev x * (↑(H.kp m l) * (H.U.g l).ev x) + |tw m l - ↑(H.kp m l)| * |((H.U.g m).mul (H.U.g l)).c|
  have q := add_pos (b m) (b l)
  --> q : 0 < (H.U.g m).a + (H.U.g l).a
  have := mul_le_mul_of_nonneg_left (Ga.bd (g := (H.U.g m).mul (H.U.g l)) q.le x) (abs_nonneg (tw m l-H.kp m l))
  --> this : |tw m l - ↑(H.kp m l)| * |((H.U.g m).mul (H.U.g l)).ev x| ≤ |tw m l - ↑(H.kp m l)| * |((H.U.g m).mul (H.U.g l)).c|
  rw [← abs_mul, Ga.ev_mul q] at this; /-> this : |(tw m l - ↑(H.kp m l)) * ((H.U.g m).ev x * (H.U.g l).ev x)| ≤ … -/ linarith [le_of_abs_le this]
variable (H)
def pr (φ : ℕ → Ga) (i j : ℕ) := (φ (min i j)).mul (φ (max i j))
def H1 (φ : ℕ → Ga) (i j : ℕ) := (H.e+H.t*(pr φ i j).m1 (φ i))*(pr φ i j).tot - if min i j ≤ max i j then (pr φ i j).iu H.U else 0
def Hw (φ : ℕ → Ga) (i j : ℕ) := (∑ w ∈ range H.O.n, (H.e+H.t*((pr φ i j).mul (H.O.g w)).m1 (φ i))*((pr φ i j).mul (H.O.g w)).tot) - if min i j ≤ max i j then ∑ w ∈ range H.O.n, ((pr φ i j).mul (H.O.g w)).iu H.U else 0
def Sw (φ : ℕ → Ga) (i j : ℕ) := ∑ w ∈ range H.O.n, (pr φ i j).ip (H.O.g w)
def H2 (φ : ℕ → Ga) (ν : ℕ → ℝ) (i j : ℕ) := if min i j ≤ max i j then ∑ w ∈ range H.O.n, H.sq ((pr φ i j).mul (H.O.g w)) (φ (min i j)) (φ (max i j)) (ν (min i j)*ν (max i j)) else 0
def form (f : Space → ℝ) (d : Fin 3 → Space → ℝ) := ∫ x, H.t * (∑ k, d k x^2) + (H.e-H.U.ev x) * f x^2
end Op
structure Sp where
  n : ℕ → ℕ
  i : ℕ → ℕ → ℕ
  c : ℕ → ℕ → ℝ
def Sp.ap (D : Sp) (k : ℕ) (f : ℕ → ℝ) := ∑ t ∈ range (D.n k), D.c k t * f (D.i k t)
def Sp.mix (D : Sp) (φ : ℕ → Ga) (k : ℕ) : Mix := ⟨D.n k, fun t => (φ (D.i k t)).sm (D.c k t)⟩
lemma Sp.hi (D : Sp) (φ : ℕ → Ga) (k) (w : Space → ℝ) {f} (h : ∀ j, HI (fun x => (φ j).ev x * w x) (f j)) : HI (fun x => (D.mix φ k).ev x * w x) (D.ap k f) := by
  simp only [Mix.ev, Sp.mix, Ga.ev_sm]; /-> ⊢ HI (fun x => (∑ i ∈ range (D.n k), D.c k i * (φ (D.i k i)).ev x) * w x) (D.ap k f) -/ exact HI.lin _ _ (fun t => (φ (D.i k t)).ev) w fun t => h _
def NM (D : Sp) (φ : ℕ → Ga) (n : ℕ) (C : ℕ → ℕ → ℝ) (k l : ℕ) := (if k = l then 1 else 0) - ∑ i ∈ range n, D.ap k (fun j => (Op.pr φ i j).tot) * C i l
def QM (H : Op) (D : Sp) (φ : ℕ → Ga) (ν dg : ℕ → ℝ) (n K P : ℕ) (C R : ℕ → ℕ → ℝ) (k l : ℕ) :=
  sand n n (fun i j => H.H1 φ i j - H.H2 φ ν i j - if i = j then (n:ℝ)*H.O.n*H.U.n*ν i^2 else 0) C C k l + dsand K (fun _ => 2) R (NM D φ n C) k l - dsand P dg (NM D φ n C) (NM D φ n C) k l
  + sand n K (fun i m => 2*D.ap m (H.Hw φ i)) C R k l - sand K K (fun a b => D.ap a fun i => D.ap b (H.Sw φ i)) R R k l
lemma goer (H : Op) (D : Sp) (φ : ℕ → Ga) (ν w : ℕ → ℝ) (n K P : ℕ) (C R : ℕ → ℕ → ℝ) (pU : H.U.Pos) (pO : ∀ i, 0 ≤ (H.O.g i).a) (pφ : ∀ i, 0 < (φ i).a) (c1 : ∀ i, (φ i).c = 1) (pν : ∀ i, 0 ≤ ν i)
    (h0 : 0 ≤ H.t ∧ P ≤ K ∧ ∀ k < P, 0 ≤ w k ∧ D.n k = 1 ∧ D.c k 0 = 1)
    (h1 : ∀ x, ∑ k ∈ range P, w k * (φ (D.i k 0)).ev x ≤ 1)
    (h2 : ∀ x, 0 < H.O.ev x ∧ 1 < H.O.ev x * (H.e + (∑ k ∈ range P, 2*H.t*w k*(φ (D.i k 0)).a * (φ (D.i k 0)).ev x - H.U.ev x)))
    {f d} (nf : Nice f d) (y : ℕ → ℝ) (hy : ∀ k, ∫ x, (D.mix φ k).ev x * f x = y k) :
    bil K K (QM H D φ ν (fun k => 2*H.t*w k*(φ (D.i k 0)).a/Numerics.vol (φ (D.i k 0)).a) n K P C R) y y ≤ H.form f d := by
  unfold QM; simp only [bil_add, bil_sub, bil_sand, bil_dsand]
  have pp i j : 0 < (Op.pr φ i j).a := add_pos (pφ _) (pφ _)
  have pe i j x : (Op.pr φ i j).ev x = (φ i).ev x*(φ j).ev x := by rw [Op.pr, Ga.ev_mul (pp i j)]; /-> ⊢ (φ (min i j)).ev x * (φ (max i j)).ev x = (φ i).ev x * (φ j).ev x -/ rcases le_total i j with c | c <;> simp [c, mul_comm]
  have pw i j w : 0 < ((Op.pr φ i j).mul (H.O.g w)).a := add_pos_of_pos_of_nonneg (pp i j) (pO w)
  have we i j w x := Ga.ev_mul (pw i j w) x
  --> we : ∀ (i j w : ℕ) (x : Space), ((Op.pr φ i j).mul (H.O.g w)).ev x = (Op.pr φ i j).ev x * (H.O.g w).ev x
  --> ⊢ (long)
  obtain ⟨G, hG⟩ : ∃ G : ℕ → Space → ℝ, ∀ k, (D.mix φ k).ev = G k := ⟨_, fun _ => rfl⟩
  have dG k : Dec (G k) := hG k ▸ Mix.Pos.dec fun _ => pφ _
  have DI := D.hi φ; simp only [hG] at DI hy
  --> DI : ∀ (k : ℕ) (w : Space → ℝ) {f : ℕ → ℝ}, (∀ (j : ℕ), HI (fun x => (φ j).ev x * w x) (f j)) → HI (fun x => G k x * w x) (D.ap k f)
  --> hy : ∀ (k : ℕ), ∫ (x : Space), G k x * f x = y k  ⊢ (long)
  obtain ⟨c, hc⟩ : ∃ c, mv K C y = c := ⟨_, rfl⟩
  rw [hc]; generalize mv K R y = r
  --> r : ℕ → ℝ  ⊢ (long)
  let u x := ∑ i ∈ range n, c i*(φ i).ev x
  let u' k x := ∑ i ∈ range n, c i*(φ i).D k x
  let v x := ∑ i ∈ range n, c i*((H.p (φ i) x-H.U.ev x)*(φ i).ev x)
  have nu : Nice u u' := Nice.sum _ c fun i => Ga.nice (pφ i)
  obtain ⟨η, η', nη, e1, e2⟩ : ∃ η η', Nice η η' ∧ (∀ x, η x = f x-u x) ∧ ∀ k x, η' k x = d k x-u' k x :=
    ⟨_, fun k x => d k x-u' k x, ⟨nf.a.sub nu.a, fun k => (nf.b k).sub (nu.b k), fun k => (nf.c k).sub (nu.c k)⟩, fun _ => rfl, fun _ _ => rfl⟩
  have hN k (m : k < K) : HI (fun x => G k x*η x) (mv K (NM D φ n C) y k) :=
    ((HI.mk ((dG k).mul nf.a.tm).int (hy k)).sub (HI.sm (range n) fun i => (DI k (φ i).ev fun j => (Ga.hi (pp i j)).to (fun x => by rw [pe, mul_comm]) rfl).mul (c i))).to
      (fun x => by simp only [e1, u, mul_sub, mul_sum]; congr 1; sring) (by
      --> k : ℕ;  m : k < K
      --> ⊢ (y k - ∑ i ∈ range n, c i * D.ap k fun j => (Op.pr φ i j).tot) = mv K (NM D φ n C) y k
      simp only [← hc, mv, NM, sub_mul, sum_sub_distrib, sum_mul]; congr 1
      --> ⊢ y k = ∑ x ∈ range K, (if k = x then 1 else 0) * y x
      · simp [m]
      --> ⊢ (∑ x ∈ range n, ∑ i ∈ range K, C x i * y i * D.ap k fun j => (Op.pr φ x j).tot) = ∑ x ∈ range K, ∑ i ∈ range n, (D.ap k fun j => (Op.pr φ i j).tot) * C i x * y x
      rw [sum_comm]; /-> ⊢ (∑ y_1 ∈ range K, ∑ x ∈ range n, C x y_1 * y y_1 * D.ap k fun j => (Op.pr φ x j).tot) = … -/ sring)
  have gr {f d} (nf : Nice f d) : HI (fun x => H.t*(∑ k, u' k x*d k x) + (H.e-H.U.ev x)*u x*f x - v x*f x) 0 :=
    (HI.sm (range n) fun i => (Ga.green (pφ i) nf).mul (H.t*c i)).to (fun x => by
      --> nf✝ : Nice f✝ d✝;  hy : ∀ (k : ℕ), ∫ (x : Space), G k x * f✝ x = y k
      --> e1 : ∀ (x : Space), η x = f✝ x - u x;  e2 : ∀ (k : Fin 3) (x : Space), η' k x = d✝ k x - u' k x
      --> x : Space
      --> ⊢ ∑ i ∈ range n, H.t * c i * (∑ k, (φ i).D k x * d k x - (φ i).lap x * (φ i).ev x * f x) = H.t * ∑ k, u' k x * d k x + (H.e - H.U.ev x) * u x * f x - v x * f x
      simp only [Fin.sum_univ_three]; simp only [u, u', v, sum_mul, mul_sum, ← sum_add_distrib, ← sum_sub_distrib, Op.p]; sring) (by simp)
  have I1 : HI (fun x => v x*u x) (bil n n (H.H1 φ) c c) := HI.bil1 _ _ (fun i x => (H.p (φ i) x-H.U.ev x)*(φ i).ev x) (fun i => (φ i).ev) c c fun i j =>
    (Op.hhh pU (pp i j) (φ i)).to (fun x => by rw [pe]; ring) (by rw [Op.H1, if_pos min_le_max]; /-> i j : ℕ  ⊢ H.hh (Op.pr φ i j) (φ i) = (H.e + H.t * (Op.pr φ i j).m1 (φ i)) * (Op.pr φ i j).tot - (Op.pr φ i j).iu H.U -/ rfl)
  let ρ x := ∑ k ∈ range K, r k*G k x
  have I2 : HI (fun x => 2*H.O.ev x*(v x*ρ x)) (bil n K (fun i m => 2*D.ap m (H.Hw φ i)) c r) := HI.bil _ _ (fun x => 2*H.O.ev x) (fun i x => (H.p (φ i) x-H.U.ev x)*(φ i).ev x) G c r fun i k =>
    ((DI k (fun x => H.O.ev x*((H.p (φ i) x-H.U.ev x)*(φ i).ev x)) (f := H.Hw φ i) fun j => (HI.sm (range H.O.n) fun w => Op.hhh pU (pw i j w) (φ i)).to
      (fun x => by simp only [we, pe, Mix.ev.eq_1 H.O, sum_mul, mul_sum]; sring) (by rw [Op.Hw, if_pos min_le_max, ← sum_sub_distrib]; rfl)).mul 2).to (fun _ => by ring) rfl
  have I3 : HI (fun x => H.O.ev x*(ρ x*ρ x)) (bil K K (fun a b => D.ap a fun i => D.ap b (H.Sw φ i)) r r) := HI.bil _ _ H.O.ev G G r r fun a b =>
    (DI a (fun x => G b x*H.O.ev x) fun i => (DI b (fun x => (φ i).ev x*H.O.ev x) (f := H.Sw φ i) fun j => (HI.sm (range H.O.n) fun w => Ga.hip (pw i j w)).to
      (fun x => by simp only [pe, Mix.ev, mul_sum]; sring) rfl).to (fun _ => by ring) rfl).to (fun _ => by ring) rfl
  let V x := ∑ m ∈ range H.U.n, (H.U.g m).ev x*H.V m x + H.k0
  have A i j : HA (fun x => H.O.ev x * ((H.p (φ i) x*H.p (φ j) x - H.U.ev x*(H.p (φ i) x+H.p (φ j) x) + V x)*((φ i).ev x*(φ j).ev x))) (H.H2 φ ν i j) (H.O.n*(H.U.n*(ν i*ν j))) := by
    rw [show ν i*ν j = ν (min i j)*ν (max i j) by rcases le_total i j with c | c <;> simp [c, mul_comm], Op.H2, if_pos min_le_max]
    --> ⊢ HA … (∑ w ∈ range H.O.n, H.sq ((Op.pr φ i j).mul (H.O.g w)) (φ (min i j)) (φ (max i j)) (ν (min i j) * ν (max i j))) (↑H.O.n * (↑H.U.n * (ν (min i j) * ν (max i j))))
    refine (HA.sum _ fun w => Op.hsq pU (pw i j w) (φ (min i j)) (φ (max i j)) (mul_nonneg (pν _) (pν _))).add .zero (fun x => ?_) (add_zero _)
    --> x : Space
    --> ⊢ ∑ i_1 ∈ range H.O.n, (H.p (φ (min i j)) x * H.p (φ (max i j)) x - H.U.ev x * (H.p (φ (min i j)) x + H.p (φ (max i j)) x) + (∑ m ∈ range H.U.n, (H.U.g m).ev x * H.V m x + H.k0)) * ((Op.pr φ i j).mul (H.O.g i_1)).ev x + 0 = …
    rw [add_zero, Mix.ev.eq_1 H.O, sum_mul]; simp only [we, pe, V]; rcases le_total i j with c | c
    --> hc : mv K C y = c✝;  I1 : HI (fun x => v x * u x) (bil n n (H.H1 φ) c✝ c✝)
    --> I2 : HI (fun x => 2 * H.O.ev x * (v x * ρ x)) (bil n K (fun i m => 2 * D.ap m (H.Hw φ i)) c✝ r)
    --> c : i ≤ j
    --> ⊢ ∑ x_1 ∈ range H.O.n, … * ((φ i).ev x * (φ j).ev x * (H.O.g x_1).ev x) = ∑ x_1 ∈ range H.O.n, (H.O.g x_1).ev x * ((… + (∑ m ∈ range H.U.n, (H.U.g m).ev x * H.V m x + H.k0)) * ((φ i).ev x * (φ j).ev x))
    · rw [min_eq_left c, max_eq_right c]; /-> ⊢ ∑ x_1 ∈ range H.O.n, … * ((φ i).ev x * (φ j).ev x * (H.O.g x_1).ev x) = ∑ x_1 ∈ range H.O.n, (H.O.g x_1).ev x * ((H.p (φ i) x * H.p (φ j) x - H.U.ev x * (H.p (φ i) x + H.p (φ j) x) + (∑ m ∈ range H.U.n, (H.U.g m).ev x * H.V m x + H.k0)) * ((φ i).ev x * (φ j).ev x)) -/ sring
    --> hc : mv K C y = c✝;  I1 : HI (fun x => v x * u x) (bil n n (H.H1 φ) c✝ c✝)
    --> I2 : HI (fun x => 2 * H.O.ev x * (v x * ρ x)) (bil n K (fun i m => 2 * D.ap m (H.Hw φ i)) c✝ r)
    --> c : j ≤ i
    --> ⊢ ∑ x_1 ∈ range H.O.n, … * ((φ i).ev x * (φ j).ev x * (H.O.g x_1).ev x) = ∑ x_1 ∈ range H.O.n, (H.O.g x_1).ev x * ((… + (∑ m ∈ range H.U.n, (H.U.g m).ev x * H.V m x + H.k0)) * ((φ i).ev x * (φ j).ev x))
    · rw [min_eq_right c, max_eq_left c]; /-> ⊢ ∑ x_1 ∈ range H.O.n, (H.p (φ j) x * H.p (φ i) x - H.U.ev x * (H.p (φ j) x + H.p (φ i) x) + …) * … = … -/ sring
  choose M M1 M2 using A
  --> M : ℕ → ℕ → ℝ
  --> M1 : ∀ (i j : ℕ), HI (fun x => H.O.ev x * ((H.p (φ i) x * H.p (φ j) x - H.U.ev x * (H.p (φ i) x + H.p (φ j) x) + V x) * ((φ i).ev x * (φ j).ev x))) (M i j)
  --> M2 : ∀ (i j : ℕ), |M i j - H.H2 φ ν i j| ≤ ↑H.O.n * (↑H.U.n * (ν i * ν j))  ⊢ (long)
  have I4 : HI (fun x => H.O.ev x*(v x*v x + (V x-H.U.ev x*H.U.ev x)*(u x*u x))) (bil n n M c c) := (HI.sm (range n) fun i => HI.sm (range n) fun j => (M1 i j).mul (c i*c j)).to
    (fun x => by simp only [u, v, sum_mul_sum]; simp only [mul_sum, ← sum_add_distrib]; sring) (by unfold bil; /-> ⊢ ∑ i ∈ range n, ∑ i_1 ∈ range n, c i * c i_1 * M i i_1 = ∑ i ∈ range n, ∑ j ∈ range n, c i * M i j * c j -/ sring)
  have er : bil n n M c c - bil n n (H.H2 φ ν) c c ≤ bil n n (fun i j => if i = j then (n:ℝ)*H.O.n*H.U.n*ν i^2 else 0) c c := by
    rw [← bil_sub]
    --> ⊢ bil n n (fun i j => M i j - H.H2 φ ν i j) c c ≤ …
    calc _ ≤ ∑ i ∈ range n, ∑ j ∈ range n, ((H.O.n*H.U.n/2*(c i*ν i)^2 : ℝ) + H.O.n*H.U.n/2*(c j*ν j)^2) := sum_le_sum fun i _ => sum_le_sum fun j _ => (le_abs_self _).trans (by
          --> i : ℕ;  x✝¹ : i ∈ range n;  j : ℕ;  x✝ : j ∈ range n
          --> ⊢ |c i * (fun i j => M i j - H.H2 φ ν i j) i j * c j| ≤ ↑H.O.n * ↑H.U.n / 2 * (c i * ν i) ^ 2 + ↑H.O.n * ↑H.U.n / 2 * (c j * ν j) ^ 2
          simp only [abs_mul, mul_pow]; rw [← sq_abs (c i), ← sq_abs (c j)]
          --> ⊢ |c i| * |M i j - H.H2 φ ν i j| * |c j| ≤ ↑H.O.n * ↑H.U.n / 2 * (|c i| ^ 2 * ν i ^ 2) + ↑H.O.n * ↑H.U.n / 2 * (|c j| ^ 2 * ν j ^ 2)
          linarith [mul_le_mul_of_nonneg_left (M2 i j) (mul_nonneg (abs_nonneg (c i)) (abs_nonneg (c j))), show (0:ℝ) ≤ H.O.n*H.U.n*(|c i| * ν i - |c j| * ν j)^2 by positivity])
      _ = _ := by
          simp only [sum_add_distrib, sum_const, card_range, nsmul_eq_mul]; rw [mul_sum, ← sum_add_distrib]
          --> ⊢ ∑ x ∈ range n, (↑n * (↑H.O.n * ↑H.U.n / 2 * (c x * ν x) ^ 2) + ↑n * (↑H.O.n * ↑H.U.n / 2 * (c x * ν x) ^ 2)) = …
          exact sum_congr rfl fun i m => by simp [mem_range.1 m]; /-> i : ℕ;  m : i ∈ range n  ⊢ ↑n * (↑H.O.n * ↑H.U.n / 2 * (c i * ν i) ^ 2) + ↑n * (↑H.O.n * ↑H.U.n / 2 * (c i * ν i) ^ 2) = c i * (↑n * ↑H.O.n * ↑H.U.n * ν i ^ 2) * c i -/ ring
  have I5 : HI (fun x => 2*(ρ x*η x)) (∑ k ∈ range K, 2*(r k*mv K (NM D φ n C) y k)) :=
    (HI.sum _ fun k m => ((hN k (mem_range.1 m)).mul (r k)).mul 2).to (fun x => by simp only [ρ, sum_mul, mul_sum]; sring) rfl
  have dU := pU.dec; have dφ i := Ga.dec (pφ i)
  --> dU : Dec H.U.ev;  dφ : ∀ (i : ℕ), Dec (φ i).ev  ⊢ (long)
  have := nf.a; have := nf.b; have := nη.a; have := nη.b
  --> this✝² : Dec f;  this✝¹ : ∀ (k : Fin 3), Dec (d k);  this✝ : Dec η;  this : ∀ (k : Fin 3), Dec (η' k)
  --> ⊢ (long)
  have J1 (k) := hi% fun x => (φ (D.i k 0)).ev x * η x^2
  --> J1 : ∀ (k : ℕ), HI (fun x => (φ (D.i k 0)).ev x * η x ^ 2) (∫ (x : Space), (φ (D.i k 0)).ev x * η x ^ 2)
  --> ⊢ (long)
  have J2 (k) := hi% fun x => (φ (D.i k 0)).ev x * ∑ l, η' l x^2
  --> J2 : ∀ (k : ℕ), HI (fun x => (φ (D.i k 0)).ev x * ∑ l, η' l x ^ 2) (∫ (x : Space), (φ (D.i k 0)).ev x * ∑ l, η' l x ^ 2)
  --> ⊢ (long)
  have po : ∑ k ∈ range P, 2*H.t*w k*(φ (D.i k 0)).a * (∫ x, (φ (D.i k 0)).ev x * η x^2) - ∑ k ∈ range P, 2*H.t*w k*(φ (D.i k 0)).a/Numerics.vol (φ (D.i k 0)).a * (mv K (NM D φ n C) y k*mv K (NM D φ n C) y k) ≤ H.t * ∑ k ∈ range P, w k * ∫ x, (φ (D.i k 0)).ev x * ∑ l, η' l x^2 := by
    rw [← sum_sub_distrib, mul_sum]; refine sum_le_sum fun k m => ?_
    --> k : ℕ;  m : k ∈ range P  ⊢ (2 * H.t * w k * (φ (D.i k 0)).a * …) - … ≤ H.t * (w k * …)
    rw [mem_range] at m; obtain ⟨a, b, c⟩ := h0.2.2 k m
    --> hc : mv K C y = c✝;  I1 : HI (fun x => v x * u x) (bil n n (H.H1 φ) c✝ c✝)
    --> I2 : HI (fun x => 2 * H.O.ev x * (v x * ρ x)) (bil n K (fun i m => 2 * D.ap m (H.Hw φ i)) c✝ r)
    --> I4 : HI (fun x => H.O.ev x * (v x * v x + (V x - H.U.ev x * H.U.ev x) * (u x * u x))) (bil n n M c✝ c✝)
    --> er : bil n n M c✝ c✝ - bil n n (H.H2 φ ν) c✝ c✝ ≤ bil n n … c✝ c✝;  m : k < P;  a : 0 ≤ w k
    --> b : D.n k = 1;  c : D.c k 0 = 1
    have e : G k = (φ (D.i k 0)).ev := by ext x; /-> x : Space  ⊢ G k x = (φ (D.i k 0)).ev x -/ simp [← hG, Mix.ev, Sp.mix, b, c]
    rw [← (hN k (m.trans_le h0.2.1)).2, e]
    --> ⊢ … - … * ((∫ (x : Space), (φ (D.i k 0)).ev x * η x) * ∫ (x : Space), (φ (D.i k 0)).ev x * η x) ≤ …
    linear_combination mul_le_mul_of_nonneg_left (poi3 (pφ (D.i k 0)) (c1 _) nη) (mul_nonneg h0.1 a)
  have fin := ((((((((gr nu).add ((gr nη).mul 2)).add I1).add I2).sub I3).sub I4).add I5).add ((HI.lin (range P) w _ _ J2).mul H.t) |>.sub (HI.lin (range P) (fun k => 2*H.t*w k*(φ (D.i k 0)).a) _ _ J1)).le
    (hi% fun x => H.t * (∑ k, d k x^2) + (H.e-H.U.ev x) * f x^2) fun x => by
    --> x : Space  ⊢ (long)
    have K {o m : ℝ} (h : 0 < o ∧ 1 < o*m) (a b : ℝ) : 0 ≤ m*a^2+2*a*b+o*b^2 := nonneg_of_mul_nonneg_right (by linarith [sq_nonneg (a+o*b), mul_le_mul_of_nonneg_right h.2.le (sq_nonneg a)]) h.1
    have a := K (h2 x) (η x) (v x-ρ x)
    --> a : 0 ≤ (H.e + (∑ k ∈ range P, 2 * H.t * w k * (φ (D.i k 0)).a * (φ (D.i k 0)).ev x - H.U.ev x)) * η x ^ 2 + 2 * η x * (v x - ρ x) + H.O.ev x * (v x - ρ x) ^ 2
    --> ⊢ (long)
    have b := mul_le_mul_of_nonneg_right (h1 x) (mul_nonneg h0.1 (show 0 ≤ ∑ l, η' l x^2 by positivity))
    --> b : (∑ k ∈ range P, w k * (φ (D.i k 0)).ev x) * (H.t * ∑ l, η' l x ^ 2) ≤ 1 * (H.t * ∑ l, η' l x ^ 2)
    --> ⊢ (long)
    have c := mul_le_mul_of_nonneg_right (show _ ≤ V x from Op.Vle pU x) (mul_nonneg (h2 x).1.le (sq_nonneg (u x)))
    --> hc : mv K✝ C y = c✝;  I1 : HI (fun x => v x * u x) (bil n n (H.H1 φ) c✝ c✝)
    --> I2 : HI (fun x => 2 * H.O.ev x * (v x * ρ x)) (bil n K✝ (fun i m => 2 * D.ap m (H.Hw φ i)) c✝ r)
    --> I4 : HI (fun x => H.O.ev x * (v x * v x + (V x - H.U.ev x * H.U.ev x) * (u x * u x))) (bil n n M c✝ c✝)
    --> er : bil n n M c✝ c✝ - bil n n (H.H2 φ ν) c✝ c✝ ≤ bil n n … c✝ c✝
    --> c : H.U.ev x * H.U.ev x * (H.O.ev x * u x ^ 2) ≤ V x * (H.O.ev x * u x ^ 2)  ⊢ (long)
    simp only [Fin.sum_univ_three, e1, e2] at a b ⊢
    --> a : 0 ≤ … * (f x - u x) ^ 2 + 2 * (f x - u x) * (v x - ρ x) + H.O.ev x * (v x - ρ x) ^ 2
    --> b : … * (H.t * ((d 0 x - u' 0 x) ^ 2 + (d 1 x - u' 1 x) ^ 2 + (d 2 x - u' 2 x) ^ 2)) ≤ 1 * (H.t * ((d 0 x - u' 0 x) ^ 2 + (d 1 x - u' 1 x) ^ 2 + (d 2 x - u' 2 x) ^ 2))
    --> ⊢ (long)
    linear_combination a + b + c
  unfold Op.form; linear_combination fin + po + er
section
variable {N : ℕ}
lemma rep_int {ψ : Cf N → ℝ} (c : Continuous ψ) (s : HasCompactSupport ψ) (i j) : Integrable fun x : Cf N => 1/‖x i-x j‖ * ψ x^2 := by
  by_cases ne : i = j
  --> ne : i = j
  · simp [ne]
  --> ne : ¬i = j
  have d : Dec ww := Ga.dec (g := gau π 0) pi_pos
  have p (x : Cf N) : 0 < ∏ k, ww (x k) := by simp only [ww, gau_ev]; /-> ⊢ 0 < ∏ k, rexp (-(π * ‖x k - 0‖ ^ 2)) -/ positivity
  have := ww_c
  --> this : Continuous ww
  obtain ⟨C, b⟩ := (Dec.of_cs (f := fun x => ψ x*(ψ x/∏ k, ww (x k))) (c.mul (c.div (by fun_prop) fun x => (p x).ne')) s.mul_right).bd
  --> C : ℝ;  b : ∀ (x : Cf N), |ψ x * (ψ x / ∏ k, ww (x k))| ≤ C
  refine ((HI.p2 (fun _ => ww_hi) ne (.of (d.s2 d))).mul C).1.mono' (Measurable.aestronglyMeasurable (by fun_prop)) (.of_forall fun x => ?_)
  --> x : Cf N
  --> ⊢ ‖1 / ‖x i - x j‖ * ψ x ^ 2‖ ≤ C * (1 / ‖(x i, x j).1 - (x i, x j).2‖ * (ww (x i, x j).1 * ww (x i, x j).2) * ∏ k ∈ {i, j}ᶜ, ww (x k))
  have := le_of_abs_le (b x); rw [← mul_div_assoc, div_le_iff₀ (p x), ← prod_mul_prod_compl {i,j}, prod_pair ne] at this
  --> this : ψ x * ψ x ≤ C * (ww (x i) * ww (x j) * ∏ i ∈ {i, j}ᶜ, ww (x i))
  rw [norm_of_nonneg (by positivity)]; /-> ⊢ 1 / ‖x i - x j‖ * ψ x ^ 2 ≤ … -/ linear_combination mul_le_mul_of_nonneg_left this (show 0 ≤ 1/‖x i-x j‖ by positivity)
lemma ae_dist : ∀ᵐ x : Cf N, ∀ i j, i ≠ j → x i ≠ x j := …  -- left out, as it's proved elsewhere
lemma lower {up nu} {ψ : Cf N → ℝ} (h : (molecule N up nu).IsState ψ) (V : Space → ℝ) (dV : Dec V) (Y : Cf N → ℝ) (Φ : (Space → ℝ) → ℝ) (a b c : ℝ)
    (h1 : ∀ x : Cf N, (∀ i j, i ≠ j → x i ≠ x j) → ∑ i, V (x i) + Y x - a ≤ PS fun i j => 1/‖x i-x j‖)
    (h2 : ∀ s, Dec ψ → Anti s ψ → Anti sᶜ ψ → NN fun x => (Y x+b)*ψ x^2 - d1 ψ univ Φ x)
    (h3 : ∀ f d, Nice f d → 0 ≤ 1/2*(∫ x, ∑ k, d k x^2) - (∫ x, Vn nu x*f x^2) + (∫ x, V x*f x^2) + c*(∫ x, f x^2) + Φ f) :
    nuclearRepulsion nu - a - b - N*c ≤ (molecule N up nu).energy ψ := by
  obtain ⟨cd, cs, al, no⟩ := h
  --> cd : ContDiff ℝ (↑⊤) ψ;  cs : HasCompactSupport ψ;  al : (molecule N up nu).Allowed ψ
  --> no : ∫ (x : Fin N → Space), ψ x ^ 2 = 1
  have d := Dec.of_cs cd.continuous cs
  --> d : Dec ψ
  have dp i k : Dec (pd ψ i k) := .of_cs ((cd.continuous_fderiv (by simp)).clm_apply continuous_const) (cs.fderiv_apply ℝ _)
  have n : HI (fun x => ψ x^2) 1 := ⟨d.sq.int, no⟩
  have iV i : Integrable fun x : Cf N => Vn nu (x i)*ψ x^2 := by
    have dw : Dec ww := Ga.dec (g := gau π 0) pi_pos
    have p (x : Cf N) : 0 < ∏ k, ww (x k) := by simp only [ww, gau_ev]; positivity
    have := ww_c
    --> this : Continuous ww
    have q := Dec.of_cs (f := fun x => ψ x*(ψ x/∏ k, ww (x k))) (d.1.mul (d.1.div (by fun_prop) fun x => (p x).ne')) cs.mul_right
    --> q : Dec fun x => ψ x * (ψ x / ∏ k, ww (x k))
    refine (BM.imul ⟨q.1.measurable, q.bd⟩ (HI.p1 (fun _ => ww_hi) i (Vn_hi nu fun A => .of (dw.s1 A))).1).congr (.of_forall fun x => ?_)
    --> x : Cf N
    --> ⊢ (fun x => ψ x * (ψ x / ∏ k, ww (x k)) * (Vn nu (x i) * ww (x i) * ∏ k ∈ {i}ᶜ, ww (x k))) x = (fun x => Vn nu (x i) * ψ x ^ 2) x
    have e := prod_mul_prod_compl {i} fun k => ww (x k); rw [prod_singleton] at e
    --> e : ww (x i) * ∏ i ∈ {i}ᶜ, ww (x i) = ∏ i, ww (x i)
    dsimp only; rw [mul_assoc (Vn _ _), e]; have := p x; /-> this : 0 < ∏ k, ww (x k)  ⊢ ψ x * (ψ x / ∏ k, ww (x k)) * (Vn nu (x i) * ∏ i, ww (x i)) = Vn nu (x i) * ψ x ^ 2 -/ field_simp
  have I i := HI.of ((((((Dec.sum univ fun k => (dp i k).sq).int |> HI.of).mul (1/2)).sub (.of (iV i))).add (.of ((dV.bm.cmp (fun x : Cf N => x i) (by fun_prop)).imul n.1))).add (n.mul c)).1
  --> I : ∀ (i : Fin N), HI (fun x => 1 / 2 * ∑ i_1, pd ψ i i_1 x ^ 2 - Vn nu (x i) * ψ x ^ 2 + V (x i) * ψ x ^ 2 + c * ψ x ^ 2) (∫ (x : Cf N), 1 / 2 * ∑ i_1, pd ψ i i_1 x ^ 2 - Vn nu (x i) * ψ x ^ 2 + V (x i) * ψ x ^ 2 + c * ψ x ^ 2)
  have k := (NN.sum univ fun i _ => ((I i).sub ((slot1 i).key ww_hi (I i))).nn (by simp)).add
    (h2 (univ.filter (·.val < up)) d (fun i a j b e => al i j e (by simp_all)) (fun i a j b e => al i j e (by simp at a b; /-> h1 : ∀ (x : Cf N), (∀ (i j : Fin N), i ≠ j → x i ≠ x j) → ∑ i, V (x i) + Y x - a✝ ≤ PS fun i j => 1 / ‖x i - x j‖;  h2 : ∀ (s : Finset (Fin N)), Dec ψ → Anti s ψ → Anti sᶜ ψ → NN fun x => (Y x + b✝) * ψ x ^ 2 - d1 ψ univ Φ x;  i j : Fin N;  e : i ≠ j;  a : up ≤ ↑i;  b : up ≤ ↑j  ⊢ ↑i < up ↔ ↑j < up -/ omega)))
  --> k : NN fun x => ∑ i, (1 / 2 * ∑ i_1, pd ψ i i_1 x ^ 2 - Vn nu (x i) * ψ x ^ 2 + V (x i) * ψ x ^ 2 + c * ψ x ^ 2 - ww (x i) * ∫ (y : Space), 1 / 2 * ∑ i_1, pd ψ i i_1 (Function.update x i y) ^ 2 - Vn nu (Function.update x i y i) * ψ (Function.update x i y) ^ 2 + V (Function.update x i y i) * ψ (Function.update x i y) ^ 2 + c * ψ (Function.update x i y) ^ 2) + ((Y x + b) * ψ x ^ 2 - d1 ψ univ Φ x)
  have E : Integrable (en nu ψ) := ((((HI.sm univ fun i => (((Dec.sum univ fun k => (dp i k).sq).int |> HI.of).mul (1/2)).sub (.of (iV i))).add (HI.sm univ fun i => HI.sm (Iio i) fun j => .of (rep_int d.1 cs i j))).add (n.mul (nuclearRepulsion nu))).to
    (fun x => by simp only [en, coulomb, Vn, sum_sub_distrib, ← sum_mul, ← mul_sum]; ring) rfl).1
  have := (k.mona (ae_dist.mono fun x hx => ?_)).le ((HI.of E).sub (n.mul (nuclearRepulsion nu-a-b-N*c)))
  --> this : 0 ≤ (∫ (x : Cf N), en nu ψ x) - (nuclearRepulsion nu - a - b - ↑N * c) * 1
  · rw [en_eq]; /-> ⊢ nuclearRepulsion nu - a - b - ↑N * c ≤ ∫ (x : Cf N), en nu ψ x -/ linarith
  --> x : Cf N;  hx : ∀ (i j : Fin N), i ≠ j → x i ≠ x j  ⊢ (long)
  have q := mul_le_mul_of_nonneg_right (h1 x hx) (sq_nonneg (ψ x))
  --> q : (∑ i, V (x i) + Y x - a) * ψ x ^ 2 ≤ (PS fun i j => 1 / ‖x i - x j‖) * ψ x ^ 2  ⊢ (long)
  have r := sum_nonneg (s := univ) fun i _ => mul_nonneg (ww_nn (x i)) (h3 _ (fun k u => pd ψ i k (Function.update x i u)) ⟨d.u1 i x, fun k => (dp i k).u1 i x, fun k => pd_hd cd i k x⟩)
  --> r : 0 ≤ ∑ i, ww (x i) * (((((1 / 2 * ∫ (x_1 : Space), ∑ k, pd ψ i k (Function.update x i x_1) ^ 2) - ∫ (x_1 : Space), Vn nu x_1 * ψ (Function.update x i x_1) ^ 2) + ∫ (x_1 : Space), V x_1 * ψ (Function.update x i x_1) ^ 2) + c * ∫ (x_1 : Space), ψ (Function.update x i x_1) ^ 2) + Φ fun u => ψ (Function.update x i u))
  --> ⊢ (long)
  have e i := ((((((Dec.sum univ fun k => ((dp i k).u1 i x).sq).int |> HI.of).mul (1/2)).sub (.of (Vn_hi nu fun A => .of ((d.u1 i x).sq.s1 A)).1)).add (.of (dV.mul (d.u1 i x).sq.tm).int)).add ((HI.of (d.u1 i x).sq.int).mul c)).2
  simp only [← e] at r; simp only [mul_add, sum_add_distrib] at r
  --> r : 0 ≤ (∑ x_1, ww (x x_1) * ∫ (x_2 : Space), 1 / 2 * ∑ i, pd ψ x_1 i (Function.update x x_1 x_2) ^ 2 - Vn nu x_2 * ψ (Function.update x x_1 x_2) ^ 2 + V x_2 * ψ (Function.update x x_1 x_2) ^ 2 + c * ψ (Function.update x x_1 x_2) ^ 2) + ∑ x_1, ww (x x_1) * Φ fun u => ψ (Function.update x x_1 u)
  --> ⊢ (long)
  simp only [Function.update_self, d1, en, coulomb, sum_add_distrib, sum_sub_distrib, sum_const, card_univ, Fintype.card_fin, nsmul_eq_mul]
  simp only [PS, ← sum_mul, ← mul_sum, Vn] at q r ⊢; /-> r : 0 ≤ (∑ x_1, ww (x x_1) * ∫ (x_2 : Space), … - (List.map (fun n => n.1 / ‖x_2 - n.2‖) nu).sum * ψ (Function.update x x_1 x_2) ^ 2 + … + …) + …;  q : (∑ i, V (x i) + Y x - a) * ψ x ^ 2 ≤ (∑ x_1, ∑ x_2 < x_1, 1 / ‖x x_1 - x x_2‖) * ψ x ^ 2  ⊢ (long) -/ linarith
lemma pauli2 {ψ : Cf N → ℝ} (d : Dec ψ) {s} (a : Anti s ψ) (b : Anti sᶜ ψ) {g : Space → ℝ} (c : Dec g) :
    NN fun x => 2*(∫ u, g u^2) * ψ x^2 - d1 ψ univ (fun χ => (∫ u, g u * χ u)^2) x :=
  ((pauli d.l2n a c.l2).add (pauli d.l2n b c.l2)).mono fun x => by unfold d1; rw [← sum_add_sum_compl s]; linarith
end
open MeasureTheory Finset Real
set_option maxHeartbeats 1000000
namespace Numerics
lemma pos_pos (x) : 0 < pos x := by unfold pos; split_ifs; exacts [‹_›, one_pos]
def cen (a : ℕ) : Ga := ⟨1,0,CX a,CY a,CZ a⟩
def rm (a n : ℕ) (c e : ℕ → ℝ) : Mix := ⟨n, fun k => ⟨c k, pos (e k), CX a, CY a, CZ a⟩⟩
lemma rmP {a n c e} : (rm a n c e).Pos := fun _ => pos_pos _
lemma rmA {a n c e} : (rm a n c e).At (cen a) := fun _ => ⟨rfl,rfl,rfl⟩
def bb (s : ℕ) := pos (lb s)
def wt (s : ℕ) := pos (lw s)
def dm (s a : ℕ) := rm a 6 (dc s a) (da s a)
def tm (s a : ℕ) := rm a 5 (tc s a) (ta s a)
def th (a s : ℕ) := rm a 5 (hc a s) (ha a s)
def cm (a s : ℕ) := rm a 5 (cc a s) (ca a s)
def um (a : ℕ) := rm a (nv a) (vc a) (va a)
def sl (a s : ℕ) := (um a).sel (lay a) s
def VA (a : ℕ) := (Mix.flat 12 11 fun s => (pot (dm s a) (tm s a) (bb s)).sm (wt s)).add ((Mix.flat 6 30 fun s => (pot ((th a s).mul (cm a s)) (th a s) (bb (12+s))).sm (wt (12+s))).sm (if a < 3 then 1 else 0))
def UA (a : ℕ) := rm a NU (fun m => if uA m = a then uc m else 0) ua
def DM (s : ℕ) := Mix.flat 7 6 (dm s)
def TM (s : ℕ) := Mix.flat 7 5 (tm s)
def EX (s : ℕ) := if s < 6 then o2 s 22 0 0 0 10000 else o2 (s-6+6) 22 0 0 0 10000
lemma EX_eq (s) : EX s = o2 s 22 0 0 0 10000 := by unfold EX; split_ifs; rfl; /-> h✝ : ¬s < 6  ⊢ o2 (s - 6 + 6) 22 0 0 0 10000 = o2 s 22 0 0 0 10000 -/ rw [Nat.sub_add_cancel (by omega)]
def cA := (∑ s ∈ range 12, wt s*(((DM s).nn+EX s)/2+28*(1/10000*vol (bb s)+fl s/2*vol (bb s+bb s)))) + (∑ a ∈ range 3, ∑ s ∈ range 6, wt (12+s)*(1/2*((th a s).mul (cm a s)).ip (cm a s))) + 378*(1/500000)
def UU : Mix := ⟨NU, fun m => ⟨uc m, pos (ua m), CX (uA m), CY (uA m), CZ (uA m)⟩⟩
def ph (i : ℕ) : Ga := {Ga.ite (NT ≤ i ∧ i < NT+NU) (UU.g (i-NT)) ⟨1, pos (Numerics.pq i 0), Numerics.pq i 1, Numerics.pq i 2, Numerics.pq i 3⟩ with c := 1}
lemma phP (i) : 0 < (ph i).a := by simp only [ph, Ga.ite]; /-> ⊢ 0 < if NT ≤ i ∧ i < NT + NU then (UU.g (i - NT)).a else pos (pq i 0) -/ split_ifs <;> exact pos_pos _
def DD : Sp := ⟨gn, gi, gc⟩
def GM := DD.mix ph
def vk (a : ℕ) := Ker.of (um a) (fun k => bb (12+lay a k)) (fun k => wt (12+lay a k))
def orb (a i : ℕ) : Mix := ⟨ml a, (GM (oi a+i)).g⟩
def PQa (a : ℕ) := PQ (vk a) (no a) (ml a) (orb a) (fun i => rm a NF (Tc a i) (Ta a)) (fun i => GM (oi a+no a+i)) (fun i j => LL a i j+LL a j i) (fun i j => pos (BB a i j)) (AA a) (ZZ a) (EE a) (ep a)
def HH : Op := ⟨e0, 1/2-4*∑ a ∈ range 7, qq a, UU, ⟨4, fun i => ⟨oc i, |oq i 0|, oq i 1, oq i 2, oq i 3⟩⟩, kp⟩
def WM := (Mix.mk NP fun k => (ph (gi k 0)).sm (pw k)).sm (-1)
def MM := Mix.mk NP fun k => (ph (gi k 0)).sm (2*HH.t*pw k*(ph (gi k 0)).a - if k < NU then uc k else 0)
def se (o i k : ℕ) : ℝ := if k = o+i then 1 else 0
def GG (a c : ℕ) := DD.ap a fun i => DD.ap c fun j => (Op.pr ph i j).tot
def cB := (∑ a ∈ range 3, ∑ r ∈ range (no a), ∑ s ∈ range (no a), ZZ a r s) + ∑ r ∈ range NV, 2*bil NK NK GG (VV r) (VV r)
def cC := e0 + (∑ a ∈ range 7, kk a) + ∑ a ∈ range 3, 2*∑ i ∈ range (no a), ep a i
def hg (i : ℕ) : Ga := ⟨1, pos (hq i 0), hq i 1, hq i 2, hq i 3⟩
def S14 (i j : ℕ) := bil NH NH (fun a c => ((hg a).mul (hg c)).tot) (hC i) (hC j)
def Co (i a : ℕ) := ∑ j ∈ range 14, gu i j/√(bil 14 14 S14 (gu i) (gu i))*hC j a
def Pm (a c : ℕ) := ∑ i ∈ range 14, Co i a*Co i c
def RA (m : Mix) (k p q : ℝ) (R : ℕ → ℝ → ℝ → ℕ) := RTail m k p q R 22 (1/100000000000000) 100000000 ∧ RZero m k p q (1/100000000000000)
end Numerics
open MeasureTheory Finset Real
set_option maxRecDepth 10000
set_option maxHeartbeats 400000
namespace Numerics
lemma RrC  : RRec ⟨18, fun s => ⟨-(wt s*vol (bb s+bb s)), bb s*bb s/(bb s+bb s),0,0,0⟩⟩ (1/500000) 1 0 (rC ) := fun n u t => rC.eq_def  n u t
lemma Rr1 (a s : ℕ) : RRec ((th a s).sh (sh a s)) 0 0 0 (r1 a s) := fun n u t => r1.eq_def a s n u t
lemma Rr2 (a s : ℕ) : RRec ((sl a s).sh (sv a s)) 0 0 0 (r2 a s) := fun n u t => r2.eq_def a s n u t
lemma Rr3 (a s : ℕ) : RRec (((th a s).add (sl a s)).sm (-1)) (top a s) 0 0 (r3 a s) := fun n u t => r3.eq_def a s n u t
lemma Rr4 (a s : ℕ) : RRec (((th a s).add (sl a s)).sm (-1)) (tl a s) 0 0 (r4 a s) := fun n u t => r4.eq_def a s n u t
lemma RrV (a : ℕ) : RRec ((VA a).add (UA a)) (kk a) (-ZN a) (qq a) (rV a) := fun n u t => rV.eq_def a n u t
lemma Ro1 (s : ℕ) (a b : Af) : ORec (exl (1/10000) (fl s) a b) (tol s/100) (o1 s a.l a.a a.b a.c b.l b.a b.b b.c) := fun n x y z h => o1.eq_def s a.l a.a a.b a.c b.l b.a b.b b.c n x y z h
noncomputable def O1 (s : ℕ) (a b : Af) := o1 s a.l a.a a.b a.c b.l b.a b.b b.c
lemma Ro2 (s : ℕ) : ORec (fun x y z h => O1 s (raf (fun a => (dm s a).sm (-1)) cen x y z h) (raf (tm s) cen x y z h) 2 x y z h) (tol s) (o2 s) := fun n x y z h => o2.eq_def s n x y z h
lemma Ro3 : ORec (fun x y z h => if 0 < 1+WM.clo (|rr ·|) x y z h then 0 else 1000000) 0 o3 := fun n x y z h => o3.eq_def n x y z h
lemma Ro4 : ORec (fun x y z h => if 0 < (HH.O.af x y z h).lo x y z h ∧ 1 < (HH.O.af x y z h).lo x y z h*(e0+MM.clo (fun i => |rr (NP+i)|) x y z h) then 0 else 1000000) 0 o4 := fun n x y z h => o4.eq_def n x y z h
lemma Rgu (i a : ℕ) : gu i a = (if i = a then 1 else 0) - ∑ j ∈ range i, (∑ c ∈ range 14, S14 i c * gu j c) / bil 14 14 S14 (gu j) (gu j) * gu j a := gu.eq_def i a
lemma FrC (F : Facts) : RA ⟨18, fun s => ⟨-(wt s*vol (bb s+bb s)), bb s*bb s/(bb s+bb s),0,0,0⟩⟩ (1/500000) 1 0 (rC ) := F.1
lemma Fr1 (F : Facts) : ∀ a < 3, ∀ s < 6, RA ((th a s).sh (sh a s)) 0 0 0 (r1 a s) := F.2.1
lemma Fr2 (F : Facts) : ∀ a < 3, ∀ s < 6, RA ((sl a s).sh (sv a s)) 0 0 0 (r2 a s) := F.2.2.1
lemma Fr3 (F : Facts) : ∀ a < 3, ∀ s < 6, RA (((th a s).add (sl a s)).sm (-1)) (top a s) 0 0 (r3 a s) := F.2.2.2.1
lemma Fr4 (F : Facts) : ∀ a < 3, ∀ s < 6, RTail (((th a s).add (sl a s)).sm (-1)) (tl a s) 0 0 (r4 a s) 22 (RR a^2) 100000000 := F.2.2.2.2.1
lemma Fenv (F : Facts) : ∀ a < 3, 0 ≤ RR a ∧ (∀ c < 3, a = c ∨ RR a+RR c ≤ √((cen a).d2 (cen c))) ∧ (∀ s < 6, (∑ c ∈ range 3, if a = c then top c s else tl c s) ≤ 1) ∧ ∀ k < nv a, lay a k < 6 := F.2.2.2.2.2.1
lemma FrV (F : Facts) : ∀ a < 7, RA ((VA a).add (UA a)) (kk a) (-ZN a) (qq a) (rV a) := F.2.2.2.2.2.2.1
lemma FuA (F : Facts) : ∀ m < NU, uA m < 7 := F.2.2.2.2.2.2.2.1
lemma Flow (F : Facts) : ∀ s < 12, (0:ℝ) ≤ 10000 ∧ EX s < 1000000 ∧ 0 < fl s+(TM s).far 10000 ∧ 0 ≤ 1/10000+((DM s).sm (-1)).far 10000 := F.2.2.2.2.2.2.2.2.1
lemma Fpq0 (F : Facts) : PQa 0 := F.2.2.2.2.2.2.2.2.2.1
lemma Fpq1 (F : Facts) : PQa 1 := F.2.2.2.2.2.2.2.2.2.2.1
lemma Fpq2 (F : Facts) : PQa 2 := F.2.2.2.2.2.2.2.2.2.2.2.1
lemma Fidx (F : Facts) : ∀ a < 3, oi a+no a+no a ≤ NK ∧ ∀ i < no a, gn (oi a+i) = ml a := F.2.2.2.2.2.2.2.2.2.2.2.2.1
lemma Fpoi (F : Facts) : 0 ≤ HH.t ∧ NP ≤ NK ∧ ∀ k < NP, 0 ≤ pw k ∧ gn k = 1 ∧ gc k 0 = 1 := F.2.2.2.2.2.2.2.2.2.2.2.2.2.1
lemma Ffar (F : Facts) : NU ≤ NP ∧ (∀ k < NU, gi k 0 = NT+k) ∧ 0 < 1+WM.far 10000 ∧ 0 < HH.O.far 10000 ∧ 1 < HH.O.far 10000*(e0+MM.far 10000) := F.2.2.2.2.2.2.2.2.2.2.2.2.2.2.1
lemma Fo3 (F : Facts) : (0:ℝ) ≤ 10000 ∧ o3 36 0 0 0 10000 < 1000000 := F.2.2.2.2.2.2.2.2.2.2.2.2.2.2.2.1
lemma Fo4 (F : Facts) : (0:ℝ) ≤ 10000 ∧ o4 36 0 0 0 10000 < 1000000 := F.2.2.2.2.2.2.2.2.2.2.2.2.2.2.2.2.1
lemma Fgs (F : Facts) : ∀ i < 14, 0 < bil 14 14 S14 (gu i) (gu i) := F.2.2.2.2.2.2.2.2.2.2.2.2.2.2.2.2.2.1
lemma Fup (F : Facts) : (∑ a ∈ range NH, ∑ b ∈ range NH, Pm a b*(hg a).kin (hg b)) - 2*(∑ a ∈ range NH, ∑ b ∈ range NH, Pm a b*∑ z ∈ range 7, ZN z*((hg a).mul (hg b)).cou (CX z) (CY z) (CZ z)) + e2 NH hg Pm + EN < -352.4564 := F.2.2.2.2.2.2.2.2.2.2.2.2.2.2.2.2.2.2.1
lemma Ffin (F : Facts) : -375.5972 ≤ EN-cA-cB-28*cC := F.2.2.2.2.2.2.2.2.2.2.2.2.2.2.2.2.2.2.2.1
lemma Fpsd (F : Facts) : psd NK fun k l => QM HH DD ph (|nu ·|) (fun k => 2*HH.t*pw k*(ph (DD.i k 0)).a/vol (ph (DD.i k 0)).a) NT NK NP CC RM k l + (∑ a ∈ range 3, (dsand (no a) (fun _ => 2) (se (oi a)) (se (oi a+no a)) k l + sand (no a) (no a) (AA a) (se (oi a)) (se (oi a)) k l)) + dsand NV (fun _ => 1) VV VV k l := F.2.2.2.2.2.2.2.2.2.2.2.2.2.2.2.2.2.2.2.2.1
end Numerics
open MeasureTheory Finset Real
set_option maxHeartbeats 1000000
namespace Numerics
lemma Vn_eq (x) : Vn nuclei x = ∑ a ∈ range 7, ZN a * (1/‖x-(cen a).ctr‖) := by
  simp [Vn, nuclei, sum_range_succ, ZN, cen, Ga.ctr, CX, CY, CZ, div_eq_mul_inv, add_assoc]
lemma nrm (p q : Space) : ‖p-q‖ = √(dd (p 0) (p 1) (p 2) (q 0) (q 1) (q 2)) := by rw [← nsq, sqrt_sq (norm_nonneg _)]
lemma EN_eq : nuclearRepulsion nuclei = EN := by
  simp only [nuclearRepulsion, nuclei, nrm]; simp [EN, sum_range_succ, ZN, CX, CY, CZ]; ring
lemma hUp (F : Facts) : ∃ φ, (molecule 28 14 nuclei).IsState φ ∧ (molecule 28 14 nuclei).energy φ < -352.4564 := by
  have p a : 0 < (hg a).a := pos_pos _
  have q a b : 0 < ((hg a).mul (hg b)).a := add_pos (p a) (p b)
  refine upper nuclei NH hg p Co Pm (fun _ _ => rfl) (fun i j a b => ?_) (fun a b => ∑ z ∈ range 7, ZN z*((hg a).mul (hg b)).cou (CX z) (CY z) (CZ z)) (fun a b => ?_) ?_
  --> i j : ℕ;  a : i < 14;  b : j < 14
  --> ⊢ ∫ (x : Space), lin NH (Co i) (fun a => (hg a).ev) x * lin NH (Co j) (fun a => (hg a).ev) x = if i = j then 1 else 0
  · have := gs 14 (fun i => lin NH (hC i) fun a => (hg a).ev) S14 gu (fun i j => HI.bil1 _ _ (fun a => (hg a).ev) (fun a => (hg a).ev) _ _ fun a b => (Ga.hi (q a b)).to (Ga.ev_mul (q a b)) rfl) Rgu (Fgs F) i j a b
    --> this : ∫ (x : Space), lin 14 (fun a => gu i a / √(bil 14 14 S14 (gu i) (gu i))) (fun i => lin NH (hC i) fun a => (hg a).ev) x * lin 14 (fun a => gu j a / √(bil 14 14 S14 (gu j) (gu j))) (fun i => lin NH (hC i) fun a => (hg a).ev) x = if i = j then 1 else 0
    rw [lin_lin, lin_lin] at this; /-> this : ∫ (x : Space), lin NH (fun a => ∑ i_1 ∈ range 14, gu i i_1 / √(bil 14 14 S14 (gu i) (gu i)) * hC i_1 a) (fun a => (hg a).ev) x * lin NH (fun a => ∑ i ∈ range 14, gu j i / √(bil 14 14 S14 (gu j) (gu j)) * hC i a) (fun a => (hg a).ev) x = if i = j then 1 else 0 -/ exact this
  --> a b : ℕ
  --> ⊢ HI (fun x => Vn nuclei x * ((hg a).mul (hg b)).ev x) (∑ z ∈ range 7, ZN z * ((hg a).mul (hg b)).cou (CX z) (CY z) (CZ z))
  · simp only [Vn_eq]; /-> ⊢ HI (fun x => (∑ a ∈ range 7, ZN a * (1 / ‖x - (cen a).ctr‖)) * ((hg a).mul (hg b)).ev x) … -/ exact HI.lin _ ZN (fun z x => 1/‖x-(cen z).ctr‖) _ fun z => Ga.hcou (q a b) (cen z).ctr
  --> ⊢ (∑ a ∈ range NH, ∑ b ∈ range NH, Pm a b * (hg a).kin (hg b) - 2 * ∑ a ∈ range NH, ∑ b ∈ range NH, Pm a b * ∑ z ∈ range 7, ZN z * ((hg a).mul (hg b)).cou (CX z) (CY z) (CZ z) + tri NH fun a b => tri NH fun c d => (2 * Pm a b * Pm c d - (Pm a c * Pm b d + Pm a d * Pm b c) / 2) * ((hg a).mul (hg b)).eri ((hg c).mul (hg d))) + nuclearRepulsion nuclei < -352.4564
  rw [e2_eq NH p fun a b => by simp only [Pm, mul_comm], EN_eq]; /-> ⊢ … + e2 NH hg Pm + EN < -352.4564 -/ exact Fup F
lemma aeC : ∀ᵐ z : Space, ∀ a, 0 < (cen a).r2 z := ae_all_iff.2 fun a => (ae_ne (cen a).ctr).mono fun z h => by rw [Ga.r2_eq]; /-> ⊢ 0 < ‖z - (cen a).ctr‖ ^ 2 -/ exact pow_pos (norm_pos_iff.2 (sub_ne_zero.2 h)) _
lemma slA (a s) : (sl a s).At (cen a) := fun _ => ⟨rfl,rfl,rfl⟩
lemma thA (a s) : (th a s).At (cen a) := rmA
lemma hEnv (F : Facts) : ∀ᵐ z, ∀ s < 6, (∀ a < 3, 0 ≤ (th a s).ev z) ∧ ∑ a ∈ range 3, ((th a s).ev z+(sl a s).ev z) ≤ 1 := aeC.mono fun z h s l => by
  --> ⊢ (∀ a < 3, 0 ≤ (th a s).ev z) ∧ ∑ a ∈ range 3, ((th a s).ev z + (sl a s).ev z) ≤ 1
  refine ⟨fun a m => ?_, ?_⟩
  --> a : ℕ;  m : a < 3  ⊢ 0 ≤ (th a s).ev z
  · rw [(thA a s).ev]; /-> ⊢ 0 ≤ (th a s).rev ((cen a).r2 z) -/ exact Mix.sh_nn (s := sh a s) (by simpa using rad0 (Rr1 a s) (Fr1 F a m s l) _ (h a))
  --> ⊢ ∑ a ∈ range 3, ((th a s).ev z + (sl a s).ev z) ≤ 1
  have e a : (((th a s).add (sl a s)).sm (-1)).rev ((cen a).r2 z) = -1*((th a s).ev z+(sl a s).ev z) := by
    rw [← Mix.At.ev (m := Mix.sm _ _) (by exact (thA a s).add (slA a s)), Mix.ev_sm, Mix.ev_add]
  obtain ⟨a, m, k⟩ : ∃ a < 3, ∀ c < 3, a ≠ c → RR c ≤ ‖z-(cen c).ctr‖ := by
    by_cases w : ∀ c < 3, RR c ≤ ‖z-(cen c).ctr‖
    --> w : ∀ c < 3, RR c ≤ ‖z - (cen c).ctr‖
    · exact ⟨0, by simp, fun c m _ => w c m⟩
    --> w : ¬∀ c < 3, RR c ≤ ‖z - (cen c).ctr‖
    push Not at w; obtain ⟨a, m, w⟩ := w
    --> a : ℕ;  m : a < 3;  w : ‖z - (cen a).ctr‖ < RR a
    refine ⟨a, m, fun c k n => ?_⟩
    --> c : ℕ;  k : c < 3;  n : a ≠ c
    have : RR a+RR c ≤ ‖(cen a).ctr-(cen c).ctr‖ := by rw [nrm]; /-> ⊢ RR a + RR c ≤ √(dd ((cen a).ctr.ofLp 0) ((cen a).ctr.ofLp 1) ((cen a).ctr.ofLp 2) ((cen c).ctr.ofLp 0) ((cen c).ctr.ofLp 1) ((cen c).ctr.ofLp 2)) -/ exact ((Fenv F a m).2.1 c k).resolve_left n
    linarith [norm_sub_le_norm_sub_add_norm_sub (cen a).ctr z (cen c).ctr, norm_sub_rev z (cen a).ctr]
  refine le_trans (sum_le_sum fun c n => ?_) ((Fenv F a m).2.2.1 s l)
  --> c : ℕ;  n : c ∈ range 3  ⊢ (th c s).ev z + (sl c s).ev z ≤ if a = c then top c s else tl c s
  rw [mem_range] at n; split_ifs with w
  --> n : c < 3;  w : a = c  ⊢ (th c s).ev z + (sl c s).ev z ≤ top c s
  · have := rad0 (Rr3 c s) (Fr3 F c n s l) _ (h c); simp only [e, zero_div] at this; /-> this : 0 ≤ top c s + 0 + 0 + -1 * ((th c s).ev z + (sl c s).ev z) -/ linarith
  --> n : c < 3;  w : ¬a = c  ⊢ (th c s).ev z + (sl c s).ev z ≤ tl c s
  · have := rad1 (Rr4 c s) (Fr4 F c n s l) ((cen c).r2 z) (by rw [Ga.r2_eq]; /-> ⊢ RR c ^ 2 ≤ ‖z - (cen c).ctr‖ ^ 2 -/ exact pow_le_pow_left₀ (Fenv F c n).1 (k c n w) _)
    --> this : 0 ≤ tl c s + 0 / √((cen c).r2 z) + 0 / (cen c).r2 z + (((th c s).add (sl c s)).sm (-1)).rev ((cen c).r2 z)
    simp only [e, zero_div] at this; /-> this : 0 ≤ tl c s + 0 + 0 + -1 * ((th c s).ev z + (sl c s).ev z) -/ linarith
lemma vk_nn (F : Facts) (a) (m : a < 3) (u) : 0 ≤ (vk a).ev u :=
  HI.zero.lea (sel_hi (t := um a) rmP (b := fun s => bb (12+s)) (fun s => wt (12+s)) (fun _ => pos_pos _) (Fenv F a m).2.2.2 u.1 u.2) (aeC.mono fun z h => sum_nonneg fun s l => by
    --> ⊢ 0 ≤ wt (12 + s) * ((um a).sel (lay a) s).ev z * ((gau (bb (12 + s)) u.1).ev z * (gau (bb (12 + s)) u.2).ev z)
    refine mul_nonneg (mul_nonneg (pos_pos _).le (show 0 ≤ (sl a s).ev z from ?_)) (by simp only [gau_ev]; /-> ⊢ 0 ≤ rexp (-(bb (12 + s) * ‖z - u.1‖ ^ 2)) * rexp (-(bb (12 + s) * ‖z - u.2‖ ^ 2)) -/ positivity)
    --> ⊢ 0 ≤ (sl a s).ev z
    rw [(slA a s).ev]; /-> ⊢ 0 ≤ (sl a s).rev ((cen a).r2 z) -/ exact Mix.sh_nn (s := sv a s) (by simpa using rad0 (Rr2 a s) (Fr2 F a m s (mem_range.1 l)) _ (h a)))
def VT (x : Space) := ∑ a ∈ range 7, (VA a).ev x
lemma VAP (a) : (VA a).Pos := by
  have p {d t : Mix} (a : d.Pos) (b : t.Pos) (s) : (pot d t (bb s)).Pos := Mix.Pos.add (fun i => Ga.cv_pos (a i) (pos_pos _)) fun i => Ga.cv_pos (b i) (add_pos (pos_pos _) (pos_pos _))
  exact Mix.Pos.add (fun i => p (d := dm (i/11) a) (t := tm (i/11) a) rmP rmP (i/11) (i%11)) fun i => p (d := (th a (i/30)).mul (cm a (i/30))) (t := th a (i/30)) (rmP.mul rmP) rmP (12+i/30) (i%30)
lemma VAA (a) : (VA a).At (cen a) := by
  have p {d t : Mix} (h : d.At (cen a)) (k : t.At (cen a)) (s) : (pot d t (bb s)).At (cen a) := Mix.At.add (m := d.cv _) (k := (t.cv _).sm _) h k
  exact Mix.At.add (fun i => p (d := dm (i/11) a) (t := tm (i/11) a) rmA rmA (i/11) (i%11)) fun i => p (d := (th a (i/30)).mul (cm a (i/30))) (t := th a (i/30)) (rmA.mul rmA rmP rmP) rmA (12+i/30) (i%30)
lemma hEE (F : Facts) (x : Cf 28) (h : ∀ i j, i ≠ j → x i ≠ x j) : ∑ i, VT (x i) + (∑ a ∈ range 3, PS fun i j => (vk a).ev (x i,x j)) - cA ≤ PS fun i j => 1/‖x i-x j‖ := by
  have hi := high_layer x 6 3 th cm um lay (fun s => bb (12+s)) (fun s => wt (12+s)) (fun _ _ => rmP) (fun _ _ => rmP) (fun _ => rmP) (fun _ => pos_pos _) (fun _ => pos_pos _) (fun a m => (Fenv F a m).2.2.2) (hEnv F)
  --> hi : ∑ A ∈ range 3, (∑ s ∈ range 6, wt (12 + s) * (∑ i, (pot ((th A s).mul (cm A s)) (th A s) (bb (12 + s))).ev (x i) - 1 / 2 * ((th A s).mul (cm A s)).ip (cm A s)) + PS fun i j => (Ker.of (um A) (fun k => bb (12 + lay A k)) fun k => wt (12 + lay A k)).ev (x i, x j)) ≤ ∑ s ∈ range 6, wt (12 + s) * PV x (bb (12 + s))
  have pd s : (DM s).Pos := fun _ => pos_pos _
  have pt s : (TM s).Pos := fun _ => pos_pos _
  have lo := sum_le_sum (s := range 12) fun s m => mul_le_mul_of_nonneg_left (a := wt s) (low_layer x (pd s) (pt s) (b := bb s) (v := EX s) (pos_pos _) (δ := 1/10000) (by norm_num) (by have fl := Flow F s (mem_range.1 m); rw [EX_eq] at fl ⊢; exact low_cov (pd s) (pt s) (R1 := O1 s) (A1 := raf (fun a => (dm s a).sm (-1)) cen) (A2 := raf (tm s) cen) (raf_le (m := fun a => (dm s a).sm (-1)) 6 (fun _ => rfl) (fun _ _ => pos_pos _) (fun _ _ => ⟨rfl,rfl,rfl⟩)) (raf_le (m := tm s) 5 (fun _ => rfl) (fun _ => rmP) (fun _ => rmA)) (Ro1 s) (Ro2 s) fl)) (pos_pos _).le
  --> lo : ∑ i ∈ range 12, wt i * (∑ i_1, (pot (DM i) (TM i) (bb i)).ev (x i_1) - (((DM i).nn + EX i) / 2 + ↑28 * (1 / 10000 * vol (bb i) + fl i / 2 * vol (bb i + bb i)))) ≤ ∑ i ∈ range 12, wt i * PV x (bb i)
  have c : ∑ s ∈ range 18, wt s*PV x (bb s) ≤ PS (fun i j => 1/‖x i-x j‖) + PS fun _ _ : Fin 28 => 1/500000 := by
    simp only [PV, PS, mul_sum, ← sum_add_distrib]; rw [sum_comm]; refine sum_le_sum fun i _ => ?_; rw [sum_comm]; refine sum_le_sum fun j m => ?_
    --> i : Fin 28;  x✝ : i ∈ univ;  j : Fin 28;  m : j ∈ Iio i
    --> ⊢ ∑ x_1 ∈ range 18, wt x_1 * (vol (bb x_1 + bb x_1) * rexp (-(bb x_1 * bb x_1 / (bb x_1 + bb x_1) * ‖x i - x j‖ ^ 2))) ≤ 1 / ‖x i - x j‖ + 1 / 500000
    have := rad0 RrC (FrC F) (‖x i-x j‖^2) (pow_pos (norm_pos_iff.2 (sub_ne_zero.2 (h i j (mem_Iio.1 m).ne'))) _)
    --> this : 0 ≤ 1 / 500000 + 1 / √(‖x i - x j‖ ^ 2) + 0 / ‖x i - x j‖ ^ 2 + { n := 18, g := fun s => { c := -(wt s * vol (bb s + bb s)), a := bb s * bb s / (bb s + bb s), x := 0, y := 0, z := 0 } }.rev (‖x i - x j‖ ^ 2)
    simp only [Mix.rev, sqrt_sq (norm_nonneg _), zero_div, neg_mul, sum_neg_distrib, mul_assoc] at this; /-> this : 0 ≤ 1 / 500000 + 1 / ‖x i - x j‖ + 0 + -∑ x_1 ∈ range 18, wt x_1 * (vol (bb x_1 + bb x_1) * rexp (-(bb x_1 * bb x_1 / (bb x_1 + bb x_1) * ‖x i - x j‖ ^ 2))) -/ linarith
  --> c : ∑ s ∈ range 18, wt s * PV x (bb s) ≤ (PS fun i j => 1 / ‖x i - x j‖) + PS fun x x_1 => 1 / 500000
  have k : (PS fun _ _ : Fin 28 => 1/500000) = 378*(1/500000) := by
    simp only [PS, sum_const, Fin.card_Iio]; rw [← sum_range fun i => i • (1/500000:ℝ)]; /-> ⊢ ∑ i ∈ range 28, i • (1 / 500000) = 378 * (1 / 500000) -/ norm_num [sum_range_succ]
  --> k : (PS fun x x_1 => 1 / 500000) = 378 * (1 / 500000)
  have v p : VT p = ∑ s ∈ range 12, wt s*(pot (DM s) (TM s) (bb s)).ev p + ∑ a ∈ range 3, ∑ s ∈ range 6, wt (12+s)*(pot ((th a s).mul (cm a s)) (th a s) (bb (12+s))).ev p := by
    simp only [VT, VA, Mix.ev_add, Mix.ev_sm, sum_add_distrib]; refine congrArg₂ _ ?_ ?_
    --> ⊢ ∑ x ∈ range 7, (Mix.flat 12 11 fun s => (pot (dm s x) (tm s x) (bb s)).sm (wt s)).ev p = …
    · have e s := pot_flat 7 6 5 (dm s) (tm s) (fun _ => rfl) (fun _ => rfl)
      --> e : ∀ (s : ℕ) (b : ℝ) (p : Space), (pot (Mix.flat 7 6 (dm s)) (Mix.flat 7 5 (tm s)) b).ev p = ∑ i ∈ range 7, (pot (dm s i) (tm s i) b).ev p
      simp only [DM, TM, e, mul_sum]; rw [sum_comm]; refine sum_congr rfl fun a _ => ?_
      --> a : ℕ;  x✝ : a ∈ range 7
      --> ⊢ (Mix.flat 12 11 fun s => (pot (dm s a) (tm s a) (bb s)).sm (wt s)).ev p = ∑ x ∈ range 12, wt x * (pot (dm x a) (tm x a) (bb x)).ev p
      rw [Mix.ev_flat _ _ _ _ (by intro; rfl)]; /-> ⊢ ∑ i ∈ range 12, ((pot (dm i a) (tm i a) (bb i)).sm (wt i)).ev p = … -/ simp only [Mix.ev_sm]
    --> ⊢ ∑ x ∈ range 7, (if x < 3 then 1 else 0) * (Mix.flat 6 30 fun s => (pot ((th x s).mul (cm x s)) (th x s) (bb (12 + s))).sm (wt (12 + s))).ev p = …
    simp only [ite_mul, one_mul, zero_mul, ← sum_filter]; refine sum_congr (by decide) fun a _ => ?_
    --> a : ℕ;  x✝ : a ∈ range 3
    --> ⊢ (Mix.flat 6 30 fun s => ….sm (wt (12 + s))).ev p = ∑ s ∈ range 6, wt (12 + s) * (pot ((th a s).mul (cm a s)) (th a s) (bb (12 + s))).ev p
    rw [Mix.ev_flat _ _ _ _ (by intro; rfl)]; /-> ⊢ ∑ i ∈ range 6, ((pot ((th a i).mul (cm a i)) (th a i) (bb (12 + i))).sm (wt (12 + i))).ev p = … -/ simp only [Mix.ev_sm]
  rw [sum_range_add _ 12 6, k] at c
  --> c : ∑ x_1 ∈ range 12, wt x_1 * PV x (bb x_1) + ∑ x_1 ∈ range 6, wt (12 + x_1) * PV x (bb (12 + x_1)) ≤ (PS fun i j => 1 / ‖x i - x j‖) + 378 * (1 / 500000)
  simp only [v, sum_add_distrib, sum_comm (s := (univ : Finset (Fin 28))) (t := range _), ← mul_sum, cA, vk]
  simp only [mul_sub, sum_sub_distrib, sum_add_distrib, Nat.cast_ofNat] at hi lo
  --> hi : (∑ x_1 ∈ range 3, ∑ x_2 ∈ range 6, wt (12 + x_2) * ∑ i, (pot ((th x_1 x_2).mul (cm x_1 x_2)) (th x_1 x_2) (bb (12 + x_2))).ev (x i) - ∑ x ∈ range 3, ∑ x_1 ∈ range 6, wt (12 + x_1) * (1 / 2 * ((th x x_1).mul (cm x x_1)).ip (cm x x_1)) + ∑ x_1 ∈ range 3, PS fun i j => (Ker.of (um x_1) (fun k => bb (12 + lay x_1 k)) fun k => wt (12 + lay x_1 k)).ev (x i, x j)) ≤ …
  --> lo : ∑ x_1 ∈ range 12, wt x_1 * ∑ i, (pot (DM x_1) (TM x_1) (bb x_1)).ev (x i) - ∑ x ∈ range 12, wt x * (((DM x).nn + EX x) / 2 + 28 * (1 / 10000 * vol (bb x) + fl x / 2 * vol (bb x + bb x))) ≤ ∑ i ∈ range 12, wt i * PV x (bb i)
  --> ⊢ (long)
  linarith
def Ph (χ : Space → ℝ) := ∑ a ∈ range 3, pqF (no a) (orb a) (fun i => GM (oi a+no a+i)) (AA a) (ep a) χ + ∑ r ∈ range NV, (∫ u, lin NK (VV r) (fun k => (GM k).ev) u * χ u)^2
lemma GMP (k) : (GM k).Pos := fun _ => phP _
lemma hNN (F : Facts) {N} {ψ : Cf N → ℝ} (s) (d : Dec ψ) (h : Anti s ψ) (k : Anti sᶜ ψ) : NN fun x => ((∑ a ∈ range 3, PS fun i j => (vk a).ev (x i,x j))+cB)*ψ x^2 - d1 ψ univ Ph x := by
  have P a (m : a < 3) : PQa a := by interval_cases a; /-> m : 0 < 3  ⊢ PQa 0 -/ exacts [Fpq0 F, Fpq1 F, Fpq2 F]
  have a := NN.sum (range 3) fun a m => PQ.nn (P a (mem_range.1 m)) (Ker.of_pos (t := um a) rmP fun _ => pos_pos _) (vk_nn F a (mem_range.1 m)) (fun i => GMP (oi a+i)) (fun _ => rfl) (fun _ => rmP) (fun _ => GMP _) (fun _ _ => add_comm _ _) (fun _ _ => pos_pos _) d h k
  --> a : NN fun x => ∑ i ∈ range 3, (((PS fun i_1 j => (vk i).ev (x i_1, x j)) + ∑ r ∈ range (no i), ∑ s ∈ range (no i), ZZ i r s) * ψ x ^ 2 - d1 ψ univ (pqF (no i) (orb i) (fun i_1 => GM (oi i + no i + i_1)) (AA i) (ep i)) x)
  have b := NN.sum (range NV) fun r _ => pauli2 d h k (g := lin NK (VV r) fun k => (GM k).ev) (.sum _ fun k => .mul' (.const _) (GMP k).dec)
  --> b : NN fun x => ∑ i ∈ range NV, ((2 * ∫ (u : Space), lin NK (VV i) (fun k => (GM k).ev) u ^ 2) * ψ x ^ 2 - d1 ψ univ (fun χ => (∫ (u : Space), lin NK (VV i) (fun k => (GM k).ev) u * χ u) ^ 2) x)
  have g a c : HI (fun x => (GM a).ev x*(GM c).ev x) (GG a c) := DD.hi ph a _ fun i => (DD.hi ph c (ph i).ev fun j => (Ga.hi (g := Op.pr ph i j) (add_pos (phP _) (phP _))).to
    (fun x => by rw [Op.pr, Ga.ev_mul (add_pos (phP _) (phP _))]; rcases le_total i j with c | c <;> simp [c, mul_comm]) rfl).to (fun _ => mul_comm _ _) rfl
  have e r : ∫ u, lin NK (VV r) (fun k => (GM k).ev) u^2 = bil NK NK GG (VV r) (VV r) := by simp only [sq]; /-> ⊢ ∫ (u : Space), … * lin NK (VV r) (fun k => (GM k).ev) u = bil NK NK GG (VV r) (VV r) -/ exact (HI.bil1 _ _ _ _ _ _ g).2
  refine (a.add b).mono fun x => le_of_eq ?_
  --> x : Cf N
  --> ⊢ ∑ i ∈ range 3, (((PS fun i_1 j => (vk i).ev (x i_1, x j)) + ∑ r ∈ range (no i), ∑ s ∈ range (no i), ZZ i r s) * ψ x ^ 2 - d1 ψ univ (pqF (no i) (orb i) (fun i_1 => GM (oi i + no i + i_1)) (AA i) (ep i)) x) + ∑ i ∈ range NV, ((2 * ∫ (u : Space), lin NK (VV i) (fun k => (GM k).ev) u ^ 2) * ψ x ^ 2 - d1 ψ univ (fun χ => (∫ (u : Space), lin NK (VV i) (fun k => (GM k).ev) u * χ u) ^ 2) x) = …
  simp only [e, sum_sub_distrib, ← sum_mul, sum_add_distrib, cB]
  simp only [d1, Ph, mul_add, sum_add_distrib, sum_comm (s := range _) (t := (univ : Finset (Fin N))), ← mul_sum]; ring
lemma hOne (F : Facts) (f d) (n : Nice f d) : 0 ≤ 1/2*(∫ x, ∑ k, d k x^2) - (∫ x, Vn nuclei x*f x^2) + (∫ x, VT x*f x^2) + cC*(∫ x, f x^2) + Ph f := by
  obtain ⟨y, hy⟩ : ∃ y : ℕ → ℝ, ∀ k, ∫ x, (GM k).ev x*f x = y k := ⟨_, fun _ => rfl⟩
  obtain ⟨f1, f2, f3, f4⟩ := Ffar F
  --> f1 : NU ≤ NP;  f2 : ∀ k < NU, gi k 0 = NT + k;  f3 : 0 < 1 + WM.far 10000
  --> f4 : 0 < HH.O.far 10000 ∧ 1 < HH.O.far 10000 * (e0 + MM.far 10000)
  have pU : UU.Pos := fun _ => pos_pos _
  have pO i : 0 ≤ (HH.O.g i).a := abs_nonneg _
  have pW i : 0 ≤ (WM.g i).a := (phP _).le
  have pM i : 0 ≤ (MM.g i).a := (phP _).le
  have pr i := abs_nonneg (rr i)
  --> pr : ∀ (i : ℕ), 0 ≤ |rr i|
  have w := Ro3.all (G := fun p => 0 < 1+WM.ev p) (Fo3 F) (fun x y z h p a b => by linarith [Mix.clo_le pW pr b]) fun p b => by linarith [Mix.far_le pW (Fo3 F).1 b]
  --> w : ∀ (p : Space), 0 < 1 + WM.ev p
  have M {a b A B : ℝ} (h : 0 < a ∧ 1 < a*(e0+b)) (u : a ≤ A) (v : b ≤ B) : 0 < A ∧ 1 < A*(e0+B) := by
    clear * - h u v; obtain ⟨_,_⟩ := h; have : 0 < e0+b := by nlinarith
    --> left✝ : 0 < a;  right✝ : 1 < a * (e0 + b)
    exact ⟨by linarith, by nlinarith⟩
  have m := Ro4.all (G := fun p => 0 < HH.O.ev p ∧ 1 < HH.O.ev p*(e0+MM.ev p)) (Fo4 F) (fun x y z h p a b => M a (Mix.af_le pO b b) (Mix.clo_le pM (fun i => pr (NP+i)) b)) fun p b => M f4 (Mix.far_le pO (Fo3 F).1 b) (Mix.far_le pM (Fo3 F).1 b)
  --> m : ∀ (p : Space), 0 < HH.O.ev p ∧ 1 < HH.O.ev p * (e0 + MM.ev p)
  have me x : MM.ev x = ∑ k ∈ range NP, 2*HH.t*pw k*(ph (gi k 0)).a*(ph (gi k 0)).ev x - UU.ev x := by
    simp only [MM, Mix.ev, Ga.ev_sm, sub_mul, sum_sub_distrib, ite_mul, zero_mul, ← sum_filter]; congr 1
    --> ⊢ ∑ a ∈ range NP with a < NU, uc a * (ph (gi a 0)).ev x = ∑ i ∈ range UU.n, (UU.g i).ev x
    refine sum_congr (by ext k; simp [UU]; omega) fun k m => ?_
    --> k : ℕ;  m : k ∈ range UU.n  ⊢ uc k * (ph (gi k 0)).ev x = (UU.g k).ev x
    have m : k < NU := mem_range.1 m
    simp [f2 k m, ph, Ga.ite, m, UU, Ga.ev, Ga.r2]
  have g := goer HH DD ph (|nu ·|) pw NT NK NP CC RM pU pO phP (fun _ => rfl) (fun _ => abs_nonneg _) (Fpoi F)
    (fun x => by have := w x; simp only [WM, Mix.ev_sm] at this; simp only [Mix.ev, Ga.ev_sm, DD] at this ⊢; linarith) (fun x => by have := m x; rw [me] at this; exact this) n y hy
  --> g : bil NK NK (QM HH DD ph (fun x => |nu x|) (fun k => 2 * HH.t * pw k * (ph (DD.i k 0)).a / vol (ph (DD.i k 0)).a) NT NK NP CC RM) y y ≤ HH.form f d
  have p : 0 ≤ bil NK NK _ y y := Fpsd F y
  --> p : 0 ≤ bil NK NK (fun k l => QM HH DD ph (fun x => |nu x|) (fun k => 2 * HH.t * pw k * (ph (DD.i k 0)).a / vol (ph (DD.i k 0)).a) NT NK NP CC RM k l + ∑ a ∈ range 3, (dsand (no a) (fun x => 2) (se (oi a)) (se (oi a + no a)) k l + sand (no a) (no a) (AA a) (se (oi a)) (se (oi a)) k l) + dsand NV (fun x => 1) VV VV k l) y y
  simp only [bil_add, bil_sum, bil_sand, bil_dsand, one_mul] at p
  --> p : 0 ≤ bil NK NK (QM HH DD ph (fun x => |nu x|) … NT NK NP CC RM) y y + ∑ x ∈ range 3, (∑ i ∈ range (no x), 2 * (mv NK (se (oi x)) y i * mv NK (se (oi x + no x)) y i) + bil (no x) (no x) (AA x) (mv NK (se (oi x)) y) (mv NK (se (oi x)) y)) + ∑ x ∈ range NV, mv NK VV y x * mv NK VV y x
  have df := n.a; have dd := n.b; have dU := pU.dec
  --> df : Dec f;  dd : ∀ (k : Fin 3), Dec (d k);  dU : Dec UU.ev
  have e : Ph f = ∑ a ∈ range 3, (∑ i ∈ range (no a), 2*(mv NK (se (oi a)) y i*mv NK (se (oi a+no a)) y i) + bil (no a) (no a) (AA a) (mv NK (se (oi a)) y) (mv NK (se (oi a)) y)) - (∑ a ∈ range 3, 2*∑ i ∈ range (no a), ep a i)*(∫ x, f x^2) + ∑ r ∈ range NV, mv NK VV y r*mv NK VV y r := by
    rw [sum_mul, ← sum_sub_distrib]; refine congrArg₂ _ (sum_congr rfl fun a m => ?_) (sum_congr rfl fun r _ => ?_)
    --> a : ℕ;  m : a ∈ range 3
    --> ⊢ pqF (no a) (orb a) (fun i => GM (oi a + no a + i)) (AA a) (ep a) f = … + … - (2 * ∑ i ∈ range (no a), ep a i) * ∫ (x : Space), f x ^ 2
    · obtain ⟨i1, i2⟩ := Fidx F a (mem_range.1 m)
      --> i1 : oi a + no a + no a ≤ NK;  i2 : ∀ i < no a, gn (oi a + i) = ml a
      have s o i (h : o+i < NK) : mv NK (se o) y i = y (o+i) := by simp [mv, se, h]
      have o i (m : i ∈ range (no a)) : ∫ x, (orb a i).ev x*f x = mv NK (se (oi a)) y i := by
        rw [mem_range] at m; rw [s _ _ (by omega), ← hy, orb, ← i2 i m]; /-> m : i < no a  ⊢ ∫ (x : Space), { n := gn (oi a + i), g := (GM (oi a + i)).g }.ev x * f x = ∫ (x : Space), (GM (oi a + i)).ev x * f x -/ rfl
      refine congrArg (· - _) (congrArg₂ _ ?_ (sum_congr rfl fun i a => sum_congr rfl fun j b => by dsimp only; /-> m : a✝ ∈ range 3;  i1 : oi a✝ + no a✝ + no a✝ ≤ NK;  i2 : ∀ i < no a✝, gn (oi a✝ + i) = ml a✝;  o : ∀ i ∈ range (no a✝), ∫ (x : Space), (orb a✝ i).ev x * f x = mv NK (se (oi a✝)) y i;  i : ℕ;  a : i ∈ range (no a✝);  j : ℕ;  b : j ∈ range (no a✝)  ⊢ (∫ (x : Space), (orb a✝ i).ev x * f x) * AA a✝ i j * ∫ (x : Space), (orb a✝ j).ev x * f x = mv NK (se (oi a✝)) y i * AA a✝ i j * mv NK (se (oi a✝)) y j -/ rw [o i a, o j b]))
      --> ⊢ 2 * ∑ i ∈ range (no a), (∫ (x : Space), (orb a i).ev x * f x) * ∫ (x : Space), ((fun i => GM (oi a + no a + i)) i).ev x * f x = …
      rw [mul_sum]; /-> ⊢ ∑ i ∈ range (no a), 2 * (… * …) = … -/ exact sum_congr rfl fun i m => by rw [o i m, hy, s (oi a+no a) _ (by have := mem_range.1 m; /-> i : ℕ;  m : i ∈ range (no a);  this : i < no a  ⊢ oi a + no a + i < NK -/ omega)]
    --> r : ℕ;  x✝ : r ∈ range NV
    --> ⊢ (∫ (u : Space), lin NK (VV r) (fun k => (GM k).ev) u * f u) ^ 2 = mv NK VV y r * mv NK VV y r
    rw [← sq]; /-> ⊢ (∫ (u : Space), lin NK (VV r) (fun k => (GM k).ev) u * f u) ^ 2 = mv NK VV y r ^ 2 -/ exact congrArg (·^2) (HI.lin _ (VV r) (fun k => (GM k).ev) f fun k => ⟨((GMP k).dec.mul df.tm).int, hy k⟩).2
  have fo : HH.form f d = (1/2-4*∑ a ∈ range 7, qq a)*(∫ x, ∑ k, d k x^2) + (e0*(∫ x, f x^2) - ∫ x, UU.ev x*f x^2) :=
    ((((hi% fun x => ∑ k, d k x^2).mul _).add (((hi% fun x => f x^2).mul _).sub (hi% fun x => UU.ev x*f x^2))).to (fun x => by simp only [HH]; ring) rfl).2
  have ha : ∑ a ∈ range 7, qq a*∫ x, 1/‖x-(cen a).ctr‖^2*f x^2 ≤ (∑ a ∈ range 7, qq a)*(4*∫ x, ∑ k, d k x^2) := by
    rw [sum_mul]; /-> ⊢ … ≤ ∑ i ∈ range 7, qq i * (4 * ∫ (x : Space), ∑ k, d k x ^ 2) -/ exact sum_le_sum fun a m => mul_le_mul_of_nonneg_left (hardy n _) (FrV F a (mem_range.1 m)).1.2.1
  have dV : Dec VT := .sum _ fun a => (VAP a).dec
  have v := (HI.of (Vn_hi nuclei fun A => .of (df.sq.s1 A)).1).lea (((((hi% fun x => f x^2).mul (∑ a ∈ range 7, kk a)).add (hi% fun x => UU.ev x*f x^2)).add (hi% fun x => VT x*f x^2)).add
    (HI.lin (range 7) qq _ _ fun a => .of (df.sq.sing (cen a).ctr 2 (by simp)))) (aeC.mono fun x h => by
    --> x : Space;  h : ∀ (a : ℕ), 0 < (cen a).r2 x
    --> ⊢ Vn nuclei x * f x ^ 2 ≤ (∑ a ∈ range 7, kk a) * f x ^ 2 + UU.ev x * f x ^ 2 + VT x * f x ^ 2 + (∑ i ∈ range 7, qq i * (1 / ‖x - (cen i).ctr‖ ^ 2)) * f x ^ 2
    have r := sum_nonneg (s := range 7) fun a m => rad0 (RrV a) (FrV F a (mem_range.1 m)) _ (h a)
    --> r : 0 ≤ ∑ i ∈ range 7, (kk i + -ZN i / √((cen i).r2 x) + qq i / (cen i).r2 x + ((VA i).add (UA i)).rev ((cen i).r2 x))
    have t a := ((VAA a).add (k := UA a) rmA).ev x
    --> t : ∀ (a : ℕ), ((VA a).add (UA a)).ev x = ((VA a).add (UA a)).rev ((cen a).r2 x)
    have u : ∑ a ∈ range 7, (UA a).ev x = UU.ev x := by
      change ∑ a ∈ range 7, ∑ k ∈ range NU, ((UA a).g k).ev x = ∑ k ∈ range NU, (UU.g k).ev x
      rw [sum_comm]; refine sum_congr rfl fun k m => ?_
      --> k : ℕ;  m : k ∈ range NU  ⊢ ∑ x_1 ∈ range 7, ((UA x_1).g k).ev x = (UU.g k).ev x
      simp [UA, rm, Ga.ev, Ga.r2, UU, FuA F k (mem_range.1 m)]
    simp only [← t, Mix.ev_add] at r
    --> r : 0 ≤ ∑ x_1 ∈ range 7, (kk x_1 + -ZN x_1 / √((cen x_1).r2 x) + qq x_1 / (cen x_1).r2 x + ((VA x_1).ev x + (UA x_1).ev x))
    simp only [Ga.r2_eq, sqrt_sq (norm_nonneg _), sum_add_distrib, u, neg_div, sum_neg_distrib] at r
    --> r : 0 ≤ ∑ x ∈ range 7, kk x + -∑ x_1 ∈ range 7, ZN x_1 / ‖x - (cen x_1).ctr‖ + ∑ x_1 ∈ range 7, qq x_1 / ‖x - (cen x_1).ctr‖ ^ 2 + (∑ x_1 ∈ range 7, (VA x_1).ev x + UU.ev x)
    simp only [Vn_eq, VT, mul_one_div]; /-> ⊢ (∑ x_1 ∈ range 7, ZN x_1 / ‖x - (cen x_1).ctr‖) * f x ^ 2 ≤ … + (∑ a ∈ range 7, (VA a).ev x) * f x ^ 2 + (∑ x_1 ∈ range 7, qq x_1 / ‖x - (cen x_1).ctr‖ ^ 2) * f x ^ 2 -/ linear_combination mul_nonneg r (sq_nonneg (f x)))
  --> v : ∫ (x : Space), Vn nuclei x * f x ^ 2 ≤ ((((∑ a ∈ range 7, kk a) * ∫ (x : Space), f x ^ 2) + ∫ (x : Space), UU.ev x * f x ^ 2) + ∫ (x : Space), VT x * f x ^ 2) + ∑ i ∈ range 7, qq i * ∫ (x : Space), 1 / ‖x - (cen i).ctr‖ ^ 2 * f x ^ 2
  rw [e, cC]; /-> ⊢ 0 ≤ (… + (e0 + ∑ a ∈ range 7, kk a + ∑ a ∈ range 3, 2 * ∑ i ∈ range (no a), ep a i) * ∫ (x : Space), f x ^ 2) + ((∑ a ∈ range 3, (∑ i ∈ range (no a), 2 * (mv NK (se (oi a)) y i * mv NK (se (oi a + no a)) y i) + bil (no a) (no a) (AA a) (mv NK (se (oi a)) y) (mv NK (se (oi a)) y)) - (∑ a ∈ range 3, 2 * ∑ i ∈ range (no a), ep a i) * ∫ (x : Space), f x ^ 2) + ∑ r ∈ range NV, mv NK VV y r * mv NK VV y r) -/ linear_combination g + p + fo + ha + v
lemma hLow (F : Facts) {ψ} (h : (molecule 28 14 nuclei).IsState ψ) : -375.5972 ≤ (molecule 28 14 nuclei).energy ψ := by
  have := lower h VT (.sum _ fun a => (VAP a).dec) _ Ph cA cB cC (hEE F) (hNN F) (hOne F)
  --> this : nuclearRepulsion nuclei - cA - cB - ↑28 * cC ≤ (molecule 28 14 nuclei).energy ψ
  rw [EN_eq, Nat.cast_ofNat] at this; /-> this : EN - cA - cB - 28 * cC ≤ (molecule 28 14 nuclei).energy ψ -/ exact (Ffin F).trans this
end Numerics
theorem main : Facts → Claim (-375.5972) ∧ ¬Claim (-352.4564) := by
  intro F
  --> F : Facts
  obtain ⟨φ, s, l⟩ := Numerics.hUp F
  --> φ : (Fin 28 → Space) → ℝ;  s : (molecule 28 14 nuclei).IsState φ
  --> l : (molecule 28 14 nuclei).energy φ < -352.4564
  have b : (-375.5972 : ℝ) ∈ lowerBounds ((molecule 28 14 nuclei).energy '' {ψ | (molecule 28 14 nuclei).IsState ψ}) := by
    rintro _ ⟨ψ, h, rfl⟩; /-> ψ : (Fin 28 → Space) → ℝ;  h : ψ ∈ {ψ | (molecule 28 14 nuclei).IsState ψ}  ⊢ -375.5972 ≤ (molecule 28 14 nuclei).energy ψ -/ exact Numerics.hLow F h
  exact ⟨le_csInf ⟨_, φ, s, rfl⟩ b, not_le.2 ((csInf_le ⟨_, b⟩ ⟨φ, s, rfl⟩).trans_lt l)⟩
```
